# AlBH₂O in a plasma: bounds proved in Lean

## Problem

I want rigorous lower and upper bounds on the ground-state energy of the molecule AlBH₂O (SMILES O[B]=[AlH]) in a plasma, in hartree. Between every two charges, 1/r becomes exp(−μr)/r, as in Debye's theory, with μ = 0.16 per bohr. Otherwise the Hamiltonian is the nonrelativistic Coulomb one, with fixed point nuclei, and the energy includes their repulsion. The Lean file below gives their positions in bohr.

## Result

The exact value is between -325.603 and -320.953. The bounds differ by 1.4% of the size of the lower one.

## The claim in Lean 4

```lean
import Mathlib

open MeasureTheory

abbrev Space := EuclideanSpace ℝ (Fin 3)

/-- `N` quantum particles: their masses, their potential energy, and a condition on their wave function. -/
structure Particles (N : ℕ) where
  mass : Fin N → ℝ
  potential : (Fin N → Space) → ℝ
  Allowed : ((Fin N → Space) → ℝ) → Prop

def Particles.IsState {N : ℕ} (S : Particles N) (ψ : (Fin N → Space) → ℝ) : Prop :=
  ContDiff ℝ (⊤ : ℕ∞) ψ ∧ HasCompactSupport ψ ∧ S.Allowed ψ ∧ ∫ x, ψ x ^ 2 = 1

noncomputable def kinetic {N : ℕ} (mass : Fin N → ℝ) (ψ : (Fin N → Space) → ℝ)
    (x : Fin N → Space) : ℝ :=
  ∑ i, ∑ k, fderiv ℝ ψ x (Pi.single i (EuclideanSpace.single k 1)) ^ 2 / (2 * mass i)

noncomputable def Particles.energy {N : ℕ} (S : Particles N) (ψ : (Fin N → Space) → ℝ) : ℝ :=
  ∫ x, (kinetic S.mass ψ x + S.potential x * ψ x ^ 2)

noncomputable def Particles.groundEnergy {N : ℕ} (S : Particles N) : ℝ :=
  sInf (S.energy '' {ψ | S.IsState ψ})

/-- The Pauli principle for electrons, of which the first `up` have spin up and the rest spin down. -/
def Pauli {N : ℕ} (up : ℕ) (ψ : (Fin N → Space) → ℝ) : Prop :=
  ∀ i j : Fin N, i ≠ j → (i.val < up ↔ j.val < up) → ∀ x, ψ (x ∘ Equiv.swap i j) = -ψ x

/-- The Coulomb energy of electrons at `x`, among nuclei given as (charge, position). -/
noncomputable def coulomb {N : ℕ} (nuclei : List (ℝ × Space)) (x : Fin N → Space) : ℝ :=
  ∑ i, ((∑ j ∈ Finset.Iio i, 1 / ‖x i - x j‖) - (nuclei.map fun n => n.1 / ‖x i - n.2‖).sum)

/-- The Coulomb repulsion of the nuclei, with each pair counted once. -/
noncomputable def nuclearRepulsion : List (ℝ × Space) → ℝ
  | [] => 0
  | n :: rest => (rest.map fun m => n.1 * m.1 / ‖n.2 - m.2‖).sum + nuclearRepulsion rest

/-- `N` electrons, `up` of them with spin up, among fixed nuclei. -/
noncomputable def molecule (N up : ℕ) (nuclei : List (ℝ × Space)) : Particles N where
  mass _ := 1
  potential x := coulomb nuclei x + nuclearRepulsion nuclei
  Allowed := Pauli up

/-- The same particles, with a further condition on their wave function. -/
def Particles.restrict {N : ℕ} (S : Particles N) (P : ((Fin N → Space) → ℝ) → Prop) : Particles N :=
  { S with Allowed := fun ψ => S.Allowed ψ ∧ P ψ }

/-- The same particles, with `V` added to their potential energy. -/
def Particles.perturb {N : ℕ} (S : Particles N) (V : (Fin N → Space) → ℝ) : Particles N :=
  { S with potential := fun x => S.potential x + V x }

/-- The energy levels, by the min-max principle. They are counted from 0, with multiplicity. -/
noncomputable def Particles.level {N : ℕ} (S : Particles N) (k : ℕ) : ℝ :=
  sInf {E | ∃ ψ : Fin (k + 1) → (Fin N → Space) → ℝ, ∀ c : Fin (k + 1) → ℝ, ∑ a, c a ^ 2 = 1 →
    S.IsState (∑ a, c a • ψ a) ∧ S.energy (∑ a, c a • ψ a) ≤ E}

noncomputable def mean {N : ℕ} (f ψ : (Fin N → Space) → ℝ) : ℝ :=
  ∫ x, f x * ψ x ^ 2

/-- The value of `A` in the ground state, or its least value if there are several: the lower limit of
`A ψ` as the energy of `ψ` tends to the lowest. -/
noncomputable def Particles.groundValue {N : ℕ} (S : Particles N) (A : ((Fin N → Space) → ℝ) → ℝ) : ℝ :=
  sSup {a | ∃ ε > 0, ∀ ψ, S.IsState ψ → S.energy ψ ≤ S.groundEnergy + ε → a ≤ A ψ}

/-- The repulsion of the nuclei, if two unit charges a distance `r` apart have the energy `v r`. -/
noncomputable def screenedRepulsion (v : ℝ → ℝ) : List (ℝ × Space) → ℝ
  | [] => 0
  | n :: rest => (rest.map fun m => n.1 * m.1 * v ‖n.2 - m.2‖).sum + screenedRepulsion v rest

/-- `molecule`, with `v r` in place of every `1 / r`. -/
noncomputable def screened (v : ℝ → ℝ) (N up : ℕ) (nuclei : List (ℝ × Space)) : Particles N where
  mass _ := 1
  potential x := screenedRepulsion v nuclei +
    ∑ i, ((∑ j ∈ Finset.Iio i, v ‖x i - x j‖) - (nuclei.map fun n => n.1 * v ‖x i - n.2‖).sum)
  Allowed := Pauli up

noncomputable def nuclei : List (ℝ × Space) :=
  [(8, !₂[0.179, -0.01, 3.606]), (5, !₂[0.05, -0.217, 1.123]), (13, !₂[-0.012, 0.238, -2.643]),
   (1, !₂[-1.415, 0.085, 4.515]), (1, !₂[-0.113, -2.019, -4.617])]

noncomputable def quantity : ℝ :=
  (screened (fun r => Real.exp (-0.16 * r) / r) 28 14 nuclei).groundEnergy

def Claim (bound : ℝ) : Prop :=
  bound ≤ quantity
```

## Numerical facts

These assertions were checked in ball arithmetic. The proof assumes them, as the proposition `Facts` about exact real numbers, with their definitions in the namespace `Numerics`. A body of `...` stands for an array in the certificate.

```python
# Left out here: 92 repetitive lines, which define qm_gauss_derivative, qm_gauss_coefficient, qm_boys_down, qm_hermite_coulomb, qm_expansion, qm_product, qm_overlap, qm_slopes, qm_triple, qm_cell, qm_below_gaussian, qm_below_shell and more.

def qfl(k: Nat, x: Real, acc: Nat, b: Nat) -> Nat:
    return acc if k == 0 else qfl(k - 1, x, acc + b if real(acc + b) < x else acc, b // 2)

def qsc(x: Real, b: Real) -> Real:
    return (x / b + 1) * 562949953421312

def mulhi(a: Nat, b: Nat) -> Nat:
    return a // 33554432 * (b // 33554432) + (a // 33554432 * (b % 33554432) + a % 33554432 * (b // 33554432)) // 33554432

def qdot(n: Nat, s: Nat, sa: Nat, sb: Nat) -> Real:
    return (2 * real(s) - sa - sb) / 562949953421312 + n

def vy(x: Real) -> Real:
    return exp(-0.16 * x) / x

def belowV(z: Real, r: Real, R: Real, k: Nat) -> Real:
    return (z * vy(r) if k == 0 else max(z, 0) * -(vy(r) * (0.16 + 1 / r) / (2 * r) * (R**2 - r**2)) + min(z, 0) * (vy(R) - vy(r)) if k == 1 else 0) if r < R else (min(z, 0) * vy(r) if k == 0 else 0)

def belowY(y: Real, z: Real, r: Real, R: Real, k: Nat) -> Real:
    return qm_below_poles(y, 0, 7, r, R, k) + belowV(z, r, R, k) if 0 < r else qm_below_poles(y, z, 7, r, R, k) - (0.16 * max(z, 0) if k == 0 else 0)

def gsq0(z: Real, l: Real, h: Real) -> Real:
    return max(0, max(l - z, z - h)) ** 2

def gsq1(z: Real, l: Real, h: Real) -> Real:
    return max(z - l, h - z) ** 2

def gcurv(c: Real) -> Real:
    return max(0, 4 * c - 2) * exp(-c)

def gdn(a: Real, z: Real, l: Real, h: Real) -> Real:
    return a * gcurv(max(a * gsq0(z, l, h), min(1.5, a * gsq1(z, l, h)))) * (h - l) ** 2 / 8

def gup(a: Real, z: Real, l: Real, h: Real) -> Real:
    return a * (max(0, 2 - 4 * (a * gsq0(z, l, h))) * exp(-(a * gsq0(z, l, h)))) * (h - l) ** 2 / 8

def gbnd(c: Real, a: Real, z: Real, l: Real, h: Real, e: Nat) -> Real:
    f = exp(-a * ((l if e == 0 else h) - z) ** 2)
    return f + gup(a, z, l, h) if c < 0 else f - gdn(a, z, l, h) if gdn(a, z, l, h) + 0.000000000001 < exp(-a * gsq1(z, l, h)) else 0

def gout(c: Real, a: Real, x: Real, y: Real, z: Real) -> Real:
    return min(c, 0) * exp(-a * max(0, 200 - abs(x) - abs(y) - abs(z)) ** 2)

def sz(i: Nat) -> Nat: ...
def cst(i: Nat) -> Real: ...
def rn(f: Nat) -> Nat: ...
def rc(f: Nat, j: Nat) -> Real: ...
def rq(f: Nat, j: Nat) -> Real: ...
def tp(k: Nat) -> Nat: ...
def tq(k: Nat) -> Nat: ...
def tt(a: Nat, b: Nat) -> Nat: ...
qpi = pi
@table(7, 70)
def ra(f: Nat, j: Nat) -> Real:
    return rq(f, j) ** 2
def qcen(a: Real, A: Real, b: Real, B: Real) -> Real:
    return (a * A + b * B) / (a + b)
def kden(f: Nat, j: Nat, s: Real) -> Real:
    return 1 + ra(f, j) * s if j < rn(f) else ra(f, j) * s
def kamp(f: Nat, j: Nat, w: Real, d: Real) -> Real:
    return rc(f, j) * exp(ra(f, j) / w * d) / (w * sqrt(w))
def kterm(f: Nat, j: Nat, w: Real, d: Real, m: Nat) -> Real:
    return kamp(f, j, w, d) if m == 0 else kamp(f, j, w, d) * (-2 * (ra(f, j) / w)) ** m
def ksum(f: Nat, n: Nat, s: Real, d: Real, m: Nat) -> Real:
    return sum(kterm(f, j, kden(f, j, s), d, m) for j in range(n))
def kF(f: Nat, n: Nat, p: Real, q: Real, d: Real, m: Nat) -> Real:
    return (qpi / sqrt(p * q)) ** 3 * ksum(f, n, 1 / p + 1 / q, -d, m)
def tri(n: Nat) -> Nat:
    return n * (n + 1) // 2
def Zn(A: Nat) -> Real:
    return real(8) if A == 0 else real(5) if A == 1 else real(13) if A == 2 else real(1)
def xyz(k: Nat, x: Real, y: Real, z: Real) -> Real:
    return x if k == 0 else y if k == 1 else z
@table(5, 3)
def Xn(A: Nat, k: Nat) -> Real:
    return xyz(k, 0.179, -0.01, 3.606) if A == 0 else xyz(k, 0.05, -0.217, 1.123) if A == 1 else xyz(k, -0.012, 0.238, -2.643) if A == 2 else xyz(k, -1.415, 0.085, 4.515) if A == 3 else xyz(k, -0.113, -2.019, -4.617)

nU = sz(15)
nsU = sz(16)
nC = sz(17)
nVi = sz(18)
nMU = 14 + nVi
Ulam = real(0)
def tdat(i: Nat, j: Nat, k: Nat, l: Nat) -> Real: ...
@table(nVi, nVi, 14, 14)
def tam(a: Nat, b: Nat, i: Nat, j: Nat) -> Real:
    return tdat(a, b, i, j) + tdat(b, a, j, i)
@table(nVi, nVi, 14, 14)
def tau(a: Nat, b: Nat, i: Nat, j: Nat) -> Real:
    return 2 * tam(a, b, i, j) - tam(a, b, j, i)
@table(nVi, nVi, nVi, nVi)
def X4l(a: Nat, b: Nat, c: Nat, d: Nat) -> Real:
    return 0 if a < c else 2 * sum(tam(a, b, i, j) * tau(c, d, i, j) for i in range(14) for j in range(14))
def X4v(a: Nat, b: Nat, c: Nat, d: Nat) -> Real:
    return X4l(c, d, a, b) if a < c else X4l(a, b, c, d)
@table(14, 14, 14, 14)
def Y4o(i: Nat, j: Nat, k: Nat, l: Nat) -> Real:
    return sum(tam(a, b, i, j) * tau(a, b, k, l) + tam(a, b, j, i) * tau(a, b, l, k) for a in range(nVi) for b in range(nVi))
@table(nVi, nVi)
def gvv(a: Nat, c: Nat) -> Real:
    return sum(X4v(a, b, c, b) for b in range(nVi))
@table(14, 14)
def goo(i: Nat, k: Nat) -> Real:
    return sum(Y4o(j, i, j, k) for j in range(14))
cnrm = 1 + sum(gvv(a, a) for a in range(nVi)) / 2
@table(nVi, 14, nVi, 14)
def DD1(a: Nat, k: Nat, c: Nat, i: Nat) -> Real:
    return 2 * sum(tam(a, b, j, k) * tau(c, b, j, i) + tam(a, b, k, j) * tau(c, b, i, j) for b in range(nVi) for j in range(14))
@table(nVi, 14, nVi, 14)
def DD2(a: Nat, k: Nat, c: Nat, i: Nat) -> Real:
    return 2 * sum(tau(a, b, k, j) * tau(c, b, i, j) for b in range(nVi) for j in range(14))
def Gd1(a: Nat, i: Nat, c: Nat, k: Nat) -> Real:
    return (2 * gvv(a, c) if i == k else 0) - DD1(a, k, c, i)
def Gd2(a: Nat, i: Nat, c: Nat, k: Nat) -> Real:
    return DD2(a, k, c, i) - (gvv(a, c) if i == k else 0)
def kd(i: Nat, j: Nat) -> Real:
    return real(1) if i == j else 0
def Go4(i: Nat, j: Nat, k: Nat, l: Nat) -> Real:
    return (4 * kd(i, k) * kd(j, l) - 2 * kd(i, l) * kd(j, k)) * cnrm - 2 * kd(i, k) * goo(l, j) - 2 * kd(j, l) * goo(k, i) + kd(i, l) * goo(k, j) + kd(j, k) * goo(l, i) + Y4o(l, k, j, i)
def RD2(p: Nat, q: Nat, r: Nat, s: Nat) -> Real:
    return ((((Go4(p, q, r, s) if s < 14 else real(0)) if r < 14 else (real(0) if s < 14 else 2 * tau(r - 14, s - 14, p, q))) if q < 14 else ((real(0) if s < 14 else Gd1(q - 14, p, s - 14, r)) if r < 14 else (Gd2(q - 14, p, r - 14, s) if s < 14 else real(0)))) if p < 14 else (((real(0) if s < 14 else Gd2(p - 14, q, s - 14, r)) if r < 14 else (Gd1(p - 14, q, r - 14, s) if s < 14 else real(0))) if q < 14 else ((2 * tau(p - 14, q - 14, r, s) if s < 14 else real(0)) if r < 14 else (real(0) if s < 14 else X4v(p - 14, q - 14, r - 14, s - 14)))))
def RD1(p: Nat, q: Nat) -> Real:
    return (2 * kd(p, q) * cnrm - goo(q, p) if q < 14 else 0) if p < 14 else (0 if q < 14 else gvv(p - 14, q - 14))

nP = sz(0)
nA = sz(1)
nsA = sz(2)
nM = sz(3)
nO = sz(4)
nB = sz(5)
nG = sz(6)
nZ = sz(7)
nV = sz(8)
nW = sz(9)
nK = sz(10)
nMesh = sz(11)
nLL = sz(12)
Alam = cst(0)
def Asal(i: Nat) -> Real: ...
def Asx(i: Nat, j: Nat) -> Real: ...
def Asl(i: Nat) -> Nat: ...
def Aps(i: Nat) -> Nat: ...
def Apl(i: Nat, j: Nat) -> Nat: ...
def Ansh() -> Nat: ...
@table(Ansh())
def Asa(s: Nat) -> Real:
    return exp(Asal(s))
@table(nP, nP)
def AovL(i: Nat, j: Nat) -> Real:
    return 0 if i < j else prod(qm_overlap(Asa(Aps(i)), Asx(Aps(i), k), Apl(i, k), Asa(Aps(j)), Asx(Aps(j), k), Apl(j, k)) for k in range(3))
def Aov(i: Nat, j: Nat) -> Real:
    return AovL(max(i, j), min(i, j))
@table(nP, nP)
def AssL(i: Nat, j: Nat) -> Real:
    return 0 if i < j else sum(prod(qm_slopes(Asa(Aps(i)), Asx(Aps(i), m), Apl(i, m), Asa(Aps(j)), Asx(Aps(j), m), Apl(j, m)) if m == k else qm_overlap(Asa(Aps(i)), Asx(Aps(i), m), Apl(i, m), Asa(Aps(j)), Asx(Aps(j), m), Apl(j, m)) for m in range(3)) for k in range(3)) / 2 + Alam * prod(qm_overlap(Asa(Aps(i)), Asx(Aps(i), k), Apl(i, k), Asa(Aps(j)), Asx(Aps(j), k), Apl(j, k)) for k in range(3))
def Ass(i: Nat, j: Nat) -> Real:
    return AssL(max(i, j), min(i, j))
assert all(tp(k) < nA and tq(k) < nA for k in range(tri(nA))) and all(tt(a, b) < tri(nA) and tt(a, b) == tt(b, a) and (tp(tt(a, b)) == a and tq(tt(a, b)) == b or tp(tt(a, b)) == b and tq(tt(a, b)) == a) for a in range(nA) for b in range(nA))
@table(tri(nA))
def Acl(k: Nat) -> Nat:
    return tt(Aps(tp(k)), Aps(tq(k)))
assert all(tp(Acl(k)) == Aps(tp(k)) and tq(Acl(k)) == Aps(tq(k)) for k in range(tri(nA)))
@table(tri(nsA), 3)
def AcP(c: Nat, k: Nat) -> Real:
    return qcen(Asa(tp(c)), Asx(tp(c), k), Asa(tq(c)), Asx(tq(c), k))
@table(tri(nA), 3)
def AcL(k: Nat, x: Nat) -> Nat:
    return Apl(tp(k), x) + Apl(tq(k), x)
@table(tri(nA), 3, 5)
def AcE(k: Nat, x: Nat, t: Nat) -> Real:
    return qm_product(Asa(Aps(tp(k))), Asx(Aps(tp(k)), x), Apl(tp(k), x), Asa(Aps(tq(k))), Asx(Aps(tq(k)), x), Apl(tq(k), x), t)
def AF0(c: Nat, e: Nat, m: Nat) -> Real:
    return kF(0, rn(0), Asa(tp(c)) + Asa(tq(c)), Asa(tp(e)) + Asa(tq(e)), sum((AcP(c, k) - AcP(e, k)) ** 2 for k in range(3)), m)
@table(tri(nsA), tri(nsA), 9)
def AF1(c: Nat, e: Nat, m: Nat) -> Real:
    return AF0(c, e, m) if m <= Asl(tp(c)) + Asl(tq(c)) + Asl(tp(e)) + Asl(tq(e)) and tp(e) <= tp(c) else 0
def AF2(c: Nat, e: Nat, m: Nat) -> Real:
    return AF1(c, e, m) if m <= Asl(tp(c)) + Asl(tq(c)) + Asl(tp(e)) + Asl(tq(e)) and tp(e) <= tp(c) else AF0(c, e, m)
def Ahc(i: Nat) -> Nat: ...
def Ahl(i: Nat, j: Nat) -> Nat: ...
def Ahi(i: Nat, j: Nat, k: Nat, l: Nat) -> Nat: ...
def AnH() -> Nat: ...
def Aln(i: Nat) -> Nat: ...
def Aix(i: Nat, j: Nat) -> Nat: ...
def Accf(i: Nat, j: Nat) -> Real: ...
assert all(Ahi(Acl(k), t, u, v) < AnH() and Ahc(Ahi(Acl(k), t, u, v)) == Acl(k) and Ahl(Ahi(Acl(k), t, u, v), 0) == t and Ahl(Ahi(Acl(k), t, u, v), 1) == u and Ahl(Ahi(Acl(k), t, u, v), 2) == v for k in range(tri(nA)) for t in range(AcL(k, 0) + 1) for u in range(AcL(k, 1) + 1) for v in range(AcL(k, 2) + 1))
assert all(tp(k) < nM and tq(k) < nM for k in range(tri(nM))) and all(tt(a, b) < tri(nM) and tt(a, b) == tt(b, a) and (tp(tt(a, b)) == a and tq(tt(a, b)) == b or tp(tt(a, b)) == b and tq(tt(a, b)) == a) for a in range(nM) for b in range(nM))
assert all(Aix(p, j) < nA for p in range(nM) for j in range(Aln(p)))
def AR0(c: Nat, e: Nat, t: Nat, u: Nat, v: Nat, x: Real, y: Real, z: Real) -> Real:
    return sum(qm_gauss_coefficient(t, i, x) * sum(qm_gauss_coefficient(u, j, y) * sum(qm_gauss_coefficient(v, k, z) * AF2(c, e, i + j + k) for k in range(v + 1)) for j in range(u + 1)) for i in range(t + 1))
@table(AnH(), AnH())
def AR1L(i: Nat, j: Nat) -> Real:
    return 0 if i < j else (-1) ** (Ahl(j, 0) + Ahl(j, 1) + Ahl(j, 2)) * AR0(Ahc(i), Ahc(j), Ahl(i, 0) + Ahl(j, 0), Ahl(i, 1) + Ahl(j, 1), Ahl(i, 2) + Ahl(j, 2), AcP(Ahc(i), 0) - AcP(Ahc(j), 0), AcP(Ahc(i), 1) - AcP(Ahc(j), 1), AcP(Ahc(i), 2) - AcP(Ahc(j), 2))
def AR1(i: Nat, j: Nat) -> Real:
    return AR1L(max(i, j), min(i, j))
@table(AnH(), tri(nA))
def AE0h(m: Nat, k: Nat) -> Real:
    return sum(AcE(k, 0, t) * sum(AcE(k, 1, u) * sum(AcE(k, 2, v) * AR1(m, Ahi(Acl(k), t, u, v)) for v in range(AcL(k, 2) + 1)) for u in range(AcL(k, 1) + 1)) for t in range(AcL(k, 0) + 1))
@table(AnH(), nM, nA)
def AE0a(m: Nat, p: Nat, b: Nat) -> Real:
    return sum(Accf(p, i) * AE0h(m, tt(b, Aix(p, i))) for i in range(Aln(p)))
@table(AnH(), tri(nM))
def AE0(m: Nat, k: Nat) -> Real:
    return sum(Accf(tq(k), j) * AE0a(m, tp(k), Aix(tq(k), j)) for j in range(Aln(tq(k))))
@table(tri(nM), tri(nA))
def AE1h(m: Nat, k: Nat) -> Real:
    return sum(AcE(k, 0, t) * sum(AcE(k, 1, u) * sum(AcE(k, 2, v) * AE0(Ahi(Acl(k), t, u, v), m) for v in range(AcL(k, 2) + 1)) for u in range(AcL(k, 1) + 1)) for t in range(AcL(k, 0) + 1))
def AE1c0(m: Nat, p: Nat, b: Nat) -> Real:
    return sum(Accf(p, i) * AE1h(m, tt(b, Aix(p, i))) for i in range(Aln(p)))
@table(tri(nM), nM, nA)
def AE1c1(m: Nat, p: Nat, b: Nat) -> Real:
    return AE1c0(m, p, b) if p <= tp(m) else 0
def AE1c(m: Nat, p: Nat, b: Nat) -> Real:
    return AE1c1(m, p, b) if p <= tp(m) else AE1c0(m, p, b)
@table(tri(nM), tri(nM))
def AE1L(i: Nat, j: Nat) -> Real:
    return 0 if i < j else sum(Accf(tq(j), q) * AE1c(i, tp(j), Aix(tq(j), q)) for q in range(Aln(tq(j))))
def AE1(i: Nat, j: Nat) -> Real:
    return AE1L(max(i, j), min(i, j))
def Aco(i: Nat, j: Nat) -> Real: ...
@table(nM, nM)
def As1(p: Nat, q: Nat) -> Real:
    return sum(Accf(p, i) * sum(Accf(q, j) * Aov(Aix(p, i), Aix(q, j)) for j in range(Aln(q))) for i in range(Aln(p)))
@table(nM, nM)
def AAsc(i: Nat, p: Nat) -> Real:
    return sum(As1(p, q) * Aco(i, q) for q in range(nM))
@table(nM, nM)
def AAgw(i: Nat, j: Nat) -> Real:
    return sum(Aco(j, p) * AAsc(i, p) for p in range(nM)) - sum(AAgw(k, j) * AAgw(k, i) / AAgw(k, k) for k in range(i))
assert all(0 < AAgw(i, i) for i in range(nM))
@table(nM, nM)
def AAgu(i: Nat, p: Nat) -> Real:
    return (Aco(i, p) - sum(AAgw(k, i) / sqrt(AAgw(k, k)) * AAgu(k, p) for k in range(i))) / sqrt(AAgw(i, i))
@table(tri(nM), nM, nM)
def AEUa(m: Nat, b: Nat, p: Nat) -> Real:
    return sum(AAgu(p, i) * AE1(m, tt(b, i)) for i in range(nM))
@table(tri(nM), tri(nM))
def AEUb(m: Nat, k: Nat) -> Real:
    return sum(AAgu(tq(k), j) * AEUa(m, j, tp(k)) for j in range(nM))
def AEUc0(m: Nat, p: Nat, b: Nat) -> Real:
    return sum(AAgu(p, i) * AEUb(tt(b, i), m) for i in range(nM))
@table(tri(nM), nM, nM)
def AEUc1(m: Nat, p: Nat, b: Nat) -> Real:
    return AEUc0(m, p, b) if p <= tp(m) else 0
def AEUc(m: Nat, p: Nat, b: Nat) -> Real:
    return AEUc1(m, p, b) if p <= tp(m) else AEUc0(m, p, b)
@table(tri(nM), tri(nM))
def AEUL(i: Nat, j: Nat) -> Real:
    return 0 if i < j else sum(AAgu(tq(j), q) * AEUc(i, tp(j), q) for q in range(nM))
def AEU(i: Nat, j: Nat) -> Real:
    return AEUL(max(i, j), min(i, j))
@table(nM, nA)
def Agu(p: Nat, a: Nat) -> Real:
    return sum(AAgu(p, q) * sum(Accf(q, j) if Aix(q, j) == a else 0 for j in range(Aln(q))) for q in range(nM))

def msh0(i: Nat, j: Nat) -> Real: ...
def nms(i: Nat) -> Nat: ...
def kkq(i: Nat) -> Real: ...
def kkl(i: Nat) -> Real: ...
def hq(i: Nat, j: Nat) -> Real: ...
def hs(i: Nat, j: Nat) -> Real: ...
def wq(i: Nat) -> Real: ...
def wn(i: Nat) -> Nat: ...
def wc(i: Nat) -> Real: ...
def wf(i: Nat) -> Real: ...
def wdq(i: Nat) -> Real: ...
def wkl(i: Nat) -> Real: ...
def eta(i: Nat) -> Real: ...
TT = cst(1)
delta = cst(2)
cz0 = cst(3)
def msh(f: Nat, i: Nat) -> Real:
    return 0 if i == 0 or i == nms(f) + 1 else msh0(f, i)
def belowG(c: Real, a: Real, r: Real, R: Real, k: Nat) -> Real:
    return qm_below_gaussian(c, a, 7, r, R, k) if 0 < a else c if k == 0 else 0
def belowR(f: Nat, s: Real, r: Real, R: Real, k: Nat) -> Real:
    return sum(belowG(s * rc(f, j), ra(f, j), r, R, k) for j in range(rn(f)))
def kwd(j: Nat, s: Real) -> Real:
    return 2 * exp(kkl(j)) + s
def Kf(d: Real, s: Real) -> Real:
    return sum(kkq(j) ** 2 * (exp(-d / kwd(j, s)) / sqrt(kwd(j, s)) ** 3) for j in range(nK))
def belowK(q: Real, s: Real, r: Real, R: Real, k: Nat) -> Real:
    return sum(belowG(q * kkq(j) ** 2 / sqrt(kwd(j, s)) ** 3, 1 / kwd(j, s), r, R, k) for j in range(nK))
@table(nW)
def wa(g: Nat) -> Real:
    return wq(g) ** 2
@table(nW, 3)
def wx(g: Nat, k: Nat) -> Real:
    return Xn(wn(g), k)
def wcz(g: Nat) -> Real:
    return wc(g) if g < nV else 0
def sgn(s: Nat) -> Real:
    return real(1) if s == 0 else -1
assert 0 < nMesh and nV <= nW and 0 < Alam and all(wn(g) < 5 for g in range(nW)) and all(0 < eta(A) for A in range(6))
def rP1(A: Nat, r: Real, R: Real, k: Nat) -> Real:
    return belowY(eta(A), -Zn(A), r, R, k) + belowG(cz0, 0, r, R, k) + sum(belowG(TT * wf(g), wa(g), r, R, k) if wn(g) == A else 0 for g in range(nW)) + sum(belowK(hq(A, j), hs(A, j) ** 2, r, R, k) for j in range(3))
assert all(all(0 <= rP1(A, msh(A, i), msh(A, i + 1), 0) + sum(min(0, rP1(A, msh(A, i), msh(A, i + 1), k + 1)) for k in range(7)) for i in range(nms(A) + 1)) for A in range(5))
def rP2(A: Nat, s: Nat, r: Real, R: Real, k: Nat) -> Real:
    return sum(belowG(wdq(g) ** 2 + sgn(s) * (wf(g) - wcz(g)), wa(g), r, R, k) if wn(g) == A else 0 for g in range(nW))
assert all(all(0 <= rP2(A, s, msh(5 + A, i), msh(5 + A, i + 1), 0) + sum(min(0, rP2(A, s, msh(5 + A, i), msh(5 + A, i + 1), k + 1)) for k in range(7)) for i in range(nms(5 + A) + 1)) for A in range(5) for s in range(2))
def rP3(r: Real, R: Real, k: Nat) -> Real:
    return belowY(0, 1, r, R, k) + belowR(3, -1, r, R, k)
assert all(0 <= rP3(msh(10, i), msh(10, i + 1), 0) + sum(min(0, rP3(msh(10, i), msh(10, i + 1), k + 1)) for k in range(7)) for i in range(nms(10) + 1))
def rP4(r: Real, R: Real, k: Nat) -> Real:
    return belowY(0, 1, r, R, k) + belowG(delta, 0, r, R, k) + belowK(-1, 0, r, R, k) + belowR(4, -1, r, R, k)
assert all(0 <= rP4(msh(11, i), msh(11, i + 1), 0) + sum(min(0, rP4(msh(11, i), msh(11, i + 1), k + 1)) for k in range(7)) for i in range(nms(11) + 1))
def rP5(r: Real, R: Real, k: Nat) -> Real:
    return belowR(0, 1, r, R, k)
assert all(0 <= rP5(msh(12, i), msh(12, i + 1), 0) + sum(min(0, rP5(msh(12, i), msh(12, i + 1), k + 1)) for k in range(7)) for i in range(nms(12) + 1))
def rP6(r: Real, R: Real, k: Nat) -> Real:
    return sum(belowG(rc(0, i) * rc(4, j), ra(0, i) + ra(4, j), r, R, k) for i in range(rn(0)) for j in range(rn(4))) + belowG(-1, 0, r, R, k)
assert all(0 <= rP6(msh(13, i), msh(13, i + 1), 0) + sum(min(0, rP6(msh(13, i), msh(13, i + 1), k + 1)) for k in range(7)) for i in range(nms(13) + 1))
def rP7(r: Real, R: Real, k: Nat) -> Real:
    return belowY(eta(5), -1, r, R, k) + belowR(5, 1, r, R, k)
assert all(0 <= rP7(msh(14, i), msh(14, i + 1), 0) + sum(min(0, rP7(msh(14, i), msh(14, i + 1), k + 1)) for k in range(7)) for i in range(nms(14) + 1))
def msg(i: Nat) -> Real:
    return 0 if i == 7000 else sqrt(2 * Alam) * 1.0025 ** i
def rPG(f: Nat, r: Real, R: Real, k: Nat) -> Real:
    return qm_below_power(-2, 2, 7, r, R, k) + belowG(rc(f, rn(f)) * sqrt(pi / ra(f, rn(f))) ** 3, 0, r, R, k) + sum(belowG(rc(f, j) * sqrt(pi / ra(f, j)) ** 3 * exp(Alam / (2 * ra(f, j))), 1 / (4 * ra(f, j)), r, R, k) for j in range(rn(f)))
assert all(0 < ra(1, j) for j in range(rn(1) + 1)) and all(0 <= rPG(1, msg(i), msg(i + 1), 0) + sum(min(0, rPG(1, msg(i), msg(i + 1), k + 1)) for k in range(7)) for i in range(7000))
assert all(0 < ra(2, j) for j in range(rn(2) + 1)) and all(0 <= rPG(2, msg(i), msg(i + 1), 0) + sum(min(0, rPG(2, msg(i), msg(i + 1), k + 1)) for k in range(7)) for i in range(7000))

def nd2(A: Nat, B: Nat) -> Real:
    return sum((Xn(A, k) - Xn(B, k)) ** 2 for k in range(3))
Enuc = sum(Zn(B) * Zn(A) * vy(sqrt(nd2(B, A))) for A in range(5) for B in range(A))

def Usal(i: Nat) -> Real: ...
def Usx(i: Nat, j: Nat) -> Real: ...
def Usl(i: Nat) -> Nat: ...
def Ups(i: Nat) -> Nat: ...
def Upl(i: Nat, j: Nat) -> Nat: ...
def Unsh() -> Nat: ...
@table(Unsh())
def Usa(s: Nat) -> Real:
    return exp(Usal(s))
@table(nU, nU)
def UovL(i: Nat, j: Nat) -> Real:
    return 0 if i < j else prod(qm_overlap(Usa(Ups(i)), Usx(Ups(i), k), Upl(i, k), Usa(Ups(j)), Usx(Ups(j), k), Upl(j, k)) for k in range(3))
def Uov(i: Nat, j: Nat) -> Real:
    return UovL(max(i, j), min(i, j))
@table(nU, nU)
def UssL(i: Nat, j: Nat) -> Real:
    return 0 if i < j else sum(prod(qm_slopes(Usa(Ups(i)), Usx(Ups(i), m), Upl(i, m), Usa(Ups(j)), Usx(Ups(j), m), Upl(j, m)) if m == k else qm_overlap(Usa(Ups(i)), Usx(Ups(i), m), Upl(i, m), Usa(Ups(j)), Usx(Ups(j), m), Upl(j, m)) for m in range(3)) for k in range(3)) / 2 + Ulam * prod(qm_overlap(Usa(Ups(i)), Usx(Ups(i), k), Upl(i, k), Usa(Ups(j)), Usx(Ups(j), k), Upl(j, k)) for k in range(3))
def Uss(i: Nat, j: Nat) -> Real:
    return UssL(max(i, j), min(i, j))
assert all(tp(k) < nU and tq(k) < nU for k in range(tri(nU))) and all(tt(a, b) < tri(nU) and tt(a, b) == tt(b, a) and (tp(tt(a, b)) == a and tq(tt(a, b)) == b or tp(tt(a, b)) == b and tq(tt(a, b)) == a) for a in range(nU) for b in range(nU))
@table(tri(nU))
def Ucl(k: Nat) -> Nat:
    return tt(Ups(tp(k)), Ups(tq(k)))
assert all(tp(Ucl(k)) == Ups(tp(k)) and tq(Ucl(k)) == Ups(tq(k)) for k in range(tri(nU)))
@table(tri(nsU), 3)
def UcP(c: Nat, k: Nat) -> Real:
    return qcen(Usa(tp(c)), Usx(tp(c), k), Usa(tq(c)), Usx(tq(c), k))
@table(tri(nU), 3)
def UcL(k: Nat, x: Nat) -> Nat:
    return Upl(tp(k), x) + Upl(tq(k), x)
@table(tri(nU), 3, 5)
def UcE(k: Nat, x: Nat, t: Nat) -> Real:
    return qm_product(Usa(Ups(tp(k))), Usx(Ups(tp(k)), x), Upl(tp(k), x), Usa(Ups(tq(k))), Usx(Ups(tq(k)), x), Upl(tq(k), x), t)
def UF0(c: Nat, e: Nat, m: Nat) -> Real:
    return kF(5, rn(5), Usa(tp(c)) + Usa(tq(c)), Usa(tp(e)) + Usa(tq(e)), sum((UcP(c, k) - UcP(e, k)) ** 2 for k in range(3)), m)
def UF1(c: Nat, e: Nat, m: Nat) -> Real:
    return UF0(c, e, m) if m <= Usl(tp(c)) + Usl(tq(c)) + Usl(tp(e)) + Usl(tq(e)) and tp(e) <= tp(c) else 0
def UF2(c: Nat, e: Nat, m: Nat) -> Real:
    return UF1(c, e, m) if m <= Usl(tp(c)) + Usl(tq(c)) + Usl(tp(e)) + Usl(tq(e)) and tp(e) <= tp(c) else UF0(c, e, m)
def Uhc(i: Nat) -> Nat: ...
def Uhl(i: Nat, j: Nat) -> Nat: ...
def Uhi(i: Nat, j: Nat, k: Nat, l: Nat) -> Nat: ...
def UnH() -> Nat: ...
def Uln(i: Nat) -> Nat: ...
def Uix(i: Nat, j: Nat) -> Nat: ...
def Uccf(i: Nat, j: Nat) -> Real: ...
assert all(Uhi(Ucl(k), t, u, v) < UnH() and Uhc(Uhi(Ucl(k), t, u, v)) == Ucl(k) and Uhl(Uhi(Ucl(k), t, u, v), 0) == t and Uhl(Uhi(Ucl(k), t, u, v), 1) == u and Uhl(Uhi(Ucl(k), t, u, v), 2) == v for k in range(tri(nU)) for t in range(UcL(k, 0) + 1) for u in range(UcL(k, 1) + 1) for v in range(UcL(k, 2) + 1))
assert all(tp(k) < nC and tq(k) < nC for k in range(tri(nC))) and all(tt(a, b) < tri(nC) and tt(a, b) == tt(b, a) and (tp(tt(a, b)) == a and tq(tt(a, b)) == b or tp(tt(a, b)) == b and tq(tt(a, b)) == a) for a in range(nC) for b in range(nC))
assert all(Uix(p, j) < nU for p in range(nC) for j in range(Uln(p)))
def UR0(c: Nat, e: Nat, t: Nat, u: Nat, v: Nat, x: Real, y: Real, z: Real) -> Real:
    return sum(qm_gauss_coefficient(t, i, x) * sum(qm_gauss_coefficient(u, j, y) * sum(qm_gauss_coefficient(v, k, z) * UF2(c, e, i + j + k) for k in range(v + 1)) for j in range(u + 1)) for i in range(t + 1))
def UR1L(i: Nat, j: Nat) -> Real:
    return 0 if i < j else (-1) ** (Uhl(j, 0) + Uhl(j, 1) + Uhl(j, 2)) * UR0(Uhc(i), Uhc(j), Uhl(i, 0) + Uhl(j, 0), Uhl(i, 1) + Uhl(j, 1), Uhl(i, 2) + Uhl(j, 2), UcP(Uhc(i), 0) - UcP(Uhc(j), 0), UcP(Uhc(i), 1) - UcP(Uhc(j), 1), UcP(Uhc(i), 2) - UcP(Uhc(j), 2))
def UR1(i: Nat, j: Nat) -> Real:
    return UR1L(max(i, j), min(i, j))
def UE0h(m: Nat, k: Nat) -> Real:
    return sum(UcE(k, 0, t) * sum(UcE(k, 1, u) * sum(UcE(k, 2, v) * UR1(m, Uhi(Ucl(k), t, u, v)) for v in range(UcL(k, 2) + 1)) for u in range(UcL(k, 1) + 1)) for t in range(UcL(k, 0) + 1))
def UE0a(m: Nat, p: Nat, b: Nat) -> Real:
    return sum(Uccf(p, i) * UE0h(m, tt(b, Uix(p, i))) for i in range(Uln(p)))
def UE0(m: Nat, k: Nat) -> Real:
    return sum(Uccf(tq(k), j) * UE0a(m, tp(k), Uix(tq(k), j)) for j in range(Uln(tq(k))))
def UE1h(m: Nat, k: Nat) -> Real:
    return sum(UcE(k, 0, t) * sum(UcE(k, 1, u) * sum(UcE(k, 2, v) * UE0(Uhi(Ucl(k), t, u, v), m) for v in range(UcL(k, 2) + 1)) for u in range(UcL(k, 1) + 1)) for t in range(UcL(k, 0) + 1))
def UE1c0(m: Nat, p: Nat, b: Nat) -> Real:
    return sum(Uccf(p, i) * UE1h(m, tt(b, Uix(p, i))) for i in range(Uln(p)))
def UE1c1(m: Nat, p: Nat, b: Nat) -> Real:
    return UE1c0(m, p, b) if p <= tp(m) else 0
def UE1c(m: Nat, p: Nat, b: Nat) -> Real:
    return UE1c1(m, p, b) if p <= tp(m) else UE1c0(m, p, b)
def UE1L(i: Nat, j: Nat) -> Real:
    return 0 if i < j else sum(Uccf(tq(j), q) * UE1c(i, tp(j), Uix(tq(j), q)) for q in range(Uln(tq(j))))
def UE1(i: Nat, j: Nat) -> Real:
    return UE1L(max(i, j), min(i, j))
def Uco(i: Nat, j: Nat) -> Real: ...
assert all(tp(k) < nMU and tq(k) < nMU for k in range(tri(nMU))) and all(tt(a, b) < tri(nMU) and tt(a, b) == tt(b, a) and (tp(tt(a, b)) == a and tq(tt(a, b)) == b or tp(tt(a, b)) == b and tq(tt(a, b)) == a) for a in range(nMU) for b in range(nMU))
Utt = 1 + 216 * eta(5)
@table(nU, nU)
def UvnL(i: Nat, j: Nat) -> Real:
    return 0 if i < j else sum(Zn(A) * sum(rc(3, m) * prod(qm_triple(Usa(Ups(i)), Usx(Ups(i), k), Upl(i, k), Usa(Ups(j)), Usx(Ups(j), k), Upl(j, k), ra(3, m), Xn(A, k), 0) for k in range(3)) for m in range(rn(3))) for A in range(5))
def Uvn(i: Nat, j: Nat) -> Real:
    return UvnL(max(i, j), min(i, j))
def Uh0(i: Nat, j: Nat) -> Real:
    return Uss(i, j) - 1 / Utt * Uvn(i, j)
@table(nC, nC)
def Us1(p: Nat, q: Nat) -> Real:
    return sum(Uccf(p, i) * sum(Uccf(q, j) * Uov(Uix(p, i), Uix(q, j)) for j in range(Uln(q))) for i in range(Uln(p)))
@table(nC, nC)
def Uh1(p: Nat, q: Nat) -> Real:
    return sum(Uccf(p, i) * sum(Uccf(q, j) * Uh0(Uix(p, i), Uix(q, j)) for j in range(Uln(q))) for i in range(Uln(p)))
@table(nMU, nC)
def Usc(i: Nat, p: Nat) -> Real:
    return sum(Us1(p, q) * Uco(i, q) for q in range(nC))
@table(nMU, nMU)
def Ugw(i: Nat, j: Nat) -> Real:
    return sum(Uco(j, p) * Usc(i, p) for p in range(nC)) - sum(Ugw(k, j) * Ugw(k, i) / Ugw(k, k) for k in range(i))
assert all(0 < Ugw(i, i) for i in range(nMU))
@table(nMU, nC)
def Ugu(i: Nat, p: Nat) -> Real:
    return (Uco(i, p) - sum(Ugw(k, i) / sqrt(Ugw(k, k)) * Ugu(k, p) for k in range(i))) / sqrt(Ugw(i, i))
def UE2a(m: Nat, b: Nat, p: Nat) -> Real:
    return sum(Ugu(p, i) * UE1(m, tt(b, i)) for i in range(nC))
def UE2b(m: Nat, k: Nat) -> Real:
    return sum(Ugu(tq(k), j) * UE2a(m, j, tp(k)) for j in range(nC))
def UE2c0(m: Nat, p: Nat, b: Nat) -> Real:
    return sum(Ugu(p, i) * UE2b(tt(b, i), m) for i in range(nC))
def UE2c1(m: Nat, p: Nat, b: Nat) -> Real:
    return UE2c0(m, p, b) if p <= tp(m) else 0
def UE2c(m: Nat, p: Nat, b: Nat) -> Real:
    return UE2c1(m, p, b) if p <= tp(m) else UE2c0(m, p, b)
def UE2L(i: Nat, j: Nat) -> Real:
    return 0 if i < j else sum(Ugu(tq(j), q) * UE2c(i, tp(j), q) for q in range(nC))
def UE2(i: Nat, j: Nat) -> Real:
    return UE2L(max(i, j), min(i, j))
@table(nMU, nC)
def Uh2h(j: Nat, a: Nat) -> Real:
    return sum(Ugu(j, b) * Uh1(a, b) for b in range(nC))
@table(nMU, nMU)
def Uh2(i: Nat, j: Nat) -> Real:
    return sum(Ugu(i, a) * Uh2h(j, a) for a in range(nC))
def Ueespec(w: Nat) -> Real:
    return sum(1 / Utt * UE2(tt(p, q), tt(r, s)) * RD2(p, r, q, s) for p in range(nMU) for q in range(nMU) for r in range(nMU) for s in range(nMU))
def Ueefast(w: Nat) -> Real:
    @table(tri(nsU), tri(nsU), 9)
    def UF1i(c: Nat, e: Nat, m: Nat) -> Real:
        return UF0(c, e, m) if m <= Usl(tp(c)) + Usl(tq(c)) + Usl(tp(e)) + Usl(tq(e)) and tp(e) <= tp(c) else 0
    def UF2i(c: Nat, e: Nat, m: Nat) -> Real:
        return UF1i(c, e, m) if m <= Usl(tp(c)) + Usl(tq(c)) + Usl(tp(e)) + Usl(tq(e)) and tp(e) <= tp(c) else UF0(c, e, m)
    def UR0i(c: Nat, e: Nat, t: Nat, u: Nat, v: Nat, x: Real, y: Real, z: Real) -> Real:
        return sum(qm_gauss_coefficient(t, i, x) * sum(qm_gauss_coefficient(u, j, y) * sum(qm_gauss_coefficient(v, k, z) * UF2i(c, e, i + j + k) for k in range(v + 1)) for j in range(u + 1)) for i in range(t + 1))
    @table(UnH(), UnH())
    def UR1Li(i: Nat, j: Nat) -> Real:
        return 0 if i < j else (-1) ** (Uhl(j, 0) + Uhl(j, 1) + Uhl(j, 2)) * UR0i(Uhc(i), Uhc(j), Uhl(i, 0) + Uhl(j, 0), Uhl(i, 1) + Uhl(j, 1), Uhl(i, 2) + Uhl(j, 2), UcP(Uhc(i), 0) - UcP(Uhc(j), 0), UcP(Uhc(i), 1) - UcP(Uhc(j), 1), UcP(Uhc(i), 2) - UcP(Uhc(j), 2))
    def UR1i(i: Nat, j: Nat) -> Real:
        return UR1Li(max(i, j), min(i, j))
    @table(UnH(), tri(nU))
    def UE0hi(m: Nat, k: Nat) -> Real:
        return sum(UcE(k, 0, t) * sum(UcE(k, 1, u) * sum(UcE(k, 2, v) * UR1i(m, Uhi(Ucl(k), t, u, v)) for v in range(UcL(k, 2) + 1)) for u in range(UcL(k, 1) + 1)) for t in range(UcL(k, 0) + 1))
    @table(UnH(), nC, nU)
    def UE0ai(m: Nat, p: Nat, b: Nat) -> Real:
        return sum(Uccf(p, i) * UE0hi(m, tt(b, Uix(p, i))) for i in range(Uln(p)))
    @table(UnH(), tri(nC))
    def UE0i(m: Nat, k: Nat) -> Real:
        return sum(Uccf(tq(k), j) * UE0ai(m, tp(k), Uix(tq(k), j)) for j in range(Uln(tq(k))))
    @table(tri(nC), tri(nU))
    def UE1hi(m: Nat, k: Nat) -> Real:
        return sum(UcE(k, 0, t) * sum(UcE(k, 1, u) * sum(UcE(k, 2, v) * UE0i(Uhi(Ucl(k), t, u, v), m) for v in range(UcL(k, 2) + 1)) for u in range(UcL(k, 1) + 1)) for t in range(UcL(k, 0) + 1))
    def UE1c0i(m: Nat, p: Nat, b: Nat) -> Real:
        return sum(Uccf(p, i) * UE1hi(m, tt(b, Uix(p, i))) for i in range(Uln(p)))
    @table(tri(nC), nC, nU)
    def UE1c1i(m: Nat, p: Nat, b: Nat) -> Real:
        return UE1c0i(m, p, b) if p <= tp(m) else 0
    def UE1ci(m: Nat, p: Nat, b: Nat) -> Real:
        return UE1c1i(m, p, b) if p <= tp(m) else UE1c0i(m, p, b)
    @table(tri(nC), tri(nC))
    def UE1Li(i: Nat, j: Nat) -> Real:
        return 0 if i < j else sum(Uccf(tq(j), q) * UE1ci(i, tp(j), Uix(tq(j), q)) for q in range(Uln(tq(j))))
    def UE1i(i: Nat, j: Nat) -> Real:
        return UE1Li(max(i, j), min(i, j))
    @table(tri(nC), nC, nMU)
    def UE2ai(m: Nat, b: Nat, p: Nat) -> Real:
        return sum(Ugu(p, i) * UE1i(m, tt(b, i)) for i in range(nC))
    @table(tri(nC), tri(nMU))
    def UE2bi(m: Nat, k: Nat) -> Real:
        return sum(Ugu(tq(k), j) * UE2ai(m, j, tp(k)) for j in range(nC))
    def UE2c0i(m: Nat, p: Nat, b: Nat) -> Real:
        return sum(Ugu(p, i) * UE2bi(tt(b, i), m) for i in range(nC))
    @table(tri(nMU), nMU, nC)
    def UE2c1i(m: Nat, p: Nat, b: Nat) -> Real:
        return UE2c0i(m, p, b) if p <= tp(m) else 0
    def UE2ci(m: Nat, p: Nat, b: Nat) -> Real:
        return UE2c1i(m, p, b) if p <= tp(m) else UE2c0i(m, p, b)
    @table(tri(nMU), tri(nMU))
    def UE2Li(i: Nat, j: Nat) -> Real:
        return 0 if i < j else sum(Ugu(tq(j), q) * UE2ci(i, tp(j), q) for q in range(nC))
    def UE2i(i: Nat, j: Nat) -> Real:
        return UE2Li(max(i, j), min(i, j))
    return sum(1 / Utt * UE2i(tt(p, q), tt(r, s)) * RD2(p, r, q, s) for p in range(nMU) for q in range(nMU) for r in range(nMU) for s in range(nMU))
Eup = Utt * (Enuc / Utt * cnrm + sum(Uh2(p, q) * RD1(p, q) for p in range(nMU) for q in range(nMU)) + Ueefast(0) / 2) / cnrm
assert 0 < cnrm and show(Eup) < 0

def Gdat(i: Nat, j: Nat) -> Real: ...
def Gpw(i: Nat) -> Real: ...
def Xco(i: Nat, j: Nat) -> Real: ...
def gal(i: Nat) -> Real: ...
def gx(i: Nat, j: Nat) -> Real: ...
def gn(i: Nat) -> Real: ...
def gml(i: Nat) -> Real: ...
def LLd(i: Nat, j: Nat) -> Real: ...
def Edat(i: Nat, j: Nat) -> Real: ...
def Kdat(i: Nat, j: Nat) -> Real: ...
def Bdat(i: Nat, j: Nat) -> Real: ...
def Y2d(i: Nat, j: Nat) -> Real: ...
def Xid(i: Nat, j: Nat) -> Real: ...
eps1 = cst(4)
thr = cst(5)
thp = 1 - eps1 - thr
thi = cst(6)
geps = cst(7)
@table(nG + nZ)
def ga(n: Nat) -> Real:
    return exp(gal(n))
@table(nG)
def gm(g: Nat) -> Real:
    return exp(gml(g))
@table(nW)
def w1c(g: Nat) -> Real:
    return wf(g) + wdq(g) ** 2 / exp(wkl(g))
def w2c(g: Nat) -> Real:
    return wcz(g) + wdq(g) ** 2 * (1 + exp(wkl(g)))
assert 0 < thr and 0 < thp and nA <= nP and 0 <= geps and all(0 < gn(g) for g in range(nG)) and all(0 < Gpw(a) and Aps(a) < Ansh() and (Aps(a) < nsA if a < nA else nsA <= Aps(a)) for a in range(nP))
def BAlo(i: Nat) -> Real: ...
def BAhi(i: Nat) -> Real: ...
def BAax(i: Nat) -> Nat: ...
def BAiv(i: Nat, j: Nat) -> Nat: ...
def BAch(i: Nat) -> Nat: ...
def BAsp(i: Nat) -> Nat: ...
def BAnn() -> Nat: ...
def BAni() -> Nat: ...
@table(nG + nW)
def BAc(g: Nat) -> Real:
    return gm(g) if g < nG else -w2c(g - nG)
@table(nG + nW)
def BAa(g: Nat) -> Real:
    return ga(g) if g < nG else wa(g - nG)
@table(nG + nW, 3)
def BAz(g: Nat, k: Nat) -> Real:
    return gx(g, k) if g < nG else wx(g - nG, k)
@table(BAni(), nG + nW)
def BAD(j: Nat, g: Nat) -> Real:
    return gdn(BAa(g), BAz(g, BAax(j)), BAlo(j), BAhi(j))
@table(BAni(), 2, nG + nW)
def BAB(j: Nat, e: Nat, g: Nat) -> Real:
    return exp(-BAa(g) * ((BAlo(j) if e == 0 else BAhi(j)) - BAz(g, BAax(j))) ** 2) + gup(BAa(g), BAz(g, BAax(j)), BAlo(j), BAhi(j)) if BAc(g) < 0 else exp(-BAa(g) * ((BAlo(j) if e == 0 else BAhi(j)) - BAz(g, BAax(j))) ** 2) - BAD(j, g) if BAD(j, g) + 0.000000000001 < exp(-BAa(g) * gsq1(BAz(g, BAax(j)), BAlo(j), BAhi(j))) else 0
@table(BAni(), 2, nG + nW)
def BAC(j: Nat, e: Nat, g: Nat) -> Real:
    return BAc(g) * BAB(j, e, g)
def BAcl(i: Nat) -> Nat: ...
def BAcn(i: Nat) -> Nat: ...
def BAln(i: Nat) -> Nat: ...
def BAix(i: Nat, j: Nat) -> Nat: ...
def BAnc() -> Nat: ...
def BAfar(q: Nat, g: Nat) -> Real:
    return min(BAc(g), 0) * exp(-BAa(g) * sum(gsq0(BAz(g, k), BAlo(BAiv(BAcn(q), k)), BAhi(BAiv(BAcn(q), k))) for k in range(3)))
@table(BAnc())
def BAccf(q: Nat) -> Real:
    return eps1 * Alam + sum(BAfar(q, g) for g in range(nG + nW)) - sum(BAfar(q, BAix(q, i)) for i in range(BAln(q)))
def BAtm(a: Nat, b: Nat, c: Nat, e: Nat, f: Nat, h: Nat, g: Nat) -> Real:
    return BAC(a, e, g) * BAB(b, f, g) * BAB(c, h, g)
def BAsm(q: Nat, a: Nat, b: Nat, c: Nat, e: Nat, f: Nat, h: Nat) -> Real:
    return BAccf(q) + sum(BAtm(a, b, c, e, f, h, BAix(q, i)) for i in range(BAln(q)))
assert 0 < BAnn() and all(BAlo(BAiv(0, k)) <= -200 and 200 <= BAhi(BAiv(0, k)) for k in range(3)) and 0 <= eps1 * Alam + sum(gout(BAc(g), BAa(g), BAz(g, 0), BAz(g, 1), BAz(g, 2)) for g in range(nG + nW)) and all(BAax(BAiv(m, k)) == k and BAlo(BAiv(m, k)) < BAhi(BAiv(m, k)) and (BAch(m) == 0 or m < BAch(m) and BAch(m) + 1 < BAnn() and BAlo(BAiv(BAch(m), k)) <= BAlo(BAiv(m, k)) and BAhi(BAiv(m, k)) <= BAhi(BAiv(BAch(m) + 1, k)) and (k == BAsp(m) and BAlo(BAiv(BAch(m) + 1, k)) <= BAhi(BAiv(BAch(m), k)) or BAiv(BAch(m), k) == BAiv(m, k) and BAiv(BAch(m) + 1, k) == BAiv(m, k))) for m in range(BAnn()) for k in range(3)) and all(BAix(q, i) < nG + nW and all(BAix(q, j) < BAix(q, i) for j in range(i)) for q in range(BAnc()) for i in range(BAln(q))) and all(0 < BAch(m) or BAcl(m) < BAnc() and all(BAlo(BAiv(BAcn(BAcl(m)), k)) <= BAlo(BAiv(m, k)) and BAhi(BAiv(m, k)) <= BAhi(BAiv(BAcn(BAcl(m)), k)) for k in range(3)) and all(0 <= BAsm(BAcl(m), BAiv(m, 0), BAiv(m, 1), BAiv(m, 2), e, f, h) for e in range(2) for f in range(2) for h in range(2)) for m in range(BAnn()))
def BElo(i: Nat) -> Real: ...
def BEhi(i: Nat) -> Real: ...
def BEax(i: Nat) -> Nat: ...
def BEiv(i: Nat, j: Nat) -> Nat: ...
def BEch(i: Nat) -> Nat: ...
def BEsp(i: Nat) -> Nat: ...
def BEnn() -> Nat: ...
def BEni() -> Nat: ...
@table(nG)
def BEc(g: Nat) -> Real:
    return -(gm(g) / ga(g))
@table(nG)
def BEa(g: Nat) -> Real:
    return ga(g)
@table(nG, 3)
def BEz(g: Nat, k: Nat) -> Real:
    return gx(g, k)
@table(BEni(), nG)
def BED(j: Nat, g: Nat) -> Real:
    return gdn(BEa(g), BEz(g, BEax(j)), BElo(j), BEhi(j))
@table(BEni(), 2, nG)
def BEB(j: Nat, e: Nat, g: Nat) -> Real:
    return exp(-BEa(g) * ((BElo(j) if e == 0 else BEhi(j)) - BEz(g, BEax(j))) ** 2) + gup(BEa(g), BEz(g, BEax(j)), BElo(j), BEhi(j)) if BEc(g) < 0 else exp(-BEa(g) * ((BElo(j) if e == 0 else BEhi(j)) - BEz(g, BEax(j))) ** 2) - BED(j, g) if BED(j, g) + 0.000000000001 < exp(-BEa(g) * gsq1(BEz(g, BEax(j)), BElo(j), BEhi(j))) else 0
@table(BEni(), 2, nG)
def BEC(j: Nat, e: Nat, g: Nat) -> Real:
    return BEc(g) * BEB(j, e, g)
def BEcl(i: Nat) -> Nat: ...
def BEcn(i: Nat) -> Nat: ...
def BEln(i: Nat) -> Nat: ...
def BEix(i: Nat, j: Nat) -> Nat: ...
def BEnc() -> Nat: ...
def BEfar(q: Nat, g: Nat) -> Real:
    return min(BEc(g), 0) * exp(-BEa(g) * sum(gsq0(BEz(g, k), BElo(BEiv(BEcn(q), k)), BEhi(BEiv(BEcn(q), k))) for k in range(3)))
@table(BEnc())
def BEccf(q: Nat) -> Real:
    return eps1 + sum(BEfar(q, g) for g in range(nG)) - sum(BEfar(q, BEix(q, i)) for i in range(BEln(q)))
def BEtm(a: Nat, b: Nat, c: Nat, e: Nat, f: Nat, h: Nat, g: Nat) -> Real:
    return BEC(a, e, g) * BEB(b, f, g) * BEB(c, h, g)
def BEsm(q: Nat, a: Nat, b: Nat, c: Nat, e: Nat, f: Nat, h: Nat) -> Real:
    return BEccf(q) + sum(BEtm(a, b, c, e, f, h, BEix(q, i)) for i in range(BEln(q)))
assert 0 < BEnn() and all(BElo(BEiv(0, k)) <= -200 and 200 <= BEhi(BEiv(0, k)) for k in range(3)) and 0 <= eps1 + sum(gout(BEc(g), BEa(g), BEz(g, 0), BEz(g, 1), BEz(g, 2)) for g in range(nG)) and all(BEax(BEiv(m, k)) == k and BElo(BEiv(m, k)) < BEhi(BEiv(m, k)) and (BEch(m) == 0 or m < BEch(m) and BEch(m) + 1 < BEnn() and BElo(BEiv(BEch(m), k)) <= BElo(BEiv(m, k)) and BEhi(BEiv(m, k)) <= BEhi(BEiv(BEch(m) + 1, k)) and (k == BEsp(m) and BElo(BEiv(BEch(m) + 1, k)) <= BEhi(BEiv(BEch(m), k)) or BEiv(BEch(m), k) == BEiv(m, k) and BEiv(BEch(m) + 1, k) == BEiv(m, k))) for m in range(BEnn()) for k in range(3)) and all(BEix(q, i) < nG and all(BEix(q, j) < BEix(q, i) for j in range(i)) for q in range(BEnc()) for i in range(BEln(q))) and all(0 < BEch(m) or BEcl(m) < BEnc() and all(BElo(BEiv(BEcn(BEcl(m)), k)) <= BElo(BEiv(m, k)) and BEhi(BEiv(m, k)) <= BEhi(BEiv(BEcn(BEcl(m)), k)) for k in range(3)) and all(0 <= BEsm(BEcl(m), BEiv(m, 0), BEiv(m, 1), BEiv(m, 2), e, f, h) for e in range(2) for f in range(2) for h in range(2)) for m in range(BEnn()))
def vnv(S: Nat) -> Nat:
    return 1 if S < nsA else nV
def vex(S: Nat, g: Nat) -> Real:
    return 0 if S < nsA else wa(g)
@table(Ansh(), nV)
def vco(S: Nat, g: Nat) -> Real:
    return 1 if S < nsA else wc(g)
def gerr(S: Nat, T: Nat) -> Real:
    @table(vnv(S), 3)
    def P(g: Nat, k: Nat) -> Real:
        return qcen(Asa(S), Asx(S, k), vex(S, g), wx(g, k))
    @table(vnv(T), 3)
    def Q(h: Nat, k: Nat) -> Real:
        return qcen(Asa(T), Asx(T, k), vex(T, h), wx(h, k))
    @table(3, Asl(S) + 1, vnv(S), Asl(S) + 1)
    def E(k: Nat, l: Nat, g: Nat, t: Nat) -> Real:
        return qm_product(Asa(S), Asx(S, k), l, vex(S, g), wx(g, k), 0, t)
    @table(3, Asl(T) + 1, vnv(T), Asl(T) + 1)
    def G(k: Nat, l: Nat, h: Nat, t: Nat) -> Real:
        return (-1) ** t * qm_product(Asa(T), Asx(T, k), l, vex(T, h), wx(h, k), 0, t)
    @table(vnv(S), vnv(T))
    def D(g: Nat, h: Nat) -> Real:
        return -sum((P(g, k) - Q(h, k)) ** 2 for k in range(3))
    @table(vnv(S), vnv(T))
    def Z(g: Nat, h: Nat) -> Real:
        return 1 / (Asa(S) + vex(S, g)) + 1 / (Asa(T) + vex(T, h))
    @table(vnv(S), vnv(T))
    def N(g: Nat, h: Nat) -> Real:
        return (qpi / sqrt((Asa(S) + vex(S, g)) * (Asa(T) + vex(T, h)))) ** 3
    @table(vnv(S), vnv(T), rn(1) + 1)
    def U(g: Nat, h: Nat, j: Nat) -> Real:
        return kamp(1, j, kden(1, j, Z(g, h)), D(g, h))
    @table(vnv(S), vnv(T), rn(1) + 1)
    def V(g: Nat, h: Nat, j: Nat) -> Real:
        return -2 * (ra(1, j) / kden(1, j, Z(g, h)))
    @table(vnv(S), vnv(T), Asl(S) + Asl(T) + 1)
    def F(g: Nat, h: Nat, m: Nat) -> Real:
        return N(g, h) * sum(U(g, h, j) * V(g, h, j) ** m for j in range(rn(1) + 1))
    @table(3, vnv(S), vnv(T), Asl(S) + Asl(T) + 1, Asl(S) + Asl(T) + 1)
    def C(k: Nat, g: Nat, h: Nat, i: Nat, t: Nat) -> Real:
        return qm_gauss_coefficient(t, i, P(g, k) - Q(h, k))
    @table(3, Asl(S) + 1, Asl(T) + 1, vnv(S), vnv(T), Asl(S) + Asl(T) + 1)
    def X(k: Nat, l: Nat, m: Nat, g: Nat, h: Nat, i: Nat) -> Real:
        return 0 if l + m < i else sum(E(k, l, g, t) * sum(G(k, m, h, s) * C(k, g, h, i, t + s) for s in range(m + 1)) for t in range(l + 1))
    def Y(l0: Nat, l1: Nat, l2: Nat, m0: Nat, m1: Nat, m2: Nat) -> Real:
        return sum(vco(S, g) * sum(vco(T, h) * sum(X(0, l0, m0, g, h, i) * sum(X(1, l1, m1, g, h, j) * sum(X(2, l2, m2, g, h, k) * F(g, h, i + j + k) for k in range(l2 + m2 + 1)) for j in range(l1 + m1 + 1)) for i in range(l0 + m0 + 1)) for h in range(vnv(T))) for g in range(vnv(S)))
    return sum(sum(abs(Gpw(a) * (Gdat(a, b) - Y(Apl(a, 0), Apl(a, 1), Apl(a, 2), Apl(b, 0), Apl(b, 1), Apl(b, 2))) * Gpw(b)) if Aps(b) == T else 0 for b in range(nP)) if Aps(a) == S else 0 for a in range(nP))
assert all(Gdat(a, b) == Gdat(b, a) for a in range(nP) for b in range(nP))
assert all(tp(k) < Ansh() and tq(k) < Ansh() for k in range(tri(Ansh()))) and all(tt(a, b) < tri(Ansh()) and tt(a, b) == tt(b, a) and (tp(tt(a, b)) == a and tq(tt(a, b)) == b or tp(tt(a, b)) == b and tq(tt(a, b)) == a) for a in range(Ansh()) for b in range(Ansh()))
assert all(gerr(tp(k), tq(k)) <= geps for k in range(tri(Ansh())))
def tr0(S: Nat, T: Nat, l: Nat, m: Nat, g: Nat, k: Nat) -> Real:
    return qm_triple(Asa(S), Asx(S, k), l, Asa(T), Asx(T, k), m, wa(g), wx(g, k), 0)
def t1s(i: Nat) -> Nat: ...
def t1l(i: Nat) -> Nat: ...
def t1i(i: Nat, j: Nat) -> Nat: ...
def t1n() -> Nat: ...
assert all(t1s(t1i(a, k)) == Aps(a) and t1l(t1i(a, k)) == Apl(a, k) for a in range(nP) for k in range(3))
@table(t1n(), t1n(), nW, 3)
def tr1(i: Nat, j: Nat, g: Nat, k: Nat) -> Real:
    return tr0(t1s(i), t1s(j), t1l(i), t1l(j), g, k) if nsA <= t1s(j) and t1s(j) <= t1s(i) else 0
def tr2(i: Nat, j: Nat, g: Nat, k: Nat) -> Real:
    return tr1(i, j, g, k) if nsA <= t1s(j) and t1s(j) <= t1s(i) else tr0(t1s(i), t1s(j), t1l(i), t1l(j), g, k)
nX = nP - nA
@table(nX, nX)
def V1pL(i: Nat, j: Nat) -> Real:
    return 0 if i < j else sum(w1c(g) * prod(tr2(t1i(nA + i, k), t1i(nA + j, k), g, k) for k in range(3)) for g in range(nW))
def V1p(i: Nat, j: Nat) -> Real:
    return V1pL(max(i, j), min(i, j))
@table(nX, nX)
def VcpL(i: Nat, j: Nat) -> Real:
    return 0 if i < j else sum(wc(g) * prod(tr2(t1i(nA + i, k), t1i(nA + j, k), g, k) for k in range(3)) for g in range(nV))
def Vcp(i: Nat, j: Nat) -> Real:
    return VcpL(max(i, j), min(i, j))
def Ssp(i: Nat, j: Nat) -> Real:
    return Ass(nA + i, nA + j)
@table(nB, nX)
def Sxh(j: Nat, a: Nat) -> Real:
    return sum(Xco(j, b) * Ssp(a, b) for b in range(nX))
@table(nB, nB)
def Sx(i: Nat, j: Nat) -> Real:
    return sum(Xco(i, a) * Sxh(j, a) for a in range(nX))
@table(nB, nX)
def V1xh(j: Nat, a: Nat) -> Real:
    return sum(Xco(j, b) * V1p(a, b) for b in range(nX))
@table(nB, nB)
def V1x(i: Nat, j: Nat) -> Real:
    return sum(Xco(i, a) * V1xh(j, a) for a in range(nX))
@table(nB, nX)
def Vcxh(j: Nat, a: Nat) -> Real:
    return sum(Xco(j, b) * Vcp(a, b) for b in range(nX))
@table(nB, nB)
def Vcx(i: Nat, j: Nat) -> Real:
    return sum(Xco(i, a) * Vcxh(j, a) for a in range(nX))
assert psd(nB, lambda a, b: (real(1) if a == b else 0) - Sx(a, b))
assert psd(nB, lambda a, b: Sx(a, b) - (1 / 2 if a == b else 0))
@table(nB, nA)
def Oph(j: Nat, a: Nat) -> Real:
    return sum(Xco(j, b) * Aov(a, nA + b) for b in range(nX))
@table(nB + nM, nB)
def OF(i: Nat, j: Nat) -> Real:
    return Vcx(i, j) if i < nB else sum(Agu(i - nB, a) * Oph(j, a) for a in range(nA))
@table(nB + nM, nP)
def Cf(j: Nat, a: Nat) -> Real:
    return (0 if a < nA else Xco(j, a - nA)) if j < nB else (Agu(j - nB, a) if a < nA else 0)
@table(nP, nP)
def Gup(a: Nat, b: Nat) -> Real:
    return Gdat(a, b) + (nP * geps / Gpw(a) ** 2 if a == b else 0)
@table(nB + nM, nP)
def G1fh(j: Nat, a: Nat) -> Real:
    return sum(Cf(j, b) * Gup(a, b) for b in range(nP))
@table(nB + nM, nB + nM)
def G1f(i: Nat, j: Nat) -> Real:
    return sum(Cf(i, a) * G1fh(j, a) for a in range(nP))
@table(nB + nM, nB + nM)
def G1m(i: Nat, j: Nat) -> Real:
    return G1f(i, j) - sum(OF(i, a) * OF(j, a) for a in range(nB))
@table(nB + nM, nB + nM)
def Yfull(i: Nat, k: Nat) -> Real:
    return (real(1) if i == k else 0) if k < nB else Y2d(i, k - nB)
@table(nB + nM, nB)
def Wfull(i: Nat, k: Nat) -> Real:
    return (real(1) if i == k else 0) if i < nB else -Xid(i - nB, k)
@table(nB + nM, nB + nM)
def YGYh(j: Nat, a: Nat) -> Real:
    return sum(Yfull(j, b) * G1m(a, b) for b in range(nB + nM))
@table(nB + nM, nB + nM)
def YGY(i: Nat, j: Nat) -> Real:
    return sum(Yfull(i, a) * YGYh(j, a) for a in range(nB + nM))
@table(nB + nM, nB)
def WEWh(j: Nat, a: Nat) -> Real:
    return sum(Wfull(j, b) * Edat(a, b) for b in range(nB))
@table(nB + nM, nB + nM)
def WEW(i: Nat, j: Nat) -> Real:
    return sum(Wfull(i, a) * WEWh(j, a) for a in range(nB))
@table(nB, nB)
def Ksym(a: Nat, b: Nat) -> Real:
    return Kdat(max(a, b), min(a, b))
assert psd(nB + nB, lambda i, j: (Edat(i, j) if j < nB else real(1) if i == j - nB else 0) if i < nB else ((real(1) if j == i - nB else 0) if j < nB else Ksym(i - nB, j - nB)))
assert psd(nB + nM, lambda i, j: ((Sx(i, j) - V1x(i, j) if j < nB else 0) if i < nB else 0 if j < nB else Bdat(i - nB, j - nB)) + 2 * sum(Y2d(i, k) * (-OF(nB + k, j) if j < nB else real(1) if j - nB == k else 0) for k in range(nM)) - 1 / thr * YGY(i, j) - WEW(i, j))
@table(nG + nZ, nP)
def gov(n: Nat, a: Nat) -> Real:
    return gn(n) * prod(qm_overlap(ga(n), gx(n, k), 0, Asa(Aps(a)), Asx(Aps(a), k), Apl(a, k)) for k in range(3))
@table(nG + nZ, nB)
def og(n: Nat, a: Nat) -> Real:
    return sum(Xco(a, b) * gov(n, nA + b) for b in range(nX))
def gd2(i: Nat, j: Nat) -> Real:
    return sum((gx(i, k) - gx(j, k)) ** 2 for k in range(3))
@table(nG + nZ)
def xOb(i: Nat) -> Real:
    return sqrt(sum(og(i, k) ** 2 for k in range(nB)) + 0.00000000000001) * 1.013
@table(nG + nZ, nB)
def xOn(i: Nat, k: Nat) -> Nat:
    return qfl(50, qsc(og(i, k), xOb(i)) + 0.37, 0, 562949953421312)
@table(nG + nZ)
def xOs(i: Nat) -> Nat:
    return sum(xOn(i, k) for k in range(nB))
assert all(0 < xOb(i) and xOn(i, k) <= 1125899906842624 and abs(qsc(og(i, k), xOb(i)) - xOn(i, k)) <= 1 for i in range(nG + nZ) for k in range(nB))
xOS = sum(xOb(i) for i in range(nG + nZ))
def G2f(i: Nat, j: Nat) -> Real:
    return gn(i) * (gn(j) * kF(2, rn(2) + 1, ga(i), ga(j), gd2(i, j), 0)) - xOb(i) * xOb(j) * qdot(nB, sum(mulhi(xOn(i, k), xOn(j, k)) for k in range(nB)), xOs(i), xOs(j))
@table(nG + nZ, nG + nZ)
def G2aL(i: Nat, j: Nat) -> Real:
    return 0 if i < j else G2f(i, j)
def G2a(i: Nat, j: Nat) -> Real:
    return G2aL(max(i, j), min(i, j))
def G2m(i: Nat, j: Nat) -> Real:
    return G2a(i, j) + (nB / 70368744177664 * xOb(i) * xOS if i == j else 0)
@table(nZ, nZ)
def ArmL(i: Nat, j: Nat) -> Real:
    return 0 if i < j else thi * G2m(nG + i, nG + j) + sum(LLd(i, k) * LLd(j, k) for k in range(nLL)) + (cst(8) if i == j else 0)
def Arm(i: Nat, j: Nat) -> Real:
    return ArmL(max(i, j), min(i, j))
def gdd(g: Nat) -> Real:
    return gm(g) * sqrt(ga(g) / pi) ** 3 / gn(g) ** 2
assert psd(nG + nZ, lambda i, j: ((1 / gdd(i) if i == j else 0) if i < nG else 0 if j < nG else Arm(i - nG, j - nG)) - 1 / thp * G2m(i, j))
@table(nZ, nB)
def ogK(j: Nat, a: Nat) -> Real:
    return sum(og(nG + j, b) * Ksym(a, b) for b in range(nB))
@table(nZ, nZ)
def A1mL(i: Nat, j: Nat) -> Real:
    return 0 if i < j else 1 / TT * (Arm(i, j) + sum(og(nG + i, a) * ogK(j, a) for a in range(nB)))
def A1m(i: Nat, j: Nat) -> Real:
    return A1mL(max(i, j), min(i, j))
@table(nZ, nM)
def Ox0(n: Nat, p: Nat) -> Real:
    return sum(og(nG + n, a) * Xid(p, a) for a in range(nB))

def sig(i: Nat) -> Nat: ...
def cln(i: Nat, j: Nat) -> Nat: ...
def cix(i: Nat, j: Nat, k: Nat) -> Nat: ...
def cvl(i: Nat, j: Nat, k: Nat) -> Real: ...
def bet(i: Nat, j: Nat) -> Real: ...
def om1(i: Nat, j: Nat) -> Real: ...
def om2(i: Nat, j: Nat) -> Real: ...
kap = cst(9)
kk1 = cst(10)
kk2 = cst(11)
kk3 = cst(12)
hsl = cst(13)
kkQ = cst(15)
kka = cst(16)
kkb = cst(17)
nL = sz(19)
@table(nZ, nO, nO)
def ccd(n: Nat, i: Nat, j: Nat) -> Real:
    return sum(cvl(i, j, m) if cix(i, j, m) == n else 0 for m in range(cln(i, j)))
def ccz(i: Nat, j: Nat, n: Nat) -> Real:
    return ccd(n, i, j) if i < nO and j < nO else 0
assert nO <= nM and 0 < kap and 0 < TT and TT + 8 * sum(eta(A) for A in range(5)) <= 1 and 0 <= hsl and kap ** 2 + kk1 * hsl / 4 <= kap
assert (0 < kk1 and 0 < kk2 and 1 / kk1 + 1 / kk2 <= 1) and (0 < kkQ and 0 < kk3 and 1 / kkQ + 1 / kk3 <= 1) and (0 < kka and 0 < kkb and 1 / kka + 1 / kkb <= 1) and nO <= nL and nL <= nM
assert all(sig(a) < nZ and sig(sig(a)) == a for a in range(nZ))
assert all(cix(i, j, m) < nZ for i in range(nO) for j in range(nO) for m in range(cln(i, j)))
assert all(ccd(sig(a), j, i) == ccd(a, i, j) for i in range(nO) for j in range(nO) for a in range(nZ))
assert all(all(0 < om1(i, j) and 0 < om2(i, j) for j in range(nO)) and sum(1 / om1(i, j) + 1 / om2(i, j) for j in range(nO)) <= 1 for i in range(nO))
@table(nZ, nZ)
def Amx(i: Nat, j: Nat) -> Real:
    return A1m(i, j) + (0.000000000000001 if i == j else 0)
@table(nM, nZ)
def Fmf(p: Nat, a: Nat) -> Real:
    return sum((2 * ccz(p, j, a) - ccz(j, p, a)) * bet(a, j) for j in range(nO))
@table(nM, nZ)
def FAFh(j: Nat, a: Nat) -> Real:
    return sum(Fmf(j, b) * A1m(a, b) for b in range(nZ))
@table(nM, nM)
def FAF(i: Nat, j: Nat) -> Real:
    return sum(Fmf(i, a) * FAFh(j, a) for a in range(nZ))
@table(nZ, nM)
def Oxm(n: Nat, p: Nat) -> Real:
    return Ox0(n, p) - FAFh(p, n)
@table(nZ, nM)
def Ocm(n: Nat, p: Nat) -> Real:
    return sum(Agu(p, a) * gov(nG + n, a) for a in range(nA))
@table(nZ, nZ)
def gex(i: Nat, j: Nat) -> Real:
    return gn(nG + i) * gn(nG + j) * exp(-(ga(nG + i) * ga(nG + j) / (ga(nG + i) + ga(nG + j))) * gd2(nG + i, nG + j))
@table(nZ, nZ)
def ObmL(i: Nat, j: Nat) -> Real:
    return 0 if i < j else (gex(i, j) * sqrt(qpi / (ga(nG + i) + ga(nG + j))) ** 3 + sum(Oxm(j, p) * Ocm(i, p) + Oxm(i, p) * (Ocm(j, p) + Oxm(j, p)) for p in range(nM))) / 4
def Obm(i: Nat, j: Nat) -> Real:
    return ObmL(max(i, j), min(i, j))
def gce(i: Nat, j: Nat, k: Nat) -> Real:
    return qcen(ga(nG + i), gx(nG + i, k), ga(nG + j), gx(nG + j, k))
@table(nZ, nZ)
def UzzL(i: Nat, j: Nat) -> Real:
    return 0 if i < j else gex(i, j) * gex(sig(i), sig(j)) * kF(0, rn(0), ga(nG + i) + ga(nG + j), ga(nG + sig(i)) + ga(nG + sig(j)), sum((gce(i, j, k) - gce(sig(i), sig(j), k)) ** 2 for k in range(3)), 0)
def Uzz(i: Nat, j: Nat) -> Real:
    return UzzL(max(i, j), min(i, j))
@table(nZ, nZ)
def Czz(a: Nat, b: Nat) -> Real:
    return Amx(a, b) * Obm(sig(a), sig(b))
@table(nZ, nO, nO)
def Uze(a: Nat, k: Nat, l: Nat) -> Real:
    return sum(cvl(k, l, m) * Uzz(a, cix(k, l, m)) for m in range(cln(k, l)))
@table(nO, nO, nO, nO)
def Uee(i: Nat, j: Nat, k: Nat, l: Nat) -> Real:
    return sum(cvl(i, j, m) * Uze(cix(i, j, m), k, l) for m in range(cln(i, j)))
@table(nZ, nO, nO)
def Cze(a: Nat, k: Nat, l: Nat) -> Real:
    return sum(cvl(k, l, m) * Czz(a, cix(k, l, m)) for m in range(cln(k, l)))
@table(nO, nO, nO, nO)
def Cee(i: Nat, j: Nat, k: Nat, l: Nat) -> Real:
    return sum(cvl(i, j, m) * Cze(cix(i, j, m), k, l) for m in range(cln(i, j)))
@table(nZ, nO, nO)
def ccw(b: Nat, i: Nat, j: Nat) -> Real:
    return (kkQ * (om1(i, j) + om1(j, i)) + kkb / kka) * ccz(i, j, b) + (kkQ * (om2(i, j) + om2(j, i)) + kkb / kka) * (ccz(i, j, b) - ccz(j, i, b))
@table(nZ, nO, nO)
def ccy(b: Nat, i: Nat, j: Nat) -> Real:
    return ccz(i, j, b)
@table(nZ, nZ)
def MzzL(i: Nat, j: Nat) -> Real:
    return 0 if i < j else Amx(i, j) * sum(ccy(i, k, l) * ccw(j, k, l) for k in range(nO) for l in range(nO))
def Mzz(i: Nat, j: Nat) -> Real:
    return MzzL(max(i, j), min(i, j))
@table(nM, nZ)
def Vzp(p: Nat, a: Nat) -> Real:
    return Oxm(sig(a), p) - (bet(a, p) if p < nL else 0)
@table(nM, nZ)
def MVVh(j: Nat, a: Nat) -> Real:
    return sum(Vzp(j, b) * Mzz(a, b) for b in range(nZ))
@table(nM, nM)
def MVV(i: Nat, j: Nat) -> Real:
    return sum(Vzp(i, a) * MVVh(j, a) for a in range(nZ))
@table(nO, nO, nL, sz(20))
def cvb(i: Nat, j: Nat, p: Nat, m: Nat) -> Real:
    return cvl(i, j, m) * bet(cix(i, j, m), p)
@table(nO, nO, nZ, nL)
def Gmx(k: Nat, l: Nat, a: Nat, q: Nat) -> Real:
    return sum(cvb(k, l, q, m) * Amx(a, cix(k, l, m)) for m in range(cln(k, l)))
def Gm6(i: Nat, j: Nat, p: Nat, k: Nat, l: Nat, q: Nat) -> Real:
    return sum(cvb(i, j, p, m) * Gmx(k, l, cix(i, j, m), q) for m in range(cln(i, j)))
@table(nO, nZ)
def FAGh(j: Nat, a: Nat) -> Real:
    return sum(Fmf(j, b) * Amx(a, b) for b in range(nZ))
@table(nO, nO)
def FAG(i: Nat, j: Nat) -> Real:
    return sum(Fmf(i, a) * FAGh(j, a) for a in range(nZ))
def Gm4(i: Nat, j: Nat, p: Nat, k: Nat) -> Real:
    return sum(cvb(i, j, p, m) * FAGh(k, cix(i, j, m)) for m in range(cln(i, j)))
@table(nL, nL, nL, nL)
def exZt(q: Nat, r: Nat, s: Nat, p: Nat) -> Real:
    return 2 * ((sum(Gm6(i, r, p, i, q, s) - Gm6(i, r, p, q, i, s) for i in range(nO)) if q < nO else 0) if r < nO else 0) - ((sum(Gm6(s, i, p, q, i, r) for i in range(nO)) if q < nO else 0) if s < nO else 0)
@table(nL, nL)
def exHt(p: Nat, q: Nat) -> Real:
    return kk3 * (sum(2 * Gm6(i, j, p, i, j, q) - 2 * Gm6(i, j, p, j, i, q) + 2 * Gm6(j, i, p, j, i, q) for i in range(nO) for j in range(nO)) - 2 * (sum(2 * Gm4(i, p, q, i) - Gm4(p, i, q, i) for i in range(nO)) if p < nO else 0)) - 1 / kka * sum(2 * Gm6(i, j, p, i, j, q) - Gm6(i, j, p, j, i, q) for i in range(nO) for j in range(nO))
exC = 2 * kk3 * sum(FAG(i, i) for i in range(nO))
def qp2(k: Nat, x: Real, a: Nat) -> Nat:
    return a if k == 0 else a if x < real(a) else qp2(k - 1, x, 2 * a)
def qsh(a: Nat, r: Nat) -> Nat:
    return (a + r // 2) // r + 562949953421312 - 562949953421312 // r
def qof(a: Nat, r: Nat) -> Nat:
    return 562949953421312 + (a - 8421504) * r - (8421504 - a) * r
def qfn(x: Real) -> Nat:
    return qfl(37, x, 562881233944576, 68719476736) if abs(x - 562949953421312) < 68719476000 else qfl(50, x, 0, 562949953421312)
def Asg(i: Nat, k: Nat) -> Real:
    return Amx(sig(i), sig(k))
@table(nZ)
def xMm(i: Nat) -> Nat:
    return qp2(50, sqrt(sum(Mzz(i, k) ** 2 for k in range(nZ)) + 0.00000000000001) * 1.013 / 0.000001, 1)
@table(nZ)
def xMb(i: Nat) -> Real:
    return xMm(i) * 0.000001
@table(nZ, nZ)
def xMh(i: Nat, k: Nat) -> Nat:
    return qfl(50, qsc(Mzz(i, k), xMb(i)) + 0.37, 0, 562949953421312) if xMm(i) * 4096 + i <= xMm(k) * 4096 + k else 0
@table(nZ, nZ)
def xMn(i: Nat, k: Nat) -> Nat:
    return xMh(i, k) if xMm(i) * 4096 + i <= xMm(k) * 4096 + k else qsh(xMh(k, i), xMm(i) // xMm(k))
@table(nZ)
def xMs(i: Nat) -> Nat:
    return sum(xMn(i, k) for k in range(nZ))
assert all(0 < xMb(i) and xMn(i, k) <= 1125899906842624 and abs(qsc(Mzz(i, k), xMb(i)) - xMn(i, k)) <= 1 for i in range(nZ) for k in range(nZ))
@table(nZ)
def xAm(i: Nat) -> Nat:
    return qp2(50, sqrt(sum(Asg(i, k) ** 2 for k in range(nZ)) + 0.00000000000001) * 1.013 / 0.000001, 1)
@table(nZ)
def xAb(i: Nat) -> Real:
    return xAm(i) * 0.000001
@table(nZ, nZ)
def xAh(i: Nat, k: Nat) -> Nat:
    return qfl(50, qsc(Asg(i, k), xAb(i)) + 0.37, 0, 562949953421312) if xAm(i) * 4096 + i <= xAm(k) * 4096 + k else 0
@table(nZ, nZ)
def xAn(i: Nat, k: Nat) -> Nat:
    return xAh(i, k) if xAm(i) * 4096 + i <= xAm(k) * 4096 + k else qsh(xAh(k, i), xAm(i) // xAm(k))
@table(nZ)
def xAs(i: Nat) -> Nat:
    return sum(xAn(i, k) for k in range(nZ))
assert all(0 < xAb(i) and xAn(i, k) <= 1125899906842624 and abs(qsc(Asg(i, k), xAb(i)) - xAn(i, k)) <= 1 for i in range(nZ) for k in range(nZ))
@table(nZ, nZ)
def MAp(i: Nat, j: Nat) -> Real:
    return xMb(i) * xAb(j) * qdot(nZ, sum(mulhi(xMn(i, k), xAn(j, k)) for k in range(nZ)), xMs(i), xAs(j))
def MAe(i: Nat, j: Nat) -> Real:
    return nZ * (xMb(i) * xAb(j) / 70368744177664)
assert show(sum(MAp(i, j) * MAp(j, i) + abs(MAp(i, j)) * MAe(j, i) + abs(MAp(j, i)) * MAe(i, j) + MAe(i, j) * MAe(j, i) for i in range(nZ) for j in range(nZ))) <= hsl ** 2
@table(nZ, nsA, 3)
def zP(n: Nat, S: Nat, k: Nat) -> Real:
    return qcen(Asa(S), Asx(S, k), ga(nG + n), gx(nG + n, k))
@table(nZ, nA, 3, 3)
def zE(n: Nat, a: Nat, k: Nat, t: Nat) -> Real:
    return qm_product(Asa(Aps(a)), Asx(Aps(a), k), Apl(a, k), ga(nG + n), gx(nG + n, k), 0, t)
@table(nZ, nA, 3, 3)
def zG(n: Nat, a: Nat, k: Nat, t: Nat) -> Real:
    return (-1) ** t * zE(n, a, k, t)
def zF0(n: Nat, S: Nat, T: Nat, m: Nat) -> Real:
    return kF(0, rn(0), Asa(S) + ga(nG + n), Asa(T) + ga(nG + sig(n)), sum((zP(n, S, k) - zP(sig(n), T, k)) ** 2 for k in range(3)), m)
@table(nZ, nsA, nsA, 5)
def zF1(n: Nat, S: Nat, T: Nat, m: Nat) -> Real:
    return zF0(n, S, T, m) if m <= Asl(S) + Asl(T) and T <= S else 0
def zF2(n: Nat, S: Nat, T: Nat, m: Nat) -> Real:
    return zF1(n, S, T, m) if m <= Asl(S) + Asl(T) and T <= S else zF0(n, S, T, m)
def zX(n: Nat, a: Nat, b: Nat, k: Nat, i: Nat) -> Real:
    return 0 if Apl(a, k) + Apl(b, k) < i else sum(zE(n, a, k, t) * sum(zG(sig(n), b, k, s) * qm_gauss_coefficient(t + s, i, zP(n, Aps(a), k) - zP(sig(n), Aps(b), k)) for s in range(Apl(b, k) + 1)) for t in range(Apl(a, k) + 1))
def zV(n: Nat, a: Nat, b: Nat) -> Real:
    return gn(nG + n) * (gn(nG + sig(n)) * sum(zX(n, a, b, 0, i) * sum(zX(n, a, b, 1, j) * sum(zX(n, a, b, 2, k) * zF2(n, Aps(a), Aps(b), i + j + k) for k in range(Apl(a, 2) + Apl(b, 2) + 1)) for j in range(Apl(a, 1) + Apl(b, 1) + 1)) for i in range(Apl(a, 0) + Apl(b, 0) + 1)))
@table(nZ, nA, nA)
def zL(n: Nat, a: Nat, b: Nat) -> Real:
    return 0 if a < b else zV(n, a, b)
@table(nO, nO, nA, nA)
def Ue0(i: Nat, j: Nat, a: Nat, b: Nat) -> Real:
    return sum(cvl(i, j, m) * (zL(sig(cix(i, j, m)), b, a) if a < b else zL(cix(i, j, m), a, b)) for m in range(cln(i, j)))
@table(nO, nO, nM, nA)
def Ue1(i: Nat, j: Nat, q: Nat, a: Nat) -> Real:
    return sum(Agu(q, b) * Ue0(i, j, a, b) for b in range(nA))
@table(nO, nO, nM, nM)
def Ue2(i: Nat, j: Nat, p: Nat, q: Nat) -> Real:
    return sum(Agu(p, a) * Ue1(i, j, q, a) for a in range(nA))
@table(nO, nO, nM, nM)
def Gac(i: Nat, j: Nat, p: Nat, q: Nat) -> Real:
    return sum(cvl(i, j, m) * (Oxm(cix(i, j, m), p) * Oxm(sig(cix(i, j, m)), q)) for m in range(cln(i, j)))

def Txd(i: Nat, j: Nat) -> Real: ...
def Ttd(i: Nat, j: Nat, k: Nat, l: Nat) -> Real: ...
def Nfd(i: Nat, j: Nat) -> Real: ...
def Ddg(i: Nat, j: Nat) -> Real: ...
nT = sz(13)
nQ = sz(14)
def GAlo(i: Nat, j: Nat) -> Nat: ...
def GAhi(i: Nat, j: Nat) -> Nat: ...
def GAd(i: Nat) -> Real: ...
def GAr() -> Nat: ...
@table(nM * nM + 1, GAr())
def GAn(a: Nat, k: Nat) -> Nat:
    return GAhi(a, k) * 256 + GAlo(a, k)
@table(nM * nM + 1)
def GAs(a: Nat) -> Nat:
    return sum(GAn(a, k) for k in range(GAr()))
@table(nM * nM + 1, nM * nM + 1)
def GAmL(i: Nat, j: Nat) -> Real:
    return 0 if i < j else GAd(i) * GAd(j) * (real(sum(GAn(i, k) * GAn(j, k) for k in range(GAr())) + GAr() * 70921729622016) - 8421504 * (GAs(i) + GAs(j)))
def GAm(i: Nat, j: Nat) -> Real:
    return GAmL(max(i, j), min(i, j))
def GBlo(i: Nat, j: Nat) -> Nat: ...
def GBhi(i: Nat, j: Nat) -> Nat: ...
def GBd(i: Nat) -> Real: ...
def GBr() -> Nat: ...
@table(nM * nM + 1, GBr())
def GBn(a: Nat, k: Nat) -> Nat:
    return GBhi(a, k) * 256 + GBlo(a, k)
@table(nM * nM + 1)
def GBs(a: Nat) -> Nat:
    return sum(GBn(a, k) for k in range(GBr()))
@table(nM * nM + 1, nM * nM + 1)
def GBmL(i: Nat, j: Nat) -> Real:
    return 0 if i < j else GBd(i) * GBd(j) * (real(sum(GBn(i, k) * GBn(j, k) for k in range(GBr())) + GBr() * 70921729622016) - 8421504 * (GBs(i) + GBs(j)))
def GBm(i: Nat, j: Nat) -> Real:
    return GBmL(max(i, j), min(i, j))
def GClo(i: Nat, j: Nat) -> Nat: ...
def GChi(i: Nat, j: Nat) -> Nat: ...
def GCd(i: Nat) -> Real: ...
def GCr() -> Nat: ...
@table(tri(nM), GCr())
def GCn(a: Nat, k: Nat) -> Nat:
    return GChi(a, k) * 256 + GClo(a, k)
@table(tri(nM))
def GCs(a: Nat) -> Nat:
    return sum(GCn(a, k) for k in range(GCr()))
@table(tri(nM), tri(nM))
def GCmL(i: Nat, j: Nat) -> Real:
    return 0 if i < j else GCd(i) * GCd(j) * (real(sum(GCn(i, k) * GCn(j, k) for k in range(GCr())) + GCr() * 70921729622016) - 8421504 * (GCs(i) + GCs(j)))
def GCm(i: Nat, j: Nat) -> Real:
    return GCmL(max(i, j), min(i, j))
def GDlo(i: Nat, j: Nat) -> Nat: ...
def GDhi(i: Nat, j: Nat) -> Nat: ...
def GDd(i: Nat) -> Real: ...
def GDr() -> Nat: ...
@table(tri(nM), GDr())
def GDn(a: Nat, k: Nat) -> Nat:
    return GDhi(a, k) * 256 + GDlo(a, k)
@table(tri(nM))
def GDs(a: Nat) -> Nat:
    return sum(GDn(a, k) for k in range(GDr()))
@table(tri(nM), tri(nM))
def GDmL(i: Nat, j: Nat) -> Real:
    return 0 if i < j else GDd(i) * GDd(j) * (real(sum(GDn(i, k) * GDn(j, k) for k in range(GDr())) + GDr() * 70921729622016) - 8421504 * (GDs(i) + GDs(j)))
def GDm(i: Nat, j: Nat) -> Real:
    return GDmL(max(i, j), min(i, j))
@table(nM, nM, nQ, nQ)
def Tza(p: Nat, q: Nat, r: Nat, s: Nat) -> Real:
    return sum(Txd(m, p) * Ttd(m, r, s, q) for m in range(nT))
@table(nQ, nQ, nQ, nQ)
def Tzb(p: Nat, q: Nat, r: Nat, s: Nat) -> Real:
    return sum(Ttd(m, p, q, a) * Ttd(m, r, s, a) for m in range(nT) for a in range(nM))
@table(nQ, nQ, nM, nM)
def Tzc(q: Nat, r: Nat, p: Nat, s: Nat) -> Real:
    return sum(Ttd(m, i, r, p) * (Ttd(m, i, q, s) - Ttd(m, q, i, s)) for m in range(nT) for i in range(nQ))
@table(nQ, nQ, nM, nM)
def Tzd(q: Nat, s: Nat, p: Nat, r: Nat) -> Real:
    return sum(Ttd(m, s, i, p) * Ttd(m, q, i, r) for m in range(nT) for i in range(nQ))
def ZT2(p: Nat, q: Nat, r: Nat, s: Nat) -> Real:
    return 2 * ((Tza(p, q, r, s) if r < nQ else 0) if s < nQ else 0) + (Tzb(p, q, r, s) if p < nQ and q < nQ and r < nQ and s < nQ else 0) + (2 * ((Tzc(q, r, p, s) if q < nQ else 0) if r < nQ else 0) - ((Tzd(q, s, p, r) if q < nQ else 0) if s < nQ else 0))
def Zso(p: Nat, q: Nat, r: Nat, s: Nat) -> Real:
    return GAm(r * nM + p, q * nM + s) + (-2 * GBm(s * nM + p, q * nM + r) - GBm(r * nM + p, q * nM + s)) + ZT2(p, q, r, s) + ((-Ddg(p, q) ** 2 if q == s else 0) if p == r else 0)
def hso(p: Nat, q: Nat) -> Real:
    return sum(GAm(j * nM + p, j * nM + q) for j in range(nM)) + 2 * GAm(p * nM + q, nM * nM) + 3 * sum(GBm(j * nM + p, j * nM + q) for j in range(nM)) + sum(Txd(m, p) * Txd(m, q) + sum(2 * (Ttd(m, j, i, p) * Ttd(m, j, i, q)) - Ttd(m, i, j, p) * Ttd(m, j, i, q) for i in range(nQ) for j in range(nQ)) for m in range(nT)) + (sum(2 * Ddg(p, j) ** 2 for j in range(nM)) if p == q else 0)
def qsg(i: Nat, j: Nat) -> Real: ...
def QCf(p: Nat, q: Nat, r: Nat, s: Nat) -> Real:
    return GCm(tt(p, q), tt(r, s))
def QDf(p: Nat, q: Nat, r: Nat, s: Nat) -> Real:
    return qsg(p, q) * qsg(r, s) * GDm(tt(p, q), tt(r, s))
def Zsq(p: Nat, q: Nat, r: Nat, s: Nat) -> Real:
    return Zso(p, q, r, s) + QCf(p, q, r, s) + QDf(p, q, r, s)
def hsq(p: Nat, q: Nat) -> Real:
    return hso(p, q) + sum(QCf(j, p, q, j) + QCf(p, j, j, q) - 2 * QCf(j, p, j, q) - 2 * QCf(p, j, q, j) for j in range(nM)) + sum(QDf(j, p, q, j) + QDf(p, j, j, q) - 2 * QDf(j, p, j, q) - 2 * QDf(p, j, q, j) for j in range(nM))
csq = GAm(nM * nM, nM * nM) + sum(4 * QCf(p, q, p, q) - 2 * QCf(p, q, q, p) for p in range(nM) for q in range(nM)) + sum(4 * QDf(p, q, p, q) - 2 * QDf(p, q, q, p) for p in range(nM) for q in range(nM))
assert psd(nM, lambda p, q: FAF(p, q) - TT * Bdat(p, q) - kk2 / kap * MVV(p, q) - 1 / kap * (exHt(p, q) if p < nL and q < nL else 0) - hsq(p, q) + sum(Nfd(k, p) * Nfd(k, q) for k in range(nM)))
def Zall(p: Nat, q: Nat, r: Nat, s: Nat) -> Real:
    return Zsq(p, q, r, s) + (1 / kap * Cee(p, q, r, s) if p < nO and q < nO and r < nO and s < nO else 0) + (kk3 / kap * exZt(q, r, s, p) if p < nL and q < nL and r < nL and s < nL else 0)
def U4f(p: Nat, q: Nat, r: Nat, s: Nat) -> Real:
    return AEU(tt(p, r), tt(q, s))
def Uef(i: Nat, j: Nat, p: Nat, q: Nat) -> Real:
    return Ue2(i, j, p, q) if i < nO and j < nO else 0
def X4f(i: Nat, j: Nat, p: Nat, q: Nat) -> Real:
    return (2 * Gac(i, j, p, q) - (Uee(i, j, p, q) if p < nO and q < nO else 0) if i < nO and j < nO else 0) - 2 * Zall(i, j, p, q)
def I4f(p: Nat, q: Nat, r: Nat, s: Nat) -> Real:
    return real(1) if p == r and q == s else 0
def bP(i: Nat) -> Nat: ...
def bQ(i: Nat) -> Nat: ...
def bT(i: Nat, j: Nat) -> Nat: ...
def bn(i: Nat) -> Nat: ...
def Ya(i: Nat, j: Nat) -> Nat: ...
def Yb(i: Nat, j: Nat) -> Nat: ...
def Yc(i: Nat, j: Nat) -> Nat: ...
def Yo(i: Nat, j: Nat, k: Nat) -> Real: ...
nPP = tri(nM)
def bU4f(s: Nat, k: Nat, l: Nat) -> Real:
    return U4f(bP(k), bQ(k), bP(l), bQ(l)) + U4f(bQ(k), bP(k), bQ(l), bP(l)) + sgn(s) * (U4f(bP(k), bQ(k), bQ(l), bP(l)) + U4f(bQ(k), bP(k), bP(l), bQ(l)))
def bUef(s: Nat, k: Nat, l: Nat) -> Real:
    return Uef(bP(k), bQ(k), bP(l), bQ(l)) + Uef(bQ(k), bP(k), bQ(l), bP(l)) + sgn(s) * (Uef(bP(k), bQ(k), bQ(l), bP(l)) + Uef(bQ(k), bP(k), bP(l), bQ(l)))
def bX4f(s: Nat, k: Nat, l: Nat) -> Real:
    return X4f(bP(k), bQ(k), bP(l), bQ(l)) + X4f(bQ(k), bP(k), bQ(l), bP(l)) + sgn(s) * (X4f(bP(k), bQ(k), bQ(l), bP(l)) + X4f(bQ(k), bP(k), bP(l), bQ(l)))
def bI4f(s: Nat, k: Nat, l: Nat) -> Real:
    return I4f(bP(k), bQ(k), bP(l), bQ(l)) + I4f(bQ(k), bP(k), bQ(l), bP(l)) + sgn(s) * (I4f(bP(k), bQ(k), bQ(l), bP(l)) + I4f(bQ(k), bP(k), bP(l), bQ(l)))
def bdg(k: Nat) -> Real:
    return real(4) if bP(k) == bQ(k) else 2
assert all(all(bP(k) < nM and bQ(k) < nM for k in range(bn(s))) and all(s == 1 and p == q or bT(p, q) < bn(s) and (bP(bT(p, q)) == p and bQ(bT(p, q)) == q or bP(bT(p, q)) == q and bQ(bT(p, q)) == p) for p in range(nM) for q in range(nM)) and all(bI4f(s, k, l) == (bdg(k) if k == l else 0) for k in range(bn(s)) for l in range(bn(s))) for s in range(2))
def Yraw(s: Nat, t: Nat) -> Nat:
    return (Ya(s, t) * 256 + Yb(s, t)) * 256 + Yc(s, t)
def Yin(s: Nat, t: Nat) -> Real:
    return (real(Yraw(s, t)) - 8421504) * cst(14)
@table(2, nPP, nPP)
def bY(s: Nat, l: Nat, m: Nat) -> Real:
    return Yo(s, tt(bP(l), bQ(l)), m) if bP(l) < nO else bdg(l) * Yin(s, tri(max(l, m)) + min(l, m))
@table(2, nPP, nPP)
def bU(s: Nat, k: Nat, l: Nat) -> Real:
    return bU4f(s, k, l)
@table(2, nPP)
def xYm(s: Nat, i: Nat) -> Nat:
    return qp2(50, sqrt(sum(bY(s, i, k) ** 2 for k in range(nPP)) + 0.00000000000001) * 1.013 / cst(14), 1)
@table(2, nPP)
def xYb(s: Nat, i: Nat) -> Real:
    return xYm(s, i) * cst(14)
@table(2, nPP, nPP)
def xYn(s: Nat, i: Nat, k: Nat) -> Nat:
    return qfl(50, qsc(bY(s, i, k), xYb(s, i)) + 0.37, 0, 562949953421312) if bP(i) < nO else qof(Yraw(s, tri(max(i, k)) + min(i, k)), 562949953421312 // xYm(s, i) * (4 if bP(i) == bQ(i) else 2))
@table(2, nPP)
def xYs(s: Nat, i: Nat) -> Nat:
    return sum(xYn(s, i, k) for k in range(bn(s)))
assert all(0 < xYb(s, i) and xYn(s, i, k) <= 1125899906842624 and abs(qsc(bY(s, i, k), xYb(s, i)) - xYn(s, i, k)) <= 1 for s in range(2) for i in range(bn(s)) for k in range(bn(s)))
@table(2 * nPP * nPP)
def xYf(k: Nat) -> Nat:
    return xYn(k // nPP // nPP, k // nPP % nPP, k % nPP)
@table(2, nPP)
def xUm(s: Nat, i: Nat) -> Nat:
    return qp2(50, sqrt(sum(bU(s, i, k) ** 2 for k in range(nPP)) + 0.00000000000001) * 1.013 / 0.000001, 1)
@table(2, nPP)
def xUb(s: Nat, i: Nat) -> Real:
    return xUm(s, i) * 0.000001
@table(2, nPP, nPP)
def xUh(s: Nat, i: Nat, k: Nat) -> Nat:
    return qfl(50, qsc(bU(s, i, k), xUb(s, i)) + 0.37, 0, 562949953421312) if xUm(s, i) * 4096 + i <= xUm(s, k) * 4096 + k else 0
@table(2, nPP, nPP)
def xUn(s: Nat, i: Nat, k: Nat) -> Nat:
    return xUh(s, i, k) if xUm(s, i) * 4096 + i <= xUm(s, k) * 4096 + k else qsh(xUh(s, k, i), xUm(s, i) // xUm(s, k))
@table(2, nPP)
def xUs(s: Nat, i: Nat) -> Nat:
    return sum(xUn(s, i, k) for k in range(bn(s)))
assert all(0 < xUb(s, i) and xUn(s, i, k) <= 1125899906842624 and abs(qsc(bU(s, i, k), xUb(s, i)) - xUn(s, i, k)) <= 1 for s in range(2) for i in range(bn(s)) for k in range(bn(s)))
@table(2 * nPP * nPP)
def xUf(k: Nat) -> Nat:
    return xUn(k // nPP // nPP, k // nPP % nPP, k % nPP)
def dotxU(n: Nat, a: Nat, b: Nat) -> Nat:
    return sum(mulhi(xYf(a + k), xUf(b + k)) for k in range(n))
@table(2, nPP, nPP)
def bV(s: Nat, i: Nat, j: Nat) -> Real:
    return xYb(s, i) * xUb(s, j) * qdot(bn(s), dotxU(bn(s), (s * nPP + i) * nPP, (s * nPP + j) * nPP), xYs(s, i), xUs(s, j))
@table(2, nPP)
def xVb(s: Nat, i: Nat) -> Real:
    return sqrt(sum(bV(s, i, k) ** 2 for k in range(nPP)) + 0.00000000000001) * 1.013
@table(2, nPP, nPP)
def xVn(s: Nat, i: Nat, k: Nat) -> Nat:
    return qfl(50, qsc(bV(s, i, k), xVb(s, i)) + 0.37, 0, 562949953421312)
@table(2, nPP)
def xVs(s: Nat, i: Nat) -> Nat:
    return sum(xVn(s, i, k) for k in range(bn(s)))
assert all(0 < xVb(s, i) and xVn(s, i, k) <= 1125899906842624 and abs(qsc(bV(s, i, k), xVb(s, i)) - xVn(s, i, k)) <= 1 for s in range(2) for i in range(bn(s)) for k in range(bn(s)))
@table(2 * nPP * nPP)
def xVf(k: Nat) -> Nat:
    return xVn(k // nPP // nPP, k // nPP % nPP, k % nPP)
def dotxV(n: Nat, a: Nat, b: Nat) -> Nat:
    return sum(mulhi(xYf(a + k), xVf(b + k)) for k in range(n))
@table(2, nPP, nPP)
def bR(s: Nat, i: Nat, j: Nat) -> Real:
    return 0 if i < j else xYb(s, i) * xVb(s, j) * qdot(bn(s), dotxV(bn(s), (s * nPP + i) * nPP, (s * nPP + j) * nPP), xYs(s, i), xVs(s, j))
@table(2, nPP)
def bE(s: Nat, k: Nat) -> Real:
    return (sum(abs(bY(s, k, m)) * xUb(s, m) for m in range(bn(s))) + xVb(s, k)) / 150 + 150 * xYb(s, k)
@table(2)
def bES(s: Nat) -> Real:
    return sum(bE(s, k) for k in range(bn(s)))
@table(2, nPP, nPP)
def bUe(s: Nat, k: Nat, m: Nat) -> Real:
    return bUef(s, k, m)
assert all(psd(bn(s), lambda k, l: 2 * (bdg(k) * bY(s, l, k) - (sum(bUe(s, k, m) * bY(s, l, m) for m in range(bn(s))) if bP(k) < nO and bQ(k) < nO else 0)) + bX4f(s, k, l) - bR(s, max(k, l), min(k, l)) - (bn(s) / 70368744177664 * bE(s, k) * bES(s) if k == l else 0)) for s in range(2))
assert nQ <= nM and all(bn(s) <= nPP for s in range(2))
Ehar = sum(hq(A, i) * Kf(nd2(A, B), hs(A, i) ** 2 + hs(B, j) ** 2) * hq(B, j) for A in range(5) for i in range(3) for B in range(5) for j in range(3))
Eone = 28 * (TT * Alam + 5 * cz0) + csq + exC / kap + 2 * sum(Nfd(k, p) * Nfd(k, p) for k in range(nM) for p in range(nM))
Elow = Enuc - 14 * Kf(0, 0) - Ehar / 2 - 378 * delta - Eone

assert -325.603 <= show(Elow)
assert show(Eup) < -320.953
```

## Proof

Comments that start with `-->` or `/->` are Lean's own output: what is new in the first goal and its hypotheses before the next tactic, apart from very long entries. In them, … is a subterm that hasn't changed since that goal or hypothesis was last shown.

```lean
-- Left out here: 1221 repetitive declarations (Config, unit, unitOf, …, nuclearRepulsion_nucleiOf).
section
open MeasureTheory Real Finset QM QM.Fock
noncomputable section
namespace W

def g1 (Ψ : Fock) (f g : Space → ℝ) : ℝ := ∑ s ∈ range 2, inner ℝ (destroy s f Ψ) (destroy s g Ψ)
def g2 (Ψ : Fock) (f f' g g' : Space → ℝ) : ℝ :=
  ∑ s ∈ range 2, ∑ t ∈ range 2, inner ℝ (destroy t f' (destroy s f Ψ)) (destroy t g' (destroy s g Ψ))
def ov (f u : Space → ℝ) : ℝ := ∫ y, f y * u y
def amp (u : Config 2 → ℝ) (f g : Space → ℝ) : ℝ := ∫ y, f (y 0) * g (y 1) * u y

theorem g1_comm (Ψ f g) : g1 Ψ f g = g1 Ψ g f := sum_congr rfl fun _ _ => real_inner_comm _ _
theorem g2_comm (Ψ f f' g g') : g2 Ψ f f' g g' = g2 Ψ g g' f f' :=
  sum_congr rfl fun _ _ => sum_congr rfl fun _ _ => real_inner_comm _ _
theorem g2_swap (Ψ f f' g g') : g2 Ψ f f' g g' = g2 Ψ f' f g' g := by
  unfold g2; rw [sum_comm]
  refine sum_congr rfl fun s _ => sum_congr rfl fun t _ => ?_
  rw [destroy_destroy s t, destroy_destroy (f := g') s t, inner_neg_neg]

variable {N up : ℕ} {ψ : Config N → ℝ}

def Lift1 (ψ : Config N → ℝ) (q : (Space → ℝ) → ℝ) (Q : ℝ) : Prop :=
  ∃ R : Fin N → ℝ, (∀ i, (Slice.one i).Lifts ψ q (R i)) ∧ Q = ∑ i, R i

theorem Lift1.add {q r Q R} (h : Lift1 ψ q Q) (k : Lift1 ψ r R) : Lift1 ψ (fun u => q u + r u) (Q + R) := by
  obtain ⟨a, ha, rfl⟩ := h; obtain ⟨b, hb, rfl⟩ := k
  exact ⟨_, fun i => (ha i).add (hb i), sum_add_distrib.symm⟩
theorem Lift1.mul {q Q} (h : Lift1 ψ q Q) (c : ℝ) : Lift1 ψ (fun u => c * q u) (c * Q) := by
  obtain ⟨a, ha, rfl⟩ := h
  exact ⟨_, fun i => (ha i).const_mul c, mul_sum _ _ _⟩
theorem Lift1.sum (n : ℕ) {q : ℕ → _} {Q : ℕ → ℝ} (h : ∀ a, Lift1 ψ (q a) (Q a)) :
    Lift1 ψ (fun u => ∑ a ∈ range n, q a u) (∑ a ∈ range n, Q a) := by
  induction n with
  --> ⊢ Lift1 ψ (fun u => ∑ a ∈ range 0, q a u) (∑ a ∈ range 0, Q a)
  | zero => simpa using (h 0).mul 0
  --> ih : Lift1 ψ (fun u => ∑ a ∈ range n, q a u) (∑ a ∈ range n, Q a)
  --> ⊢ Lift1 ψ (fun u => ∑ a ∈ range (n + 1), q a u) (∑ a ∈ range (n + 1), Q a)
  | succ n ih => simpa only [sum_range_succ] using ih.add (h n)
theorem Lift1.le {q r Q R} (hψ : Test ψ) (h : Lift1 ψ q Q) (k : Lift1 ψ r R) (l : ∀ u, Test u → q u ≤ r u) :
    Q ≤ R := by
  obtain ⟨a, ha, rfl⟩ := h; obtain ⟨b, hb, rfl⟩ := k
  exact sum_le_sum fun i _ => (ha i).le (hb i) fun x => l _ (Slice.test _ hψ x)
theorem lift1_ov (hψ : Test ψ) (hP : Pauli up ψ) {f g} (hf : Trial f) (hg : Trial g) :
    Lift1 ψ (fun u => ov f u * ov g u) (g1 (embed up ψ) f g) := by
  refine ⟨_, fun i => Slice.lifts_overlaps _ hψ.rapid hf.weight hg.weight, ?_⟩
  --> ⊢ g1 (embed up ψ) f g = ∑ i, (Slice.one i).rdm ψ f g
  rw [sum_by_spin up]
  --> ⊢ g1 (embed up ψ) f g = ∑ s ∈ range 2, ∑ i with spin up i = s, (Slice.one i).rdm ψ f g
  simp [g1, inner_destroy₁ _ hP hψ.rapid hf.rapid hg.rapid, spinRdm₁]
theorem lift1_mean (hψ : Test ψ) {v : Space → ℝ} (hv : Weight v) :
    Lift1 ψ (fun u => ∫ y, v y * u y ^ 2) (∑ i, ∫ x, v (x i) * ψ x ^ 2) :=
  ⟨_, fun i => Slice.lifts_mean _ hψ.rapid hv, rfl⟩
theorem lift1_grad (hψ : Test ψ) : Lift1 ψ (fun u => ∫ y, gradSq u y) (∑ i, ∫ x, gradSqOf i ψ x) :=
  ⟨_, fun i => by simpa using lifts_gradSq hψ i (w := fun _ => 1) (by fun_prop), rfl⟩

def sw (y : Config 2) : Config 2 := y ∘ Equiv.swap 0 1
@[simp] theorem sw0 (y) : sw y 0 = y 1 := rfl
@[simp] theorem sw1 (y) : sw y 1 = y 0 := rfl
@[simp] theorem swsw (y) : sw (sw y) = y := by funext i; simp [sw]
theorem int_sw (F : Config 2 → ℝ) : ∫ y, F (sw y) = ∫ y, F y :=
  (volume_preserving_arrowCongr' (Equiv.swap (0 : Fin 2) 1) (MeasurableEquiv.refl Space) (.id _)).integral_comp' F
theorem trial_sw {u : Config 2 → ℝ} (hu : Trial u) : Trial fun y => u (sw y) := by
  exact hu.comp (Proper.perm _)
def part (s : ℝ) (u : Config 2 → ℝ) (y : Config 2) : ℝ := (u y + s * u (sw y)) / 2

theorem amp_sw (u f g) : amp (fun y => u (sw y)) f g = amp u g f := by
  unfold amp; rw [← int_sw]; /-> ⊢ ∫ (y : Config 2), f (sw y 0) * g (sw y 1) * (fun y => u (sw y)) (sw y) = ∫ (y : Config 2), g (y 0) * f (y 1) * u y -/ simp [mul_comm]

theorem amp_part {u f g} (s : ℝ) (hu : Trial u) (hf : Trial f) (hg : Trial g) :
    amp (part s u) f g = (amp u f g + s * amp u g f) / 2 := by
  rw [← amp_sw u f g]
  --> ⊢ amp (part s u) f g = (amp u f g + s * amp (fun y => u (sw y)) f g) / 2
  have h : Trial fun y : Config 2 => f (y 0) * g (y 1) := by fun_prop
  unfold amp
  --> ⊢ ∫ (y : Config 2), f (y 0) * g (y 1) * part s u y = ((∫ (y : Config 2), f (y 0) * g (y 1) * u y) + s * ∫ (y : Config 2), f (y 0) * g (y 1) * (fun y => u (sw y)) y) / 2
  rw [← integral_const_mul, ← integral_add (h.mul_tempered hu.tempered).integrable
    ((h.mul_tempered (trial_sw hu).tempered).integrable.const_mul _), ← integral_div]
  --> ⊢ … = ∫ (a : Config 2), (f (a 0) * g (a 1) * u a + s * (f (a 0) * g (a 1) * u (sw a))) / 2
  congr 1; ext y; unfold part; /-> y : Config 2  ⊢ f (y 0) * g (y 1) * ((u y + s * u (sw y)) / 2) = (f (y 0) * g (y 1) * u y + s * (f (y 0) * g (y 1) * u (sw y))) / 2 -/ ring

def Lift2 (ψ : Config N → ℝ) (q : (Config 2 → ℝ) → ℝ) (Q : ℝ) : Prop :=
  ∃ (r : (Config 2 → ℝ) → ℝ) (R : Fin N → Fin N → ℝ), (∀ u, Trial u → r u = q (part 1 u) + q (part (-1) u)) ∧
    (∀ i j (h : i ≠ j), (Slice.several ![i, j] (Slice.injective_pair h)).Lifts ψ r (R i j)) ∧
    Q = ∑ i, ∑ j ∈ Iio i, (R i j + R j i)

theorem Lift2.add {q r Q R} (h : Lift2 ψ q Q) (k : Lift2 ψ r R) : Lift2 ψ (fun u => q u + r u) (Q + R) := by
  obtain ⟨x, a, hx, ha, rfl⟩ := h; obtain ⟨y, b, hy, hb, rfl⟩ := k
  --> x : (Config 2 → ℝ) → ℝ;  a : Fin N → Fin N → ℝ
  --> hx : ∀ (u : Config 2 → ℝ), Trial u → x u = q (part 1 u) + q (part (-1) u)
  --> ha : ∀ (i j : Fin N) (h : i ≠ j), (Slice.several ![i, j] ⋯).Lifts ψ x (a i j);  y : (Config 2 → ℝ) → ℝ
  --> b : Fin N → Fin N → ℝ;  hy : ∀ (u : Config 2 → ℝ), Trial u → y u = r (part 1 u) + r (part (-1) u)
  --> hb : ∀ (i j : Fin N) (h : i ≠ j), (Slice.several ![i, j] ⋯).Lifts ψ y (b i j)
  --> ⊢ Lift2 ψ (fun u => q u + r u) (∑ i, ∑ j < i, (a i j + a j i) + ∑ i, ∑ j < i, (b i j + b j i))
  refine ⟨fun u => x u + y u, fun i j => a i j + b i j, fun u hu => ?_, fun i j h => (ha i j h).add (hb i j h), ?_⟩
  --> u : Config 2 → ℝ;  hu : Trial u
  --> ⊢ (fun u => x u + y u) u = (fun u => q u + r u) (part 1 u) + (fun u => q u + r u) (part (-1) u)
  · simp only [hx u hu, hy u hu]; /-> ⊢ q (part 1 u) + q (part (-1) u) + (r (part 1 u) + r (part (-1) u)) = q (part 1 u) + r (part 1 u) + (q (part (-1) u) + r (part (-1) u)) -/ ring
  --> ⊢ ∑ i, ∑ j < i, (a i j + a j i) + ∑ i, ∑ j < i, (b i j + b j i) = ∑ i, ∑ j < i, ((fun i j => a i j + b i j) i j + (fun i j => a i j + b i j) j i)
  · simp only [sum_add_distrib]; /-> ⊢ ∑ x, ∑ x_1 < x, a x x_1 + ∑ x, ∑ x_1 < x, a x_1 x + (∑ x, ∑ x_1 < x, b x x_1 + ∑ x, ∑ x_1 < x, b x_1 x) = ∑ x, ∑ x_1 < x, a x x_1 + ∑ x, ∑ x_1 < x, b x x_1 + (∑ x, ∑ x_1 < x, a x_1 x + ∑ x, ∑ x_1 < x, b x_1 x) -/ ring
theorem Lift2.mul {q Q} (h : Lift2 ψ q Q) (c : ℝ) : Lift2 ψ (fun u => c * q u) (c * Q) := by
  obtain ⟨x, a, hx, ha, rfl⟩ := h
  --> x : (Config 2 → ℝ) → ℝ;  a : Fin N → Fin N → ℝ
  --> hx : ∀ (u : Config 2 → ℝ), Trial u → x u = q (part 1 u) + q (part (-1) u)
  --> ha : ∀ (i j : Fin N) (h : i ≠ j), (Slice.several ![i, j] ⋯).Lifts ψ x (a i j)
  --> ⊢ Lift2 ψ (fun u => c * q u) (c * ∑ i, ∑ j < i, (a i j + a j i))
  refine ⟨fun u => c * x u, fun i j => c * a i j, fun u hu => ?_, fun i j h => (ha i j h).const_mul c, ?_⟩
  --> u : Config 2 → ℝ;  hu : Trial u
  --> ⊢ (fun u => c * x u) u = (fun u => c * q u) (part 1 u) + (fun u => c * q u) (part (-1) u)
  · simp only [hx u hu]; /-> ⊢ c * (q (part 1 u) + q (part (-1) u)) = c * q (part 1 u) + c * q (part (-1) u) -/ ring
  --> ⊢ c * ∑ i, ∑ j < i, (a i j + a j i) = ∑ i, ∑ j < i, ((fun i j => c * a i j) i j + (fun i j => c * a i j) j i)
  · simp only [mul_sum, mul_add]
theorem Lift2.sum (n : ℕ) {q : ℕ → _} {Q : ℕ → ℝ} (h : ∀ a, Lift2 ψ (q a) (Q a)) :
    Lift2 ψ (fun u => ∑ a ∈ range n, q a u) (∑ a ∈ range n, Q a) := …  -- left out, as it's much like another proof
theorem Lift2.le {q r Q R} (hψ : Test ψ) (h : Lift2 ψ q Q) (k : Lift2 ψ r R)
    (l : ∀ s : ℝ, s = 1 ∨ s = -1 → ∀ u, Trial u → (∀ f g, amp u g f = s * amp u f g) → q u ≤ r u) : Q ≤ R := by
  obtain ⟨x, a, hx, ha, rfl⟩ := h; obtain ⟨y, b, hy, hb, rfl⟩ := k
  --> x : (Config 2 → ℝ) → ℝ;  a : Fin N → Fin N → ℝ
  --> hx : ∀ (u : Config 2 → ℝ), Trial u → x u = q (part 1 u) + q (part (-1) u)
  --> ha : ∀ (i j : Fin N) (h : i ≠ j), (Slice.several ![i, j] ⋯).Lifts ψ x (a i j);  y : (Config 2 → ℝ) → ℝ
  --> b : Fin N → Fin N → ℝ;  hy : ∀ (u : Config 2 → ℝ), Trial u → y u = r (part 1 u) + r (part (-1) u)
  --> hb : ∀ (i j : Fin N) (h : i ≠ j), (Slice.several ![i, j] ⋯).Lifts ψ y (b i j)
  --> ⊢ ∑ i, ∑ j < i, (a i j + a j i) ≤ ∑ i, ∑ j < i, (b i j + b j i)
  have m (s : ℝ) (hs : s = 1 ∨ s = -1) (u) (hu : Trial u) : q (part s u) ≤ r (part s u) := by
    refine l s hs _ ((hu.add ((trial_sw hu).const_mul s)).div_const 2) fun f g => ?_
    --> f g : Space → ℝ  ⊢ amp (part s u) g f = s * amp (part s u) f g
    rw [← amp_sw]; unfold amp; rw [← integral_const_mul]; congr 1; ext y
    --> hy : ∀ (u : Config 2 → ℝ), Trial u → y✝ u = r (part 1 u) + r (part (-1) u)
    --> hb : ∀ (i j : Fin N) (h : i ≠ j), (Slice.several ![i, j] ⋯).Lifts ψ y✝ (b i j);  y : Config 2
    --> ⊢ f (y 0) * g (y 1) * (fun y => part s u (sw y)) y = s * (f (y 0) * g (y 1) * part s u y)
    simp only [part, swsw]; /-> ⊢ f (y 0) * g (y 1) * ((u (sw y) + s * u y) / 2) = s * (f (y 0) * g (y 1) * ((u y + s * u (sw y)) / 2)) -/ rcases hs with rfl | rfl <;> ring
  have (i j) (h : i ≠ j) : a i j ≤ b i j := (ha i j h).le (hb i j h) fun z => by
    --> i j : Fin N;  h : i ≠ j;  z : Config N
    --> ⊢ (x fun y => ψ ((Slice.several ![i, j] ⋯).put z y)) ≤ y fun y => ψ ((Slice.several ![i, j] ⋯).put z y)
    have hu := (Slice.test (Slice.several ![i, j] (Slice.injective_pair h)) hψ z).trial
    --> hu : Trial fun y => ψ ((Slice.several ![i, j] ⋯).put z y)
    rw [hx _ hu, hy _ hu]
    --> ⊢ q (part 1 …) + q (part (-1) …) ≤ r (part 1 fun y => ψ ((Slice.several ![i, j] ⋯).put z y)) + r (part (-1) fun y => ψ ((Slice.several ![i, j] ⋯).put z y))
    exact add_le_add (m 1 (.inl rfl) _ hu) (m (-1) (.inr rfl) _ hu)
  exact sum_le_sum fun i _ => sum_le_sum fun j hj =>
    add_le_add (this _ _ (mem_Iio.1 hj).ne') (this _ _ (mem_Iio.1 hj).ne)

theorem lift2_amp (hψ : Test ψ) (hP : Pauli up ψ) {f f' g g'} (hf : Trial f) (hf' : Trial f') (hg : Trial g)
    (hg' : Trial g') : Lift2 ψ (fun u => amp u f f' * amp u g g') (g2 (embed up ψ) f f' g g') := by
  have T {f g : Space → ℝ} (hf : Trial f) (hg : Trial g) : Weight fun y : Config 2 => f (y 0) * g (y 1) :=
    Trial.weight (by fun_prop)
  have E {f f' g g'} (hf : Trial f) (hf' : Trial f') (hg : Trial g) (hg' : Trial g') :
      ∃ R : Fin N → Fin N → ℝ, (∀ i j (h : i ≠ j), (Slice.several ![i, j] (Slice.injective_pair h)).Lifts ψ
        (fun u => amp u f f' * amp u g g') (R i j)) ∧
        g2 (embed up ψ) f f' g g' = ∑ i, ∑ j ∈ Iio i, (R i j + R j i) := by
    refine ⟨fun i j => rdm₂ ψ i j (fun y => f (y 0) * f' (y 1)) fun y => g (y 0) * g' (y 1), fun i j h => ?_, ?_⟩
    --> i j : Fin N;  h : i ≠ j
    --> ⊢ (Slice.several ![i, j] ⋯).Lifts ψ (fun u => amp u f f' * amp u g g') ((fun i j => rdm₂ ψ i j (fun y => f (y 0) * f' (y 1)) fun y => g (y 0) * g' (y 1)) i j)
    · have := Slice.lifts_overlaps (Slice.several ![i, j] (Slice.injective_pair h)) hψ.rapid (T hf hf') (T hg hg')
      --> this : (Slice.several ![i, j] ⋯).Lifts ψ (fun u => (∫ (y : Config (Nat.succ 0).succ), f (y 0) * f' (y 1) * u y) * ∫ (y : Config (Nat.succ 0).succ), g (y 0) * g' (y 1) * u y) ((Slice.several ![i, j] ⋯).rdm ψ (fun y => f (y 0) * f' (y 1)) fun y => g (y 0) * g' (y 1))
      rwa [Slice.pair_rdm] at this
    --> ⊢ g2 (embed up ψ) f f' g g' = ∑ i, ∑ j < i, ((fun i j => rdm₂ ψ i j (fun y => f (y 0) * f' (y 1)) fun y => g (y 0) * g' (y 1)) i j + (fun i j => rdm₂ ψ i j (fun y => f (y 0) * f' (y 1)) fun y => g (y 0) * g' (y 1)) j i)
    · rw [sum_pairs_by_spin up fun i j => rdm₂ ψ i j _ _]
      --> ⊢ g2 (embed up ψ) f f' g g' = ∑ s ∈ range 2, ∑ t ∈ range 2, ∑ i with spin up i = s, ∑ j with spin up j = t ∧ j ≠ i, …
      simp only [g2, inner_destroy₂ _ _ hP hψ.rapid hf.rapid hf'.rapid hg.rapid hg'.rapid, spinRdm₂]
  obtain ⟨a, ha, ea⟩ := E hf hf' hg hg'
  --> a : Fin N → Fin N → ℝ
  --> ha : ∀ (i j : Fin N) (h : i ≠ j), (Slice.several ![i, j] ⋯).Lifts ψ (fun u => amp u f f' * amp u g g') (a i j)
  --> ea : g2 (embed up ψ) f f' g g' = ∑ i, ∑ j < i, (a i j + a j i)
  obtain ⟨b, hb, eb⟩ := E hf' hf hg' hg
  --> b : Fin N → Fin N → ℝ
  --> hb : ∀ (i j : Fin N) (h : i ≠ j), (Slice.several ![i, j] ⋯).Lifts ψ (fun u => amp u f' f * amp u g' g) (b i j)
  --> eb : g2 (embed up ψ) f' f g' g = ∑ i, ∑ j < i, (b i j + b j i)
  refine ⟨_, fun i j => 1 / 2 * (a i j + b i j), fun u hu => ?_,
    fun i j h => ((ha i j h).add (hb i j h)).const_mul (1 / 2), ?_⟩
  --> u : Config 2 → ℝ;  hu : Trial u
  --> ⊢ 1 / 2 * (amp u f f' * amp u g g' + amp u f' f * amp u g' g) = (fun u => amp u f f' * amp u g g') (part 1 u) + (fun u => amp u f f' * amp u g g') (part (-1) u)
  · simp only [amp_part _ hu hf hf', amp_part _ hu hg hg']; /-> ⊢ … = (amp u f f' + 1 * amp u f' f) / 2 * ((amp u g g' + 1 * amp u g' g) / 2) + (amp u f f' + -1 * amp u f' f) / 2 * ((amp u g g' + -1 * amp u g' g) / 2) -/ ring
  --> ⊢ g2 (embed up ψ) f f' g g' = ∑ i, ∑ j < i, ((fun i j => 1 / 2 * (a i j + b i j)) i j + (fun i j => 1 / 2 * (a i j + b i j)) j i)
  · rw [g2_swap] at eb
    --> eb : g2 (embed up ψ) f f' g g' = ∑ i, ∑ j < i, (b i j + b j i)
    simp only [sum_add_distrib, ← mul_sum] at *; linarith

theorem lift2_mean (hψ : Test ψ) {w : ℝ → ℝ} (hw : Weight fun y : Config 2 => w ‖y 0 - y 1‖) :
    Lift2 ψ (fun u => ∫ y, w ‖y 0 - y 1‖ * u y ^ 2) (2 * ∑ i, ∑ j ∈ Iio i, ∫ x, w ‖x i - x j‖ * ψ x ^ 2) := by
  refine ⟨fun u => ∫ y, w ‖y 0 - y 1‖ * u y ^ 2, fun i j => ∫ x, w ‖x i - x j‖ * ψ x ^ 2, fun u hu => ?_,
    fun i j h => Slice.lifts_mean _ hψ.rapid hw, ?_⟩
  --> u : Config 2 → ℝ;  hu : Trial u
  --> ⊢ … u = (fun u => ∫ (y : Config 2), w ‖y 0 - y 1‖ * u y ^ 2) (part 1 u) + (fun u => ∫ (y : Config 2), w ‖y 0 - y 1‖ * u y ^ 2) (part (-1) u)
  · have I {u : Config 2 → ℝ} (hu : Trial u) : Integrable fun y => w ‖y 0 - y 1‖ * u y ^ 2 :=
      (hw.mul_rapid (by fun_prop)).integrable
    have hp (s : ℝ) : Trial (part s u) := (hu.add ((trial_sw hu).const_mul s)).div_const 2
    have e := int_sw fun y => w ‖y 0 - y 1‖ * u y ^ 2
    --> e : ∫ (y : Config 2), w ‖sw y 0 - sw y 1‖ * u (sw y) ^ 2 = ∫ (y : Config 2), w ‖y 0 - y 1‖ * u y ^ 2
    simp only [sw0, sw1, fun y : Config 2 => norm_sub_rev (y 1) (y 0)] at e
    --> e : ∫ (y : Config 2), w ‖y 0 - y 1‖ * u (sw y) ^ 2 = ∫ (y : Config 2), w ‖y 0 - y 1‖ * u y ^ 2
    have e2 := integral_add (I hu) (I (trial_sw hu))
    --> e2 : ∫ (a : Config 2), w ‖a 0 - a 1‖ * u a ^ 2 + w ‖a 0 - a 1‖ * u (sw a) ^ 2 = (∫ (a : Config 2), w ‖a 0 - a 1‖ * u a ^ 2) + ∫ (a : Config 2), w ‖a 0 - a 1‖ * u (sw a) ^ 2
    rw [e] at e2
    --> e2 : … = … + ∫ (y : Config 2), w ‖y 0 - y 1‖ * u y ^ 2
    beta_reduce
    --> ⊢ … = (∫ (y : Config 2), w ‖y 0 - y 1‖ * part 1 u y ^ 2) + ∫ (y : Config 2), w ‖y 0 - y 1‖ * part (-1) u y ^ 2
    rw [← integral_add (I (hp 1)) (I (hp (-1))), ← add_self_div_two (∫ y, w ‖y 0 - y 1‖ * u y ^ 2), ← e2, ← integral_div]
    --> ⊢ ∫ (a : Config 2), (w ‖a 0 - a 1‖ * u a ^ 2 + w ‖a 0 - a 1‖ * u (sw a) ^ 2) / 2 = ∫ (a : Config 2), w ‖a 0 - a 1‖ * part 1 u a ^ 2 + w ‖a 0 - a 1‖ * part (-1) u a ^ 2
    congr 1; ext y; unfold part; /-> y : Config 2  ⊢ (w ‖y 0 - y 1‖ * u y ^ 2 + w ‖y 0 - y 1‖ * u (sw y) ^ 2) / 2 = w ‖y 0 - y 1‖ * ((u y + 1 * u (sw y)) / 2) ^ 2 + w ‖y 0 - y 1‖ * ((u y + -1 * u (sw y)) / 2) ^ 2 -/ ring
  --> ⊢ 2 * … = ∑ i, ∑ j < i, ((fun i j => ∫ (x : Config N), w ‖x i - x j‖ * ψ x ^ 2) i j + (fun i j => ∫ (x : Config N), w ‖x i - x j‖ * ψ x ^ 2) j i)
  · simp only [mul_sum]
    --> ⊢ ∑ x, ∑ i < x, 2 * ∫ (x_1 : Config N), w ‖x_1 x - x_1 i‖ * ψ x_1 ^ 2 = ∑ x, ∑ x_1 < x, ((∫ (x_2 : Config N), w ‖x_2 x - x_2 x_1‖ * ψ x_2 ^ 2) + ∫ (x_2 : Config N), w ‖x_2 x_1 - x_2 x‖ * ψ x_2 ^ 2)
    refine sum_congr rfl fun i _ => sum_congr rfl fun j _ => ?_
    --> i : Fin N;  x✝¹ : i ∈ univ;  j : Fin N;  x✝ : j ∈ Iio i
    --> ⊢ 2 * ∫ (x : Config N), w ‖x i - x j‖ * ψ x ^ 2 = (∫ (x : Config N), w ‖x i - x j‖ * ψ x ^ 2) + ∫ (x : Config N), w ‖x j - x i‖ * ψ x ^ 2
    simp only [fun x : Config N => norm_sub_rev (x j) (x i)]; /-> ⊢ … = … + ∫ (x : Config N), w ‖x i - x j‖ * ψ x ^ 2 -/ ring

end W
end
end

-- Module Grn
section
open MeasureTheory Real Finset QM
open scoped FourierTransform
noncomputable section
namespace W

def pr (t : ℝ) (f g : Space → ℝ) : ℝ := ∫ x, ∫ y, f x * g y * Real.exp (-t * ‖x - y‖ ^ 2)

theorem gauss_le_one {t : ℝ} (ht : 0 ≤ t) (r : ℝ) : Real.exp (-t * r ^ 2) ≤ 1 :=
  Real.exp_le_one_iff.2 (by nlinarith [sq_nonneg r])

theorem pr_int {t : ℝ} (ht : 0 ≤ t) {f g : Space → ℝ} (hf : Integrable f) (hg : Integrable g) :
    Integrable (fun z : Space × Space => f z.1 * g z.2 * Real.exp (-t * ‖z.1 - z.2‖ ^ 2)) (volume.prod volume) :=
  (hf.mul_prod hg).mul_bdd (c := 1) (Continuous.aestronglyMeasurable (by fun_prop))
    (.of_forall fun z => by rw [Real.norm_eq_abs, Real.abs_exp]; /-> ⊢ rexp (-t * ‖z.1 - z.2‖ ^ 2) ≤ 1 -/ exact gauss_le_one ht _)

theorem pr_eq {t : ℝ} (ht : 0 ≤ t) {f g : Space → ℝ} (hf : Integrable f) (hg : Integrable g) :
    pr t f g = ∫ z : Space × Space, f z.1 * g z.2 * Real.exp (-t * ‖z.1 - z.2‖ ^ 2) ∂(volume.prod volume) :=
  (integral_prod _ (pr_int ht hf hg)).symm

theorem pr_comm {t : ℝ} (ht : 0 ≤ t) {f g : Space → ℝ} (hf : Integrable f) (hg : Integrable g) :
    pr t f g = pr t g f := by
  unfold pr
  --> ⊢ ∫ (x : Space) (y : Space), f x * g y * rexp (-t * ‖x - y‖ ^ 2) = ∫ (x : Space) (y : Space), g x * f y * rexp (-t * ‖x - y‖ ^ 2)
  rw [integral_integral_swap (pr_int ht hf hg)]
  --> ⊢ ∫ (y : Space) (x : Space), f x * g y * rexp (-t * ‖x - y‖ ^ 2) = …
  congr 1; ext x; congr 1; ext y; rw [norm_sub_rev]; /-> x y : Space  ⊢ f y * g x * rexp (-t * ‖x - y‖ ^ 2) = g x * f y * rexp (-t * ‖x - y‖ ^ 2) -/ ring

def sch {f : Space → ℝ} (hf : Test f) : SchwartzMap Space ℂ :=
  HasCompactSupport.toSchwartzMap (f := fun x => (f x : ℂ)) (hf.compact.comp_left (g := Complex.ofReal) rfl)
    (Complex.ofRealCLM.contDiff.comp hf.smooth)

theorem sch_apply {f : Space → ℝ} (hf : Test f) (x) : sch hf x = f x := rfl

def HI (F : Space → ℝ) (c : ℝ) : Prop := Integrable F ∧ ∫ p, F p = c

theorem HI.add {F G c d} (h : HI F c) (k : HI G d) : HI (fun p => F p + G p) (c + d) :=
  ⟨h.1.add k.1, by rw [integral_add h.1 k.1, h.2, k.2]⟩
theorem HI.mul {F c} (h : HI F c) (a : ℝ) : HI (fun p => a * F p) (a * c) :=
  ⟨h.1.const_mul a, by rw [integral_const_mul, h.2]⟩
theorem HI.sum {ι : Type} (s : Finset ι) {F : ι → Space → ℝ} {c : ι → ℝ} (h : ∀ i ∈ s, HI (F i) (c i)) :
    HI (fun p => ∑ i ∈ s, F i p) (∑ i ∈ s, c i) := …  -- left out, as it's much like another proof

theorem hi_sq {f : Space → ℝ} (hf : Test f) : HI (fun p => ‖𝓕 (sch hf) p‖ ^ 2) (∫ x, f x ^ 2) := by
  refine ⟨((𝓕 (sch hf)).memLp 2 volume).norm.integrable_sq, ?_⟩
  --> ⊢ ∫ (p : Space), (fun p => ‖(𝓕 (sch hf)) p‖ ^ 2) p = ∫ (x : Space), f x ^ 2
  rw [SchwartzMap.integral_norm_sq_fourier]
  --> ⊢ ∫ (x : Space), ‖(sch hf) x‖ ^ 2 = ∫ (x : Space), f x ^ 2
  simp [sch_apply]

theorem hi_pd {f : Space → ℝ} (hf : Test f) (k : Fin 3) :
    HI (fun p => (2 * π * p k) ^ 2 * ‖𝓕 (sch hf) p‖ ^ 2) (∫ x, pd (unit k) f x ^ 2) := by
  have hd : Test (pd (unit k) f) := by fun_prop
  have e : sch hd = LineDeriv.lineDerivOp (unit k) (sch hf) := by
    ext x
    --> x : Space  ⊢ (sch hd) x = (LineDeriv.lineDerivOp (unit k) (sch hf)) x
    rw [SchwartzMap.lineDerivOp_apply_eq_fderiv, sch_apply]
    --> ⊢ ↑(pd (unit k) f x) = (fderiv ℝ (⇑(sch hf)) x) (unit k)
    have : HasFDerivAt (sch hf) _ x := Complex.ofRealCLM.hasFDerivAt.comp x (hf.differentiable x).hasFDerivAt
    --> this : HasFDerivAt (⇑(sch hf)) (Complex.ofRealCLM ∘SL fderiv ℝ f x) x
    rw [this.fderiv]; /-> ⊢ ↑(pd (unit k) f x) = (Complex.ofRealCLM ∘SL fderiv ℝ f x) (unit k) -/ rfl
  have h := hi_sq hd
  --> h : HI (fun p => ‖(𝓕 (sch hd)) p‖ ^ 2) (∫ (x : Space), pd (unit k) f x ^ 2)
  have ht : (fun x : Space => inner ℝ x (unit k)).HasTemperateGrowth := by fun_prop
  convert h using 2 with p
  --> p : Space  ⊢ (2 * π * p.ofLp k) ^ 2 * ‖(𝓕 (sch hf)) p‖ ^ 2 = ‖(𝓕 (sch hd)) p‖ ^ 2
  rw [e, SchwartzMap.fourier_lineDerivOp_eq, smul_apply, SchwartzMap.smulLeftCLM_apply_apply ht]
  --> ⊢ … = ‖(2 * ↑π * Complex.I) • inner ℝ p (unit k) • (𝓕 (sch hf)) p‖ ^ 2
  simp [unit, EuclideanSpace.inner_single_right, mul_pow]
  --> ⊢ 2 ^ 2 * π ^ 2 * p.ofLp k ^ 2 * ‖(𝓕 (sch hf)) p‖ ^ 2 = 2 ^ 2 * π ^ 2 * (p.ofLp k ^ 2 * ‖(𝓕 (sch hf)) p‖ ^ 2)
  ring

theorem hi_pr {f : Space → ℝ} (hf : Test f) {t : ℝ} (ht : 0 < t) :
    HI (fun p => √(π / t) ^ 3 * Real.exp (-(π ^ 2 / t) * ‖p‖ ^ 2) * ‖𝓕 (sch hf) p‖ ^ 2) (pr t f f) := by
  have hb : 0 < π ^ 2 / t := by positivity
  set g : Space → ℝ := fun p => √(π / t) ^ 3 * Real.exp (-(π ^ 2 / t) * ‖p‖ ^ 2) with hg
  have gi : Integrable g := by
    have : Trial fun p : Space => Real.exp (-(π ^ 2 / t) * ‖p - 0‖ ^ 2) := by fun_prop (disch := positivity)
    simp only [sub_zero] at this
    --> this : Trial fun p => rexp (-(π ^ 2 / t) * ‖p‖ ^ 2)
    exact this.integrable.const_mul _
  refine ⟨(hi_sq hf).1.bdd_mul (c := √(π / t) ^ 3) gi.1 (.of_forall fun p => ?_), ?_⟩
  --> p : Space  ⊢ ‖√(π / t) ^ 3 * rexp (-(π ^ 2 / t) * ‖p‖ ^ 2)‖ ≤ √(π / t) ^ 3
  · rw [Real.norm_of_nonneg (by positivity)]
    --> ⊢ √(π / t) ^ 3 * rexp (-(π ^ 2 / t) * ‖p‖ ^ 2) ≤ √(π / t) ^ 3
    exact mul_le_of_le_one_right (by positivity) (gauss_le_one hb.le _)
  --> ⊢ ∫ (p : Space), (fun p => √(π / t) ^ 3 * rexp (-(π ^ 2 / t) * ‖p‖ ^ 2) * ‖(𝓕 (sch hf)) p‖ ^ 2) p = pr t f f
  have key (d : Space) : ∫ p, (g p : ℂ) * Complex.exp ((-2 * π * inner ℝ d p : ℝ) * Complex.I) =
      (Real.exp (-t * ‖d‖ ^ 2) : ℝ) := by
    have h := GaussianFourier.integral_cexp_neg_mul_sq_norm_add (b := ((π ^ 2 / t : ℝ) : ℂ))
      (by rwa [Complex.ofReal_re]) (-2 * π * Complex.I) d
    --> h : ∫ (v : Space), Complex.exp (-↑(π ^ 2 / t) * ↑‖v‖ ^ 2 + -2 * ↑π * Complex.I * ↑(inner ℝ d v)) = (↑π / ↑(π ^ 2 / t)) ^ (↑(Module.finrank ℝ Space) / 2) * Complex.exp ((-2 * ↑π * Complex.I) ^ 2 * ↑‖d‖ ^ 2 / (4 * ↑(π ^ 2 / t)))
    have h1 : ((π : ℂ) / ((π ^ 2 / t : ℝ) : ℂ)) ^ ((Module.finrank ℝ Space : ℂ) / 2) = ((√(π / t) ^ 3)⁻¹ : ℝ) := by
      have : (√(π / t) ^ 3)⁻¹ = (π / (π ^ 2 / t)) ^ ((3 : ℝ) / 2) := by
        rw [← inv_pow, ← Real.sqrt_inv, Real.sqrt_eq_rpow, ← Real.rpow_natCast, ← Real.rpow_mul (by positivity)]
        --> ⊢ (π / t)⁻¹ ^ (1 / 2 * ↑3) = (π / (π ^ 2 / t)) ^ (3 / 2)
        congr 1
        --> ⊢ (π / t)⁻¹ = π / (π ^ 2 / t)
        · field_simp
        --> ⊢ 1 / 2 * ↑3 = 3 / 2
        · norm_num
      rw [this, Complex.ofReal_cpow (by positivity)]; /-> ⊢ (↑π / ↑(π ^ 2 / t)) ^ (↑(Module.finrank ℝ Space) / 2) = ↑(π / (π ^ 2 / t)) ^ ↑(3 / 2) -/ simp
    have h2 : (-2 * π * Complex.I) ^ 2 * (‖d‖ : ℂ) ^ 2 / (4 * ((π ^ 2 / t : ℝ) : ℂ)) = (-t * ‖d‖ ^ 2 : ℝ) := by
      have : (π : ℂ) ≠ 0 := by simp
      have : (t : ℂ) ≠ 0 := by simp [ht.ne']
      rw [mul_pow, Complex.I_sq]; push_cast; field_simp; /-> ⊢ -(2 ^ 2 * ↑‖d‖ ^ 2) = -(↑‖d‖ ^ 2 * 4) -/ ring
    rw [h1, h2] at h
    --> h : … = ↑(√(π / t) ^ 3)⁻¹ * Complex.exp ↑(-t * ‖d‖ ^ 2)
    have h3 := congrArg (fun z => ((√(π / t) ^ 3 : ℝ) : ℂ) * z) h
    --> h3 : ↑(√(π / t) ^ 3) * ∫ (v : Space), Complex.exp (-↑(π ^ 2 / t) * ↑‖v‖ ^ 2 + -2 * ↑π * Complex.I * ↑(inner ℝ d v)) = ↑(√(π / t) ^ 3) * (↑(√(π / t) ^ 3)⁻¹ * Complex.exp ↑(-t * ‖d‖ ^ 2))
    beta_reduce at h3
    rw [← mul_assoc, ← Complex.ofReal_mul, mul_inv_cancel₀ (by positivity), ← integral_const_mul,
      Complex.ofReal_one, one_mul] at h3
    --> h3 : ∫ (a : Space), ↑(√(π / t) ^ 3) * Complex.exp (-↑(π ^ 2 / t) * ↑‖a‖ ^ 2 + -2 * ↑π * Complex.I * ↑(inner ℝ d a)) = Complex.exp ↑(-t * ‖d‖ ^ 2)
    rw [Complex.ofReal_exp, ← h3]
    --> ⊢ … = ∫ (a : Space), ↑(√(π / t) ^ 3) * Complex.exp (-↑(π ^ 2 / t) * ↑‖a‖ ^ 2 + -2 * ↑π * Complex.I * ↑(inner ℝ d a))
    congr 1; ext p
    --> p : Space
    --> ⊢ … = ↑(√(π / t) ^ 3) * Complex.exp (-↑(π ^ 2 / t) * ↑‖p‖ ^ 2 + -2 * ↑π * Complex.I * ↑(inner ℝ d p))
    simp only [hg]; push_cast
    --> ⊢ ↑√(π / t) ^ 3 * Complex.exp (-(↑π ^ 2 / ↑t) * ↑‖p‖ ^ 2) * Complex.exp (-2 * ↑π * ↑(inner ℝ d p) * Complex.I) = ↑√(π / t) ^ 3 * Complex.exp (-(↑π ^ 2 / ↑t) * ↑‖p‖ ^ 2 + …)
    rw [mul_assoc, ← Complex.exp_add]; congr 2; /-> ⊢ -(↑π ^ 2 / ↑t) * ↑‖p‖ ^ 2 + -2 * ↑π * ↑(inner ℝ d p) * Complex.I = -(↑π ^ 2 / ↑t) * ↑‖p‖ ^ 2 + … -/ ring
  let F : Space → Space × Space → ℂ := fun p z =>
    ((g p * (f z.1 * f z.2) : ℝ) : ℂ) * Complex.exp ((-2 * π * inner ℝ (z.1 - z.2) p : ℝ) * Complex.I)
  have hF : Integrable (Function.uncurry F) (volume.prod (volume.prod volume)) :=
    (gi.mul_prod (hf.integrable.mul_prod hf.integrable)).ofReal.mul_bdd (c := 1)
      (Continuous.aestronglyMeasurable (by fun_prop)) (.of_forall fun z => (Complex.norm_exp_ofReal_mul_I _).le)
  apply Complex.ofReal_injective
  --> ⊢ ↑(∫ (p : Space), …) = ↑(pr t f f)
  rw [pr_eq ht.le hf.integrable hf.integrable, ← integral_complex_ofReal, ← integral_complex_ofReal]
  --> ⊢ ∫ (x : Space), ↑(√(π / t) ^ 3 * rexp (-(π ^ 2 / t) * ‖x‖ ^ 2) * ‖(𝓕 (sch hf)) x‖ ^ 2) = ∫ (x : Space × Space), ↑(f x.1 * f x.2 * rexp (-t * ‖x.1 - x.2‖ ^ 2)) ∂volume.prod volume
  refine Eq.trans ?_ ((integral_integral_swap hF).trans ?_)
  --> ⊢ … = ∫ (x : Space), ∫ (y : Space × Space), F x y ∂volume.prod volume
  · congr 1; ext p
    --> p : Space
    --> ⊢ ↑(√(π / t) ^ 3 * rexp (-(π ^ 2 / t) * ‖p‖ ^ 2) * ‖(𝓕 (sch hf)) p‖ ^ 2) = ∫ (y : Space × Space), F p y ∂volume.prod volume
    rw [Complex.ofReal_mul, Complex.ofReal_pow, ← Complex.mul_conj', SchwartzMap.fourier_coe, Real.fourier_eq',
      ← integral_conj, ← integral_prod_mul, ← integral_const_mul]
    --> ⊢ ∫ (a : Space × Space), ↑(√(π / t) ^ 3 * rexp (-(π ^ 2 / t) * ‖p‖ ^ 2)) * (Complex.exp (↑(-2 * π * inner ℝ a.1 p) * Complex.I) • (sch hf) a.1 * (starRingEnd ℂ) (Complex.exp (↑(-2 * π * inner ℝ a.2 p) * Complex.I) • (sch hf) a.2)) ∂volume.prod volume = …
    congr 1; ext z
    --> z : Space × Space
    --> ⊢ … * (Complex.exp (↑(-2 * π * inner ℝ z.1 p) * Complex.I) • (sch hf) z.1 * (starRingEnd ℂ) (Complex.exp (↑(-2 * π * inner ℝ z.2 p) * Complex.I) • (sch hf) z.2)) = F p z
    simp only [F, sch_apply, smul_eq_mul, map_mul, ← Complex.exp_conj, Complex.conj_ofReal, Complex.conj_I]
    --> ⊢ … * (… * ↑(f z.1) * (Complex.exp (↑(-2 * π * inner ℝ z.2 p) * -Complex.I) * ↑(f z.2))) = ↑(g p * (f z.1 * f z.2)) * Complex.exp (↑(-2 * π * inner ℝ (z.1 - z.2) p) * Complex.I)
    rw [show ((-2 * π * inner ℝ (z.1 - z.2) p : ℝ) : ℂ) * Complex.I = ((-2 * π * inner ℝ z.1 p : ℝ) : ℂ) * Complex.I +
      ((-2 * π * inner ℝ z.2 p : ℝ) : ℂ) * -Complex.I by rw [inner_sub_left]; push_cast; ring, Complex.exp_add]
    --> ⊢ … = ↑(g p * (f z.1 * f z.2)) * (Complex.exp (↑(-2 * π * inner ℝ z.1 p) * Complex.I) * Complex.exp (↑(-2 * π * inner ℝ z.2 p) * -Complex.I))
    simp only [hg]; push_cast; /-> ⊢ ↑√(π / t) ^ 3 * Complex.exp (-(↑π ^ 2 / ↑t) * ↑‖p‖ ^ 2) * (Complex.exp (-2 * ↑π * ↑(inner ℝ z.1 p) * Complex.I) * ↑(f z.1) * (Complex.exp (-2 * ↑π * ↑(inner ℝ z.2 p) * -Complex.I) * ↑(f z.2))) = ↑√(π / t) ^ 3 * Complex.exp (-(↑π ^ 2 / ↑t) * ↑‖p‖ ^ 2) * (↑(f z.1) * ↑(f z.2)) * (Complex.exp (-2 * ↑π * ↑(inner ℝ z.1 p) * Complex.I) * Complex.exp (-2 * ↑π * ↑(inner ℝ z.2 p) * -Complex.I)) -/ ring
  --> ⊢ ∫ (y : Space × Space), ∫ (x : Space), F x y ∂volume.prod volume = …
  · congr 1; ext z
    --> z : Space × Space  ⊢ ∫ (x : Space), F x z = ↑(f z.1 * f z.2 * rexp (-t * ‖z.1 - z.2‖ ^ 2))
    rw [Complex.ofReal_mul _ (Real.exp _), ← key, ← integral_const_mul]
    --> ⊢ ∫ (x : Space), F x z = ∫ (a : Space), ↑(f z.1 * f z.2) * (↑(g a) * Complex.exp (↑(-2 * π * inner ℝ (z.1 - z.2) a) * Complex.I))
    congr 1; ext p
    --> p : Space
    --> ⊢ F p z = ↑(f z.1 * f z.2) * (↑(g p) * Complex.exp (↑(-2 * π * inner ℝ (z.1 - z.2) p) * Complex.I))
    simp only [F]; push_cast; /-> ⊢ ↑(g p) * (↑(f z.1) * ↑(f z.2)) * Complex.exp (-2 * ↑π * ↑(inner ℝ (z.1 - z.2) p) * Complex.I) = ↑(f z.1) * ↑(f z.2) * (↑(g p) * Complex.exp (-2 * ↑π * ↑(inner ℝ (z.1 - z.2) p) * Complex.I)) -/ ring

theorem int_gradSq {u : Space → ℝ} (hu : Trial u) : ∫ x, gradSq u x = ∑ k, ∫ x, pd (unit k) u x ^ 2 := by
  unfold gradSq
  --> ⊢ ∫ (x : Space), ∑ k, pd (unit k) u x ^ 2 = ∑ k, ∫ (x : Space), pd (unit k) u x ^ 2
  rw [integral_finsetSum]; intro k _; /-> k : Fin 3;  a✝ : k ∈ univ  ⊢ Integrable (fun x => pd (unit k) u x ^ 2) volume -/ fun_prop

def SS (L : ℝ) (f g : Space → ℝ) : ℝ := form₁ (fun _ => L) f g

variable {n : ℕ} {c t : ℕ → ℝ} {d L : ℝ}

theorem green_test (hL : 0 < L) (ht : ∀ j < n, 0 < t j)
    (h : ∀ P ≥ 0, 1 / (P / 2 + L) ≤ d + ∑ j ∈ range n, c j * (√(π / t j) ^ 3 * Real.exp (-(P / (4 * t j)))))
    {f u : Space → ℝ} (hf : Test f) (hu : Test u) :
    2 * ∫ x, f x * u x ≤ SS L u u + (∑ j ∈ range n, c j * pr (t j) f f + d * ∫ x, f x * f x) := by
  have hs : Test fun x => f x + u x := by fun_prop
  have h1 := hi_sq hs
  --> h1 : HI (fun p => ‖(𝓕 (sch hs)) p‖ ^ 2) (∫ (x : Space), (f x + u x) ^ 2)
  have h2 := ((((HI.sum univ fun k _ => hi_pd hu k).mul (1 / 2)).add ((hi_sq hu).mul (L + 1))).add
    (HI.sum (range n) fun j hj => (hi_pr hf (ht j (mem_range.1 hj))).mul (c j))).add ((hi_sq hf).mul (d + 1))
  --> h2 : HI (fun p => 1 / 2 * ∑ i, (2 * π * p.ofLp i) ^ 2 * ‖(𝓕 (sch hu)) p‖ ^ 2 + (L + 1) * ‖(𝓕 (sch hu)) p‖ ^ 2 + ∑ i ∈ range n, c i * (√(π / t i) ^ 3 * rexp (-(π ^ 2 / t i) * ‖p‖ ^ 2) * ‖(𝓕 (sch hf)) p‖ ^ 2) + (d + 1) * ‖(𝓕 (sch hf)) p‖ ^ 2) (((1 / 2 * ∑ i, ∫ (x : Space), pd (unit i) u x ^ 2) + (L + 1) * ∫ (x : Space), u x ^ 2) + ∑ i ∈ range n, c i * pr (t i) f f + (d + 1) * ∫ (x : Space), f x ^ 2)
  have := integral_mono h1.1 h2.1 fun p => by
    --> p : Space
    --> ⊢ ‖(𝓕 (sch hs)) p‖ ^ 2 ≤ 1 / 2 * ∑ i, (2 * π * p.ofLp i) ^ 2 * ‖(𝓕 (sch hu)) p‖ ^ 2 + (L + 1) * ‖(𝓕 (sch hu)) p‖ ^ 2 + ∑ i ∈ range n, c i * (√(π / t i) ^ 3 * rexp (-(π ^ 2 / t i) * ‖p‖ ^ 2) * ‖(𝓕 (sch hf)) p‖ ^ 2) + (d + 1) * ‖(𝓕 (sch hf)) p‖ ^ 2
    have e : sch hs = sch hf + sch hu := by ext x; /-> x : Space  ⊢ (sch hs) x = (sch hf + sch hu) x -/ simp [sch_apply]
    simp only [e, FourierTransform.fourier_add, add_apply]
    --> ⊢ ‖(𝓕 (sch hf)) p + (𝓕 (sch hu)) p‖ ^ 2 ≤ 1 / 2 * ∑ x, (2 * π * p.ofLp x) ^ 2 * ‖(𝓕 (sch hu)) p‖ ^ 2 + (L + 1) * ‖(𝓕 (sch hu)) p‖ ^ 2 + … + (d + 1) * ‖(𝓕 (sch hf)) p‖ ^ 2
    have h3 := pow_le_pow_left₀ (norm_nonneg _) (norm_add_le (𝓕 (sch hf) p) (𝓕 (sch hu) p)) 2
    --> h3 : ‖(𝓕 (sch hf)) p + (𝓕 (sch hu)) p‖ ^ 2 ≤ (‖(𝓕 (sch hf)) p‖ + ‖(𝓕 (sch hu)) p‖) ^ 2
    generalize ‖𝓕 (sch hf) p‖ = a at *
    --> a : ℝ;  h3 : ‖(𝓕 (sch hf)) p + (𝓕 (sch hu)) p‖ ^ 2 ≤ (a + ‖(𝓕 (sch hu)) p‖) ^ 2
    --> ⊢ … ≤ … + ∑ i ∈ range n, c i * (… * a ^ 2) + (d + 1) * a ^ 2
    generalize ‖𝓕 (sch hu) p‖ = b at *
    --> b : ℝ;  h3 : ‖(𝓕 (sch hf)) p + (𝓕 (sch hu)) p‖ ^ 2 ≤ (a + b) ^ 2
    --> ⊢ … ≤ 1 / 2 * ∑ x, (2 * π * p.ofLp x) ^ 2 * b ^ 2 + (L + 1) * b ^ 2 + … + (d + 1) * a ^ 2
    have h4 := mul_le_mul_of_nonneg_right (h (4 * π ^ 2 * ‖p‖ ^ 2) (by positivity)) (sq_nonneg a)
    --> h4 : 1 / (4 * π ^ 2 * ‖p‖ ^ 2 / 2 + L) * a ^ 2 ≤ (d + ∑ j ∈ range n, c j * (√(π / t j) ^ 3 * rexp (-(4 * π ^ 2 * ‖p‖ ^ 2 / (4 * t j))))) * a ^ 2
    have h5 : ∀ j, -(4 * π ^ 2 * ‖p‖ ^ 2 / (4 * t j)) = -(π ^ 2 / t j) * ‖p‖ ^ 2 := fun j => by ring
    simp only [h5, add_mul, sum_mul, mul_assoc (c _)] at h4
    --> h4 : … ≤ d * a ^ 2 + ∑ x ∈ range n, c x * (√(π / t x) ^ 3 * rexp (-(π ^ 2 / t x) * ‖p‖ ^ 2) * a ^ 2)
    have h6 : ∑ k, (2 * π * p k) ^ 2 * b ^ 2 = 4 * π ^ 2 * ‖p‖ ^ 2 * b ^ 2 := by
      simp [EuclideanSpace.norm_sq_eq, Fin.sum_univ_three]; /-> ⊢ (2 * π * p.ofLp 0) ^ 2 * b ^ 2 + (2 * π * p.ofLp 1) ^ 2 * b ^ 2 + (2 * π * p.ofLp 2) ^ 2 * b ^ 2 = 4 * π ^ 2 * (p.ofLp 0 ^ 2 + p.ofLp 1 ^ 2 + p.ofLp 2 ^ 2) * b ^ 2 -/ ring
    have h7 (s : ℝ) (hs : 0 < s) : 2 * a * b ≤ s * b ^ 2 + 1 / s * a ^ 2 := by
      have : s * b ^ 2 + 1 / s * a ^ 2 - 2 * a * b = (s * b - a) ^ 2 / s := by field_simp; /-> ⊢ s ^ 2 * b ^ 2 + a ^ 2 - s * b * a * 2 = (s * b - a) ^ 2 -/ ring
      have h : 0 ≤ (s * b - a) ^ 2 / s := by positivity
      linarith
    have h8 := h7 (4 * π ^ 2 * ‖p‖ ^ 2 / 2 + L) (by positivity)
    --> h8 : 2 * a * b ≤ (4 * π ^ 2 * ‖p‖ ^ 2 / 2 + L) * b ^ 2 + 1 / (4 * π ^ 2 * ‖p‖ ^ 2 / 2 + L) * a ^ 2
    rw [h6]; /-> ⊢ … ≤ 1 / 2 * (4 * π ^ 2 * ‖p‖ ^ 2 * b ^ 2) + (L + 1) * b ^ 2 + … + (d + 1) * a ^ 2 -/ linarith
  --> this : ∫ (x : Space), ‖(𝓕 (sch hs)) x‖ ^ 2 ≤ ∫ (x : Space), 1 / 2 * ∑ i, (2 * π * x.ofLp i) ^ 2 * ‖(𝓕 (sch hu)) x‖ ^ 2 + (L + 1) * ‖(𝓕 (sch hu)) x‖ ^ 2 + ∑ i ∈ range n, c i * (√(π / t i) ^ 3 * rexp (-(π ^ 2 / t i) * ‖x‖ ^ 2) * ‖(𝓕 (sch hf)) x‖ ^ 2) + (d + 1) * ‖(𝓕 (sch hf)) x‖ ^ 2
  rw [h1.2, h2.2] at this
  --> this : ∫ (x : Space), (f x + u x) ^ 2 ≤ ((1 / 2 * ∑ i, ∫ (x : Space), pd (unit i) u x ^ 2) + (L + 1) * ∫ (x : Space), u x ^ 2) + ∑ i ∈ range n, c i * pr (t i) f f + (d + 1) * ∫ (x : Space), f x ^ 2
  simp (disch := fun_prop) only [add_sq, integral_add, mul_assoc, integral_const_mul] at this
  --> this : ((∫ (a : Space), f a ^ 2) + 2 * ∫ (a : Space), f a * u a) + ∫ (a : Space), u a ^ 2 ≤ …
  rw [SS, form₁_self (by fun_prop) hu.trial, int_gradSq hu.trial, integral_const_mul]
  --> ⊢ 2 * ∫ (x : Space), f x * u x ≤ ((∑ k, ∫ (x : Space), pd (unit k) u x ^ 2) / 2 + L * ∫ (a : Space), u a ^ 2) + …
  simp only [← sq]; /-> ⊢ 2 * ∫ (x : Space), f x * u x ≤ … + (∑ j ∈ range n, c j * pr (t j) f f + d * ∫ (x : Space), f x ^ 2) -/ linarith

theorem green (hL : 0 < L) (ht : ∀ j < n, 0 < t j)
    (h : ∀ P ≥ 0, 1 / (P / 2 + L) ≤ d + ∑ j ∈ range n, c j * (√(π / t j) ^ 3 * Real.exp (-(P / (4 * t j)))))
    {f u : Space → ℝ} (hf : Trial f) (hu : Trial u) :
    2 * ∫ x, f x * u x ≤ SS L u u + (∑ j ∈ range n, c j * pr (t j) f f + d * ∫ x, f x * f x) := by
  obtain ⟨F, hF⟩ := hf.exists_approximates
  --> F : ℕ → Space → ℝ;  hF : Approximates F f
  obtain ⟨U, hU⟩ := hu.exists_approximates
  --> U : ℕ → Space → ℝ;  hU : Approximates U u
  refine le_of_tendsto_of_tendsto' ((hF.value.mul hU.value).integral.const_mul 2)
    ((hU.tendsto_form₁ hU (by fun_prop)).add ((tendsto_finsetSum _ fun j hj => Filter.Tendsto.const_mul _ ?_).add
      ((hF.value.mul hF.value).integral.const_mul d))) fun m => green_test hL ht h (hF.test m) (hU.test m)
  --> j : ℕ;  hj : j ∈ range n
  --> ⊢ Filter.Tendsto (fun m => pr (t j) (F m) (F m)) Filter.atTop (nhds (pr (t j) f f))
  have t0 := (ht j (mem_range.1 hj)).le
  --> t0 : 0 ≤ t j
  simp only [pr_eq t0 (hF.test _).integrable (hF.test _).integrable, pr_eq t0 hf.integrable hf.integrable]
  --> ⊢ Filter.Tendsto (fun m => ∫ (z : Space × Space), F m z.1 * F m z.2 * rexp (-t j * ‖z.1 - z.2‖ ^ 2) ∂volume.prod volume) Filter.atTop (nhds (∫ (z : Space × Space), f z.1 * f z.2 * rexp (-t j * ‖z.1 - z.2‖ ^ 2) ∂volume.prod volume))
  obtain ⟨C, hC⟩ := hF.value.decay 4
  --> C : ℝ;  hC : ∀ (n : ℕ) (x : Space), (1 + ‖x‖) ^ 4 * |F n x| ≤ C
  have hb : Integrable fun x : Space => C * (1 + ‖x‖) ^ (-(4 : ℝ)) :=
    (integrable_one_add_norm (by simp; norm_num)).const_mul C
  have hle (m x) : |F m x| ≤ C * (1 + ‖x‖) ^ (-(4 : ℝ)) := by
    rw [Real.rpow_neg (by positivity), ← div_eq_mul_inv, le_div_iff₀' (by positivity)]
    --> ⊢ (1 + ‖x‖) ^ 4 * |F m x| ≤ C
    exact_mod_cast hC m x
  refine tendsto_integral_of_dominated_convergence _ (fun m => (pr_int t0 (hF.test m).integrable (hF.test m).integrable).1)
    (hb.mul_prod hb) (fun m => .of_forall fun z => ?_) ?_
  --> m : ℕ;  z : Space × Space
  --> ⊢ ‖F m z.1 * F m z.2 * rexp (-t j * ‖z.1 - z.2‖ ^ 2)‖ ≤ C * (1 + ‖z.1‖) ^ (-4) * (C * (1 + ‖z.2‖) ^ (-4))
  · rw [Real.norm_eq_abs, abs_mul, abs_mul, Real.abs_exp]
    --> ⊢ |F m z.1| * |F m z.2| * rexp (-t j * ‖z.1 - z.2‖ ^ 2) ≤ C * (1 + ‖z.1‖) ^ (-4) * (C * (1 + ‖z.2‖) ^ (-4))
    exact (mul_le_of_le_one_right (by positivity) (gauss_le_one t0 _)).trans
      (mul_le_mul (hle _ _) (hle _ _) (abs_nonneg _) ((abs_nonneg _).trans (hle 0 _)))
  --> ⊢ ∀ᵐ (a : Space × Space) ∂volume.prod volume, Filter.Tendsto (fun n => F n a.1 * F n a.2 * rexp (-t j * ‖a.1 - a.2‖ ^ 2)) Filter.atTop (nhds (f a.1 * f a.2 * rexp (-t j * ‖a.1 - a.2‖ ^ 2)))
  · filter_upwards [Measure.quasiMeasurePreserving_fst.ae hF.value.tendsto,
      Measure.quasiMeasurePreserving_snd.ae hF.value.tendsto] with z h1 h2
    --> z : Space × Space;  h1 : Filter.Tendsto (fun x => F x z.1) Filter.atTop (nhds (f z.1))
    --> h2 : Filter.Tendsto (fun x => F x z.2) Filter.atTop (nhds (f z.2))
    --> ⊢ Filter.Tendsto (fun n => F n z.1 * F n z.2 * rexp (-t j * ‖z.1 - z.2‖ ^ 2)) Filter.atTop (nhds (f z.1 * f z.2 * rexp (-t j * ‖z.1 - z.2‖ ^ 2)))
    exact (h1.mul h2).mul_const _

end W
end
end

-- Module Lin
section
open MeasureTheory Real Finset QM QM.Fock
open Numerics (psd)
noncomputable section
namespace W

def lc (n : ℕ) (c : ℕ → ℝ) (f : ℕ → Space → ℝ) : Space → ℝ := fun y => ∑ a ∈ range n, c a * f a y

theorem trial_lc {n c} {f : ℕ → Space → ℝ} (h : ∀ a, Trial (f a)) : Trial (lc n c f) := by unfold lc; fun_prop

def IsLin (F : (Space → ℝ) → ℝ) : Prop :=
  ∀ n c (f : ℕ → Space → ℝ), (∀ a, Trial (f a)) → F (lc n c f) = ∑ a ∈ range n, c a * F (f a)

theorem two_lc (a b : ℝ) (f g : Space → ℝ) :
    (fun y => a * f y + b * g y) = lc 2 (fun i => if i = 0 then a else b) fun i => if i = 0 then f else g := by
  ext y; /-> y : Space  ⊢ a * f y + b * g y = lc 2 (fun i => if i = 0 then a else b) (fun i => if i = 0 then f else g) y -/ simp [lc, sum_range_succ]

theorem IsLin.two {F} (h : IsLin F) (a b : ℝ) {f g} (hf : Trial f) (hg : Trial g) :
    F (fun y => a * f y + b * g y) = a * F f + b * F g := by
  rw [two_lc, h _ _ _ fun i => by split_ifs <;> assumption]; /-> ⊢ ∑ a_1 ∈ range 2, (if a_1 = 0 then a else b) * F (if a_1 = 0 then f else g) = a * F f + b * F g -/ simp [sum_range_succ]

theorem ov_comm (f g) : ov f g = ov g f := by simp [ov, mul_comm]
theorem lin_ov {u} (hu : Trial u) : IsLin (ov · u) := fun n c f hf => by
  --> ⊢ (fun x => ov x u) (lc n c f) = ∑ a ∈ range n, c a * (fun x => ov x u) (f a)
  simp (disch := fun_prop) only [ov, lc, sum_mul, mul_assoc, integral_finsetSum, integral_const_mul]
theorem lin_ov' {u} (hu : Trial u) : IsLin (ov u) := by simpa only [ov_comm _ u] using lin_ov hu

def bil (n : ℕ) (A : ℕ → ℕ → ℝ) (x y : ℕ → ℝ) : ℝ := ∑ i ∈ range n, x i * ∑ j ∈ range n, y j * A i j

theorem quad_bil (n A x) : quad n A x = bil n A x x := by
  simp only [quad, bil, mul_sum]; /-> ⊢ ∑ i ∈ range n, ∑ j ∈ range n, x i * A i j * x j = ∑ x_1 ∈ range n, ∑ i ∈ range n, x x_1 * (x i * A x_1 i) -/ exact sum_congr rfl fun _ _ => sum_congr rfl fun _ _ => by ring

theorem sum_cg {n : ℕ} {f g : ℕ → ℝ} (h : ∀ i < n, f i = g i) : ∑ i ∈ range n, f i = ∑ i ∈ range n, g i :=
  sum_congr rfl fun i hi => h i (mem_range.1 hi)

macro "sums" : tactic => `(tactic| ((repeat (refine sum_cg fun _ _ => ?_)); ring1))

theorem sum_rot {a b c : ℕ} (f : ℕ → ℕ → ℕ → ℝ) : ∑ m ∈ range a, ∑ i ∈ range b, ∑ j ∈ range c, f m i j =
    ∑ i ∈ range b, ∑ j ∈ range c, ∑ m ∈ range a, f m i j := by
  rw [sum_comm]; exact sum_cg fun _ _ => sum_comm

theorem sum_lt {o M : ℕ} (h : o ≤ M) (f : ℕ → ℝ) : ∑ i ∈ range M, (if i < o then f i else 0) = ∑ i ∈ range o, f i := by
  rw [← sum_filter]; congr 1; ext i; simp; omega

theorem quad_cg {n A B} (h : ∀ i < n, ∀ j < n, A i j = B i j) (x) : quad n A x = quad n B x :=
  sum_cg fun i hi => sum_cg fun j hj => by rw [h i hi j hj]
theorem quad_cg' {n A} {x y : ℕ → ℝ} (h : ∀ i < n, x i = y i) : quad n A x = quad n A y :=
  sum_cg fun i hi => sum_cg fun j hj => by rw [h i hi, h j hj]

structure IsBil (F : (Space → ℝ) → (Space → ℝ) → ℝ) : Prop where
  l : ∀ {g}, Trial g → IsLin (F · g)
  c : ∀ {f g}, Trial f → Trial g → F f g = F g f

theorem IsBil.r {F} (h : IsBil F) {g} (hg : Trial g) : IsLin (F g) := fun n c f hf => by
  --> ⊢ F g (lc n c f) = ∑ a ∈ range n, c a * F g (f a)
  rw [h.c hg (trial_lc hf)]; /-> ⊢ F (lc n c f) g = ∑ a ∈ range n, c a * F g (f a) -/ exact (h.l hg n c f hf).trans (sum_cg fun a _ => by rw [h.c hg (hf a)])

theorem IsBil.ex {F} (h : IsBil F) (n m x y) {f g : ℕ → Space → ℝ} (hf : ∀ a, Trial (f a)) (hg : ∀ a, Trial (g a)) :
    F (lc n x f) (lc m y g) = ∑ i ∈ range n, x i * ∑ j ∈ range m, y j * F (f i) (g j) :=
  (h.l (trial_lc hg) n x f hf).trans (sum_cg fun i _ => congrArg _ (h.r (hf i) m y g hg))

theorem IsBil.qd {F} (h : IsBil F) (n x) {f : ℕ → Space → ℝ} (hf : ∀ a, Trial (f a)) :
    F (lc n x f) (lc n x f) = quad n (fun i j => F (f i) (f j)) x := by rw [h.ex _ _ _ _ hf hf, quad_bil]; /-> ⊢ ∑ i ∈ range n, x i * ∑ j ∈ range n, x j * F (f i) (f j) = bil n (fun i j => F (f i) (f j)) x x -/ rfl

theorem IsBil.sq {F} (h : IsBil F) (a b : ℝ) {f g} (hf : Trial f) (hg : Trial g) :
    F (fun y => a * f y + b * g y) (fun y => a * f y + b * g y) = a ^ 2 * F f f + 2 * a * b * F g f + b ^ 2 * F g g := by
  rw [(h.l (by fun_prop)).two a b hf hg]
  --> ⊢ ((a * F f fun y => a * f y + b * g y) + b * F g fun y => a * f y + b * g y) = …
  rw [(h.r hf).two a b hf hg, (h.r hg).two a b hf hg, h.c hf hg]; /-> ⊢ a * (a * F f f + b * F g f) + b * (a * F g f + b * F g g) = a ^ 2 * F f f + 2 * a * b * F g f + b ^ 2 * F g g -/ ring

theorem bil_ov : IsBil ov := ⟨lin_ov, fun _ _ => ov_comm _ _⟩

theorem bil_form {v : Space → ℝ} (hv : Weight v) : IsBil (form₁ v) := by
  refine ⟨fun {g} hg n c f hf => ?_, fun _ _ => form₁_comm ..⟩
  --> g : Space → ℝ;  hg : Trial g;  n : ℕ;  c : ℕ → ℝ;  f : ℕ → Space → ℝ;  hf : ∀ (a : ℕ), Trial (f a)
  --> ⊢ (fun x => form₁ v x g) (lc n c f) = ∑ a ∈ range n, c a * (fun x => form₁ v x g) (f a)
  have := form₁_sum_sum (u := f) (w := fun _ : ℕ => g) hv (range n) (range 1) c (fun _ => 1) (fun i _ => hf i) (fun _ _ => hg)
  --> this : (form₁ v (fun x => ∑ i ∈ range n, c i * f i x) fun x => ∑ j ∈ range 1, 1 * g x) = ∑ i ∈ range n, ∑ j ∈ range 1, c i * form₁ v (f i) g * 1
  unfold lc; /-> ⊢ ((fun x => form₁ v x g) fun y => ∑ a ∈ range n, c a * f a y) = … -/ simpa using this

theorem bil_SS (L : ℝ) : IsBil (SS L) := bil_form (by fun_prop)

theorem destroy_lc (s n c) {f : ℕ → Space → ℝ} (hf : ∀ a, Trial (f a)) (Ψ) :
    destroy s (lc n c f) Ψ = ∑ a ∈ range n, c a • destroy s (f a) Ψ := destroy_sum _ _ (fun a _ => (hf a).rapid) c

theorem bil_g1 (Ψ) : IsBil (g1 Ψ) := by
  refine ⟨fun {g} hg n c f hf => ?_, fun _ _ => g1_comm ..⟩
  --> g : Space → ℝ;  hg : Trial g;  n : ℕ;  c : ℕ → ℝ;  f : ℕ → Space → ℝ;  hf : ∀ (a : ℕ), Trial (f a)
  --> ⊢ (fun x => g1 Ψ x g) (lc n c f) = ∑ a ∈ range n, c a * (fun x => g1 Ψ x g) (f a)
  simp only [g1, destroy_lc _ _ _ hf, sum_inner, real_inner_smul_left, mul_sum]; /-> ⊢ ∑ x ∈ range 2, ∑ x_1 ∈ range n, c x_1 * inner ℝ ((destroy x (f x_1)) Ψ) ((destroy x g) Ψ) = ∑ a ∈ range n, ∑ i ∈ range 2, c a * inner ℝ ((destroy i (f a)) Ψ) ((destroy i g) Ψ) -/ exact sum_comm

theorem lin_g2a (Ψ f g h) : IsLin (g2 Ψ · f g h) := fun n c f hf => by
  --> ⊢ (fun x => g2 Ψ x f✝ g h) (lc n c f) = ∑ a ∈ range n, c a * (fun x => g2 Ψ x f✝ g h) (f a)
  simp only [g2, destroy_lc _ _ _ hf, map_sum, map_smul, sum_inner, real_inner_smul_left, mul_sum]
  --> ⊢ ∑ x ∈ range 2, ∑ x_1 ∈ range 2, ∑ x_2 ∈ range n, c x_2 * inner ℝ ((destroy x_1 f✝) ((destroy x (f x_2)) Ψ)) ((destroy x_1 h) ((destroy x g) Ψ)) = ∑ a ∈ range n, ∑ x ∈ range 2, ∑ i ∈ range 2, c a * inner ℝ ((destroy i f✝) ((destroy x (f a)) Ψ)) ((destroy i h) ((destroy x g) Ψ))
  exact (sum_rot _).symm
theorem lin_g2b (Ψ f g h) : IsLin (g2 Ψ f · g h) := by simpa only [g2_swap Ψ _ f h g] using lin_g2a Ψ f h g
theorem lin_g2c (Ψ f g h) : IsLin (g2 Ψ f g · h) := by simpa only [g2_comm Ψ _ h f g] using lin_g2a Ψ h f g
theorem lin_g2d (Ψ f g h) : IsLin (g2 Ψ f g h ·) := by simpa only [g2_comm Ψ h _ f g] using lin_g2b Ψ h f g

theorem exists_inv (n : ℕ) (A : ℕ → ℕ → ℝ) (h : ∀ x : ℕ → ℝ, (∀ j < n, ∑ i ∈ range n, x i * A i j = 0) → ∑ i ∈ range n, x i ^ 2 ≤ 0) :
    ∃ B : ℕ → ℕ → ℝ, ∀ i < n, ∀ j < n, ∑ k ∈ range n, A i k * B k j = (if i = j then 1 else 0) ∧
      ∑ k ∈ range n, B i k * A k j = (if i = j then 1 else 0) := by
  let X : Matrix (Fin n) (Fin n) ℝ := .of fun i j => A i j
  have : IsUnit X.det := by
    rw [isUnit_iff_ne_zero]; intro h0
    --> h0 : X.det = 0  ⊢ False
    obtain ⟨v, hv, e⟩ := Matrix.exists_vecMul_eq_zero_iff.2 h0
    --> v : Fin n → ℝ;  hv : v ≠ 0;  e : Matrix.vecMul v X = 0
    have := h (fun i => if h : i < n then v ⟨i, h⟩ else 0) fun j hj => by
      --> j : ℕ;  hj : j < n  ⊢ ∑ i ∈ range n, (if h : i < n then v ⟨i, h⟩ else 0) * A i j = 0
      simpa [sum_range, Matrix.vecMul, dotProduct, X] using congrFun e ⟨j, hj⟩
    --> this : ∑ i ∈ range n, (if h : i < n then v ⟨i, h⟩ else 0) ^ 2 ≤ 0
    simp [sum_range] at this
    --> this : ∑ x, v x ^ 2 ≤ 0
    refine hv (funext fun i => ?_)
    --> i : Fin n  ⊢ v i = 0 i
    simpa using (single_le_sum (fun j _ => sq_nonneg (v j)) (mem_univ i)).trans this
  refine ⟨fun i j => if h : i < n ∧ j < n then X⁻¹ ⟨i, h.1⟩ ⟨j, h.2⟩ else 0, fun i hi j hj => ⟨?_, ?_⟩⟩
  --> i : ℕ;  hi : i < n;  j : ℕ;  hj : j < n
  --> ⊢ ∑ k ∈ range n, A i k * (fun i j => if h : i < n ∧ j < n then X⁻¹ ⟨i, ⋯⟩ ⟨j, ⋯⟩ else 0) k j = if i = j then 1 else 0
  · have := congrFun₂ (X.mul_nonsing_inv this) ⟨i, hi⟩ ⟨j, hj⟩
    --> this : (X * X⁻¹) ⟨i, hi⟩ ⟨j, hj⟩ = 1 ⟨i, hi⟩ ⟨j, hj⟩
    rw [Matrix.mul_apply] at this
    --> this : ∑ j_1, X ⟨i, hi⟩ j_1 * X⁻¹ j_1 ⟨j, hj⟩ = 1 ⟨i, hi⟩ ⟨j, hj⟩
    simpa [sum_range, hj, Matrix.one_apply, X] using this
  --> i : ℕ;  hi : i < n;  j : ℕ;  hj : j < n
  --> ⊢ ∑ k ∈ range n, (fun i j => if h : i < n ∧ j < n then X⁻¹ ⟨i, ⋯⟩ ⟨j, ⋯⟩ else 0) i k * A k j = if i = j then 1 else 0
  · have := congrFun₂ (X.nonsing_inv_mul this) ⟨i, hi⟩ ⟨j, hj⟩
    --> this : (X⁻¹ * X) ⟨i, hi⟩ ⟨j, hj⟩ = 1 ⟨i, hi⟩ ⟨j, hj⟩
    rw [Matrix.mul_apply] at this
    --> this : ∑ j_1, X⁻¹ ⟨i, hi⟩ j_1 * X j_1 ⟨j, hj⟩ = 1 ⟨i, hi⟩ ⟨j, hj⟩
    simpa [sum_range, hi, Matrix.one_apply, X] using this

theorem inv_apply {n : ℕ} {A B : ℕ → ℕ → ℝ} {i : ℕ} (hi : i < n)
    (h : ∀ j < n, ∑ k ∈ range n, A i k * B k j = (if i = j then 1 else 0)) (x : ℕ → ℝ) :
    ∑ k ∈ range n, A i k * ∑ j ∈ range n, B k j * x j = x i := by
  simp only [mul_sum, ← mul_assoc]; rw [sum_comm]; simp only [← sum_mul]
  --> ⊢ ∑ x_1 ∈ range n, (∑ i_1 ∈ range n, A i i_1 * B i_1 x_1) * x x_1 = x i
  rw [sum_cg fun j hj => by rw [h j hj]]; /-> ⊢ ∑ i_1 ∈ range n, (if i = i_1 then 1 else 0) * x i_1 = x i -/ simp [hi]

theorem quad_diag (n) (d x : ℕ → ℝ) : quad n (fun i j => if i = j then d i else 0) x = ∑ i ∈ range n, d i * x i ^ 2 := by
  refine sum_cg fun i hi => ?_
  simp [hi]; ring

theorem quad_gram (n m) (L : ℕ → ℕ → ℝ) (x) :
    quad n (fun i j => ∑ k ∈ range m, L i k * L j k) x = ∑ k ∈ range m, (∑ i ∈ range n, x i * L i k) ^ 2 := by
  simp only [quad, sq, sum_mul_sum]; simp only [sum_mul, mul_sum]; rw [← sum_rot]; sums

def Fx (x b : ℝ) (q : ℕ) : Prop := 0 < b ∧ q ≤ 1125899906842624 ∧ |Numerics.qsc x b - q| ≤ 1

theorem fx_mul {x y a b p q} (h : Fx x a p) (k : Fx y b q) :
    |x * y - a * b * Numerics.qdot 1 (Numerics.mulhi p q) p q| ≤ a * b / 70368744177664 := by
  obtain ⟨ha, hp, hx⟩ := h; obtain ⟨hb, hq, hy⟩ := k
  --> ha : 0 < a;  hp : p ≤ 1125899906842624;  hx : |Numerics.qsc x a - ↑p| ≤ 1;  hb : 0 < b
  --> hq : q ≤ 1125899906842624;  hy : |Numerics.qsc y b - ↑q| ≤ 1
  have m : Numerics.mulhi p q * 1125899906842624 ≤ p * q ∧ p * q ≤ (Numerics.mulhi p q + 2) * 1125899906842624 := by
    have e : p * q = (33554432 * (p / 33554432) + p % 33554432) * (33554432 * (q / 33554432) + q % 33554432) := by
      rw [Nat.div_add_mod, Nat.div_add_mod]
    have l : p % 33554432 * (q % 33554432) ≤ 33554432 * 33554432 := Nat.mul_le_mul (by omega) (by omega)
    rw [e]; unfold Numerics.mulhi
    generalize p / 33554432 = a, q / 33554432 = b, p % 33554432 = c, q % 33554432 = d at l ⊢
    --> ha : 0 < a✝;  hx : |Numerics.qsc x a✝ - ↑p| ≤ 1;  hb : 0 < b✝;  hy : |Numerics.qsc y b✝ - ↑q| ≤ 1
    --> a b c d : ℕ;  l : c * d ≤ 33554432 * 33554432
    --> ⊢ (a * b + (a * d + c * b) / 33554432) * 1125899906842624 ≤ (33554432 * a + c) * (33554432 * b + d) ∧ (33554432 * a + c) * (33554432 * b + d) ≤ (a * b + (a * d + c * b) / 33554432 + 2) * 1125899906842624
    rw [show (33554432 * a + c) * (33554432 * b + d) = 1125899906842624 * (a * b) + 33554432 * (a * d + c * b) + c * d by ring]
    --> ⊢ … ≤ 1125899906842624 * (a * b) + 33554432 * (a * d + c * b) + c * d ∧ 1125899906842624 * (a * b) + 33554432 * (a * d + c * b) + c * d ≤ …
    omega
  have m1 := (Nat.cast_le (α := ℝ)).2 m.1
  --> m1 : ↑(Numerics.mulhi p q * 1125899906842624) ≤ ↑(p * q)
  have m2 := (Nat.cast_le (α := ℝ)).2 m.2
  --> m2 : ↑(p * q) ≤ ↑((Numerics.mulhi p q + 2) * 1125899906842624)
  have p1 := (Nat.cast_le (α := ℝ)).2 hp
  --> p1 : ↑p ≤ ↑1125899906842624
  have q1 := (Nat.cast_le (α := ℝ)).2 hq
  --> q1 : ↑q ≤ ↑1125899906842624
  have p0 := Nat.cast_nonneg (α := ℝ) p
  --> p0 : 0 ≤ ↑p
  have q0 := Nat.cast_nonneg (α := ℝ) q
  --> q0 : 0 ≤ ↑q
  rw [show x * y = a * b * (x / a * (y / b)) by field_simp, ← mul_sub, abs_mul, abs_of_pos (mul_pos ha hb), div_eq_mul_inv (a * b)]
  --> ⊢ a * b * |x / a * (y / b) - Numerics.qdot 1 (Numerics.mulhi p q) p q| ≤ a * b * 70368744177664⁻¹
  refine mul_le_mul_of_nonneg_left ?_ (mul_pos ha hb).le
  --> ⊢ |x / a * (y / b) - Numerics.qdot 1 (Numerics.mulhi p q) p q| ≤ 70368744177664⁻¹
  unfold Numerics.qsc at hx hy; unfold Numerics.qdot
  --> hx : |(x / a + 1) * 562949953421312 - ↑p| ≤ 1;  hy : |(y / b + 1) * 562949953421312 - ↑q| ≤ 1
  --> ⊢ |x / a * (y / b) - ((2 * ↑(Numerics.mulhi p q) - ↑p - ↑q) / 562949953421312 + ↑1)| ≤ 70368744177664⁻¹
  push_cast at *
  --> p1 : ↑p ≤ 1125899906842624;  q1 : ↑q ≤ 1125899906842624
  --> m1 : ↑(Numerics.mulhi p q) * 1125899906842624 ≤ ↑p * ↑q
  --> m2 : ↑p * ↑q ≤ (↑(Numerics.mulhi p q) + 2) * 1125899906842624
  --> ⊢ |x / a * (y / b) - ((2 * ↑(Numerics.mulhi p q) - ↑p - ↑q) / 562949953421312 + 1)| ≤ 70368744177664⁻¹
  generalize x / a = u at *; generalize y / b = v at *
  --> u : ℝ;  hx : |(u + 1) * 562949953421312 - ↑p| ≤ 1;  v : ℝ;  hy : |(v + 1) * 562949953421312 - ↑q| ≤ 1
  --> ⊢ |u * v - ((2 * ↑(Numerics.mulhi p q) - ↑p - ↑q) / 562949953421312 + 1)| ≤ 70368744177664⁻¹
  have b1 := abs_le.1 ((abs_mul _ _).trans_le (mul_le_one₀ hx (abs_nonneg _) hy))
  --> b1 : -1 ≤ ((u + 1) * 562949953421312 - ↑p) * ((v + 1) * 562949953421312 - ↑q) ∧ ((u + 1) * 562949953421312 - ↑p) * ((v + 1) * 562949953421312 - ↑q) ≤ 1
  have b2 := abs_le.1 ((abs_mul _ ((q : ℝ) / 562949953421312 - 1)).trans_le (mul_le_one₀ hx (abs_nonneg _) (abs_le.2 ⟨by linarith, by linarith⟩)))
  --> b2 : -1 ≤ ((u + 1) * 562949953421312 - ↑p) * (↑q / 562949953421312 - 1) ∧ ((u + 1) * 562949953421312 - ↑p) * (↑q / 562949953421312 - 1) ≤ 1
  have b3 := abs_le.1 ((abs_mul _ ((p : ℝ) / 562949953421312 - 1)).trans_le (mul_le_one₀ hy (abs_nonneg _) (abs_le.2 ⟨by linarith, by linarith⟩)))
  --> b3 : -1 ≤ ((v + 1) * 562949953421312 - ↑q) * (↑p / 562949953421312 - 1) ∧ ((v + 1) * 562949953421312 - ↑q) * (↑p / 562949953421312 - 1) ≤ 1
  rw [abs_le]; /-> ⊢ -70368744177664⁻¹ ≤ … ∧ u * v - ((2 * ↑(Numerics.mulhi p q) - ↑p - ↑q) / 562949953421312 + 1) ≤ 70368744177664⁻¹ -/ constructor <;> linarith [b1.1, b1.2, b2.1, b2.2, b3.1, b3.2]

theorem fx_dot {n : ℕ} {x y : ℕ → ℝ} {a b : ℝ} {p q : ℕ → ℕ} (h : ∀ i < n, Fx (x i) a (p i)) (k : ∀ i < n, Fx (y i) b (q i)) :
    |∑ i ∈ range n, x i * y i - a * b * Numerics.qdot n (∑ i ∈ range n, Numerics.mulhi (p i) (q i)) (∑ i ∈ range n, p i)
      (∑ i ∈ range n, q i)| ≤ n * (a * b / 70368744177664) := by
  have := (abs_sum_le_sum_abs _ _).trans (sum_le_sum (s := range n) fun i hi => fx_mul (h i (mem_range.1 hi)) (k i (mem_range.1 hi)))
  --> this : |∑ i ∈ range n, (x i * y i - a * b * Numerics.qdot 1 (Numerics.mulhi (p i) (q i)) (p i) (q i))| ≤ ∑ i ∈ range n, a * b / 70368744177664
  simpa [Numerics.qdot, sum_sub_distrib, sum_add_distrib, ← mul_sum, ← sum_div, mul_div_assoc] using this

theorem psd_near {n : ℕ} {A B : ℕ → ℕ → ℝ} {a b : ℕ → ℝ} (e : ∀ i < n, ∀ j < n, |B i j - A i j| ≤ a i * b j)
    (h : psd n fun i j => A i j - if i = j then (a i * ∑ k ∈ range n, b k + b i * ∑ k ∈ range n, a k) / 2 else 0) : psd n B := by
  intro x
  have h1 : 0 ≤ quad n _ x := h x
  --> h1 : 0 ≤ quad n (fun i j => A i j - if i = j then (a i * ∑ k ∈ range n, b k + b i * ∑ k ∈ range n, a k) / 2 else 0) x
  rw [quad_sub, quad_diag] at h1
  --> h1 : 0 ≤ quad n A x - ∑ i ∈ range n, (a i * ∑ k ∈ range n, b k + b i * ∑ k ∈ range n, a k) / 2 * x i ^ 2
  have h2 := (neg_le_abs _).trans (abs_quad_le (n := n) (A := fun i j => B i j - A i j) x)
  --> h2 : -quad n (fun i j => B i j - A i j) x ≤ ∑ i ∈ range n, (∑ j ∈ range n, (|B i j - A i j| + |B j i - A j i|) / 2) * x i ^ 2
  rw [quad_sub] at h2
  --> h2 : -(quad n B x - quad n A x) ≤ ∑ i ∈ range n, (∑ j ∈ range n, (|B i j - A i j| + |B j i - A j i|) / 2) * x i ^ 2
  have h3 : ∑ i ∈ range n, (∑ j ∈ range n, (|B i j - A i j| + |B j i - A j i|) / 2) * x i ^ 2 ≤
      ∑ i ∈ range n, (a i * ∑ k ∈ range n, b k + b i * ∑ k ∈ range n, a k) / 2 * x i ^ 2 := by
    refine sum_le_sum fun i hi => mul_le_mul_of_nonneg_right ?_ (sq_nonneg _)
    --> i : ℕ;  hi : i ∈ range n  ⊢ ∑ j ∈ range n, … ≤ …
    rw [mul_sum, mul_sum, ← sum_add_distrib, sum_div]
    --> ⊢ ∑ j ∈ range n, (|B i j - A i j| + |B j i - A j i|) / 2 ≤ ∑ i_1 ∈ range n, (a i * b i_1 + b i * a i_1) / 2
    exact sum_le_sum fun j hj => by linarith [e i (mem_range.1 hi) j (mem_range.1 hj), e j (mem_range.1 hj) i (mem_range.1 hi)]
  show 0 ≤ quad n B x
  linarith

end W
end
end

-- Module Pt
section
open MeasureTheory Real Finset QM
open Numerics (vy belowV belowY gsq0 gsq1 gcurv gdn gup gbnd gout)
noncomputable section
namespace W

theorem vy_pos {x : ℝ} (h : 0 < x) : 0 < vy x := by unfold vy; positivity

theorem vy_tan {r x : ℝ} (hr : 0 < r) (hx : 0 < x) : vy r - vy r * (0.16 + 1 / r) / (2 * r) * (x ^ 2 - r ^ 2) ≤ vy x := by
  have h1 : x - r ≤ (x ^ 2 - r ^ 2) / (2 * r) := by rw [le_div_iff₀ (by positivity)]; /-> ⊢ (x - r) * (2 * r) ≤ x ^ 2 - r ^ 2 -/ nlinarith [sq_nonneg (x - r)]
  have h2 := Real.log_le_sub_one_of_pos (div_pos hx hr)
  --> h2 : log (x / r) ≤ x / r - 1
  have h3 := Real.add_one_le_exp (-0.16 * x - -0.16 * r - Real.log (x / r))
  --> h3 : -0.16 * x - -0.16 * r - log (x / r) + 1 ≤ rexp (-0.16 * x - -0.16 * r - log (x / r))
  rw [Real.exp_sub, Real.exp_sub, Real.exp_log (div_pos hx hr)] at h3
  --> h3 : -0.16 * x - -0.16 * r - log (x / r) + 1 ≤ rexp (-0.16 * x) / rexp (-0.16 * r) / (x / r)
  have h4 := mul_le_mul_of_nonneg_left h1 (show 0 ≤ 0.16 + 1 / r by positivity)
  --> h4 : (0.16 + 1 / r) * (x - r) ≤ (0.16 + 1 / r) * ((x ^ 2 - r ^ 2) / (2 * r))
  have h5 : 1 / r * (x - r) = x / r - 1 := by field_simp
  calc _ = vy r * (1 - (0.16 + 1 / r) * ((x ^ 2 - r ^ 2) / (2 * r))) := by ring
    _ ≤ vy r * (Real.exp (-0.16 * x) / Real.exp (-0.16 * r) / (x / r)) := mul_le_mul_of_nonneg_left (by linarith) (vy_pos hr).le
    _ = _ := by unfold vy; /-> ⊢ rexp (-0.16 * r) / r * (rexp (-0.16 * x) / rexp (-0.16 * r) / (x / r)) = rexp (-0.16 * x) / x -/ field_simp

theorem vy_le {x : ℝ} (hx : 0 ≤ x) : vy x ≤ 1 / x := div_le_div_of_nonneg_right (Real.exp_le_one_iff.2 (by linarith)) hx

theorem minorant_yuk (y z : ℝ) (h : 0 < y ∨ y = 0 ∧ 0 ≤ z) : Minorant 0 7 (fun x => y / x ^ 2 + z * vy x) (belowY y z) := by
  intro r R x h0 hr hx hrx hR
  --> r R x : ℝ;  h0 : 0 ≤ 0;  hr : 0 ≤ r;  hx : 0 < x;  hrx : r ≤ x;  hR : r < R → x ≤ R
  --> ⊢ ∑ k ∈ range (7 + 1), belowY y z r R k * (if r < R then (x ^ 2 - r ^ 2) / (R ^ 2 - r ^ 2) else 0) ^ k ≤ (fun x => y / x ^ 2 + z * vy x) x
  have z1 := le_max_right z 0
  --> z1 : 0 ≤ max z 0
  have z2 := min_le_right z 0
  --> z2 : min z 0 ≤ 0
  have z3 : z = max z 0 + min z 0 := by simp
  by_cases r0 : 0 < r
  --> r0 : 0 < r
  · have := minorant_poles (r₀ := 0) (n := 7) y 0 (h.imp id fun h => ⟨h.1, le_rfl⟩) r R x h0 hr hx hrx hR
    --> this : ∑ k ∈ range (7 + 1), Numerics.qm_below_poles y 0 7 r R k * (if r < R then (x ^ 2 - r ^ 2) / (R ^ 2 - r ^ 2) else 0) ^ k ≤ (fun x => y / x ^ 2 + 0 / x) x
    simp only [belowY, r0, if_true, add_mul, sum_add_distrib]
    --> ⊢ ∑ x_1 ∈ range (7 + 1), Numerics.qm_below_poles y 0 7 r R x_1 * … ^ x_1 + ∑ x_1 ∈ range (7 + 1), belowV z r R x_1 * (if r < R then (x ^ 2 - r ^ 2) / (R ^ 2 - r ^ 2) else 0) ^ x_1 ≤ y / x ^ 2 + z * vy x
    refine add_le_add (by simpa using this) ?_
    --> ⊢ … ≤ z * vy x
    by_cases l : r < R
    --> l : r < R
    · have D : 0 < R ^ 2 - r ^ 2 := by nlinarith
      simp only [belowV, l, if_true]
      --> ⊢ ∑ x_1 ∈ range (7 + 1), (if x_1 = 0 then z * vy r else if x_1 = 1 then max z 0 * -(vy r * (0.16 + 1 / r) / (2 * r) * (R ^ 2 - r ^ 2)) + min z 0 * (vy R - vy r) else 0) * ((x ^ 2 - r ^ 2) / (R ^ 2 - r ^ 2)) ^ x_1 ≤ z * vy x
      have t0 : 0 ≤ (x ^ 2 - r ^ 2) / (R ^ 2 - r ^ 2) := div_nonneg (by nlinarith) D.le
      have t1 : 0 ≤ 1 - (x ^ 2 - r ^ 2) / (R ^ 2 - r ^ 2) := sub_nonneg.2 ((div_le_one D).2 (by nlinarith [hR l]))
      have t2 : x ^ 2 = r ^ 2 + (x ^ 2 - r ^ 2) / (R ^ 2 - r ^ 2) * (R ^ 2 - r ^ 2) := by field_simp; /-> ⊢ x ^ 2 = r ^ 2 + (x ^ 2 - r ^ 2) -/ ring
      generalize (x ^ 2 - r ^ 2) / (R ^ 2 - r ^ 2) = t at *
      --> t : ℝ
      --> this : ∑ k ∈ range (7 + 1), Numerics.qm_below_poles y 0 7 r R k * (if r < R then t else 0) ^ k ≤ (fun x => y / x ^ 2 + 0 / x) x
      --> t0 : 0 ≤ t;  t1 : 0 ≤ 1 - t;  t2 : x ^ 2 = r ^ 2 + t * (R ^ 2 - r ^ 2)
      --> ⊢ ∑ x ∈ range (7 + 1), (if x = 0 then z * vy r else if x = 1 then … else 0) * t ^ x ≤ z * vy x
      have a := vy_tan r0 hx
      --> a : vy r - vy r * (0.16 + 1 / r) / (2 * r) * (x ^ 2 - r ^ 2) ≤ vy x
      have b := add_le_add (mul_le_mul_of_nonneg_left (vy_tan hx r0) t1) (mul_le_mul_of_nonneg_left (vy_tan hx (r0.trans l)) t0)
      --> b : (1 - t) * (vy x - vy x * (0.16 + 1 / x) / (2 * x) * (r ^ 2 - x ^ 2)) + t * (vy x - vy x * (0.16 + 1 / x) / (2 * x) * (R ^ 2 - x ^ 2)) ≤ (1 - t) * vy r + t * vy R
      rw [t2] at a b
      --> a : vy r - vy r * (0.16 + 1 / r) / (2 * r) * (r ^ 2 + t * (R ^ 2 - r ^ 2) - r ^ 2) ≤ vy x
      --> b : (1 - t) * (vy x - vy x * (0.16 + 1 / x) / (2 * x) * (r ^ 2 - (r ^ 2 + t * (R ^ 2 - r ^ 2)))) + t * (vy x - vy x * (0.16 + 1 / x) / (2 * x) * (R ^ 2 - (r ^ 2 + t * (R ^ 2 - r ^ 2)))) ≤ (1 - t) * vy r + t * vy R
      generalize vy r * (0.16 + 1 / r) / (2 * r) = s at *
      --> s : ℝ;  a : vy r - s * (r ^ 2 + t * (R ^ 2 - r ^ 2) - r ^ 2) ≤ vy x
      --> ⊢ ∑ x ∈ range (7 + 1), (if x = 0 then z * vy r else if x = 1 then max z 0 * -(s * (R ^ 2 - r ^ 2)) + min z 0 * (vy R - vy r) else 0) * t ^ x ≤ z * vy x
      generalize max z 0 = p at *; generalize min z 0 = q at *; subst z3
      --> p : ℝ;  z1 : 0 ≤ p;  q : ℝ;  z2 : q ≤ 0;  h : 0 < y ∨ y = 0 ∧ 0 ≤ p + q
      --> ⊢ ∑ x ∈ range (7 + 1), (if x = 0 then (p + q) * vy r else if x = 1 then p * -(s * (R ^ 2 - r ^ 2)) + q * (vy R - vy r) else 0) * t ^ x ≤ (p + q) * vy x
      simp [sum_range_succ]
      --> ⊢ (p + q) * vy r + (-(p * (s * (R ^ 2 - r ^ 2))) + q * (vy R - vy r)) * t ≤ (p + q) * vy x
      linarith [mul_le_mul_of_nonneg_left a z1, mul_le_mul_of_nonpos_left b z2]
    --> l : ¬r < R
    · have a : vy x ≤ vy r := div_le_div₀ (Real.exp_pos _).le (Real.exp_le_exp.2 (by linarith)) r0 hrx
      simp only [belowV, l, if_false]
      --> ⊢ ∑ x ∈ range (7 + 1), (if x = 0 then min z 0 * vy r else 0) * 0 ^ x ≤ z * vy x
      generalize max z 0 = p at *; generalize min z 0 = q at *; subst z3
      --> p : ℝ;  z1 : 0 ≤ p;  q : ℝ;  z2 : q ≤ 0;  h : 0 < y ∨ y = 0 ∧ 0 ≤ p + q
      --> ⊢ ∑ x ∈ range (7 + 1), (if x = 0 then q * vy r else 0) * 0 ^ x ≤ (p + q) * vy x
      simp
      --> ⊢ q * vy r ≤ (p + q) * vy x
      linarith [mul_nonneg z1 (vy_pos hx).le, mul_le_mul_of_nonpos_left a z2]
  --> r0 : ¬0 < r
  · have := minorant_poles (r₀ := 0) (n := 7) y z h r R x h0 hr hx hrx hR
    --> this : ∑ k ∈ range (7 + 1), Numerics.qm_below_poles y z 7 r R k * (if r < R then (x ^ 2 - r ^ 2) / (R ^ 2 - r ^ 2) else 0) ^ k ≤ (fun x => y / x ^ 2 + z / x) x
    simp only [belowY, r0, if_false, sub_mul, sum_sub_distrib, ite_mul, zero_mul, sum_ite_eq']
    --> ⊢ (∑ x_1 ∈ range (7 + 1), Numerics.qm_below_poles y z 7 r R x_1 * … ^ x_1 - if 0 ∈ range (7 + 1) then 0.16 * max z 0 * (if r < R then (x ^ 2 - r ^ 2) / (R ^ 2 - r ^ 2) else 0) ^ 0 else 0) ≤ y / x ^ 2 + z * vy x
    rw [if_pos (show 0 ∈ range (7 + 1) by simp), pow_zero]
    --> ⊢ … - 0.16 * max z 0 * 1 ≤ y / x ^ 2 + z * vy x
    have a : 1 / x - 0.16 ≤ vy x := by
      rw [vy, le_div_iff₀ hx, sub_mul, one_div_mul_cancel hx.ne']; /-> ⊢ 1 - 0.16 * x ≤ rexp (-0.16 * x) -/ linarith [Real.add_one_le_exp (-0.16 * x)]
    have b : z / x - 0.16 * max z 0 ≤ z * vy x := by
      generalize max z 0 = p at *; generalize min z 0 = q at *; subst z3
      --> p : ℝ;  z1 : 0 ≤ p;  q : ℝ;  z2 : q ≤ 0;  h : 0 < y ∨ y = 0 ∧ 0 ≤ p + q
      --> this : ∑ k ∈ range (7 + 1), Numerics.qm_below_poles y (p + q) 7 r R k * … ≤ (fun x => y / x ^ 2 + (p + q) / x) x
      --> ⊢ (p + q) / x - 0.16 * p ≤ (p + q) * vy x
      rw [div_eq_mul_one_div]
      --> ⊢ (p + q) * (1 / x) - 0.16 * p ≤ (p + q) * vy x
      linarith [mul_le_mul_of_nonneg_left a z1, mul_le_mul_of_nonpos_left (vy_le hx.le) z2]
    beta_reduce at this; /-> this : … ≤ y / x ^ 2 + z / x -/ linarith

theorem gsq_le {z l h x : ℝ} (hx : x ∈ Set.Icc l h) : gsq0 z l h ≤ (x - z) ^ 2 ∧ (x - z) ^ 2 ≤ gsq1 z l h := by
  rw [← sq_abs (x - z)]
  --> ⊢ gsq0 z l h ≤ |x - z| ^ 2 ∧ |x - z| ^ 2 ≤ gsq1 z l h
  constructor
  --> ⊢ gsq0 z l h ≤ |x - z| ^ 2
  · exact pow_le_pow_left₀ (le_max_left _ _) (max_le (abs_nonneg _) (max_le (by linarith [le_abs_self (x - z), hx.1])
      (by linarith [neg_le_abs (x - z), hx.2]))) 2
  --> ⊢ |x - z| ^ 2 ≤ gsq1 z l h
  · exact pow_le_pow_left₀ (abs_nonneg _) (abs_le.2 ⟨by linarith [le_max_left (z - l) (h - z), hx.1],
      by linarith [le_max_right (z - l) (h - z), hx.2]⟩) 2

theorem chord {a z l h t s K : ℝ} (lh : l < h) (t0 : 0 ≤ t) (t1 : t ≤ 1) (K0 : 0 ≤ K)
    (hK : ∀ x ∈ Set.Icc l h, s * (a * ((4 * (a * (x - z) ^ 2) - 2) * Real.exp (-(a * (x - z) ^ 2)))) ≤ K) :
    s * ((1 - t) * Real.exp (-a * (l - z) ^ 2) + t * Real.exp (-a * (h - z) ^ 2)) - K * (h - l) ^ 2 / 8 ≤
      s * Real.exp (-a * (l + t * (h - l) - z) ^ 2) := by
  obtain ⟨m, hm⟩ : ∃ m, Real.exp (-a * (h - z) ^ 2) = Real.exp (-a * (l - z) ^ 2) + m * (h - l) :=
    ⟨(Real.exp (-a * (h - z) ^ 2) - Real.exp (-a * (l - z) ^ 2)) / (h - l), by rw [div_mul_cancel₀ _ (by linarith)]; /-> ⊢ rexp (-a * (h - z) ^ 2) = rexp (-a * (l - z) ^ 2) + (rexp (-a * (h - z) ^ 2) - rexp (-a * (l - z) ^ 2)) -/ ring⟩
  have d (x) : HasDerivAt (fun x => Real.exp (-a * (x - z) ^ 2)) (-2 * a * (x - z) * Real.exp (-a * (x - z) ^ 2)) x :=
    (((((hasDerivAt_id' x).sub_const z).fun_pow 2).const_mul (-a)).exp).congr_deriv (by simp; /-> x : ℝ  ⊢ rexp (-(a * (x - z) ^ 2)) * (a * (2 * (x - z))) = 2 * a * (x - z) * rexp (-(a * (x - z) ^ 2)) -/ ring)
  have := min_ends_sub_le (a := l) (b := h) (x := l + t * (h - l)) (M := K)
    (f := fun x => s * (Real.exp (-a * (x - z) ^ 2) - m * x))
    (f' := fun x => s * (-2 * a * (x - z) * Real.exp (-a * (x - z) ^ 2) - m * 1))
    (fun x hx => ⟨((d x).sub ((hasDerivAt_id' x).const_mul m)).const_mul s,
      (((((((hasDerivAt_id' x).sub_const z).const_mul (-2 * a)).mul (d x)).sub_const _).const_mul s).congr_deriv
        (by simp only [neg_mul]; ring)), hK x hx⟩) K0 ⟨by nlinarith, by nlinarith⟩
  --> this : min (s * (rexp (-a * (l - z) ^ 2) - m * l)) (s * (rexp (-a * (h - z) ^ 2) - m * h)) - K * (h - l) ^ 2 / 8 ≤ s * (rexp (-a * (l + t * (h - l) - z) ^ 2) - m * (l + t * (h - l)))
  rw [hm, min_eq_left (le_of_eq (by ring))] at this
  --> this : s * (rexp (-a * (l - z) ^ 2) - m * l) - K * (h - l) ^ 2 / 8 ≤ …
  rw [hm]; /-> ⊢ s * ((1 - t) * rexp (-a * (l - z) ^ 2) + t * (rexp (-a * (l - z) ^ 2) + m * (h - l))) - K * (h - l) ^ 2 / 8 ≤ … -/ linarith

theorem gbnd_ok {a l h t : ℝ} (c z : ℝ) (ha : 0 ≤ a) (lh : l < h) (t0 : 0 ≤ t) (t1 : t ≤ 1) :
    if c < 0 then Real.exp (-a * (l + t * (h - l) - z) ^ 2) ≤ (1 - t) * gbnd c a z l h 0 + t * gbnd c a z l h 1
    else 0 ≤ (1 - t) * gbnd c a z l h 0 + t * gbnd c a z l h 1 ∧
      (1 - t) * gbnd c a z l h 0 + t * gbnd c a z l h 1 ≤ Real.exp (-a * (l + t * (h - l) - z) ^ 2) := by
  have S {x} (hx : x ∈ Set.Icc l h) := And.intro (mul_le_mul_of_nonneg_left (gsq_le (z := z) hx).1 ha)
    (mul_le_mul_of_nonneg_left (gsq_le (z := z) hx).2 ha)
  --> S : ∀ {x : ℝ}, x ∈ Set.Icc l h → a * gsq0 z l h ≤ a * (x - z) ^ 2 ∧ a * (x - z) ^ 2 ≤ a * gsq1 z l h
  simp only [gbnd, if_true, one_ne_zero, if_false]
  split_ifs with c0 g
  --> c0 : c < 0
  --> ⊢ … ≤ (1 - t) * (rexp (-a * (l - z) ^ 2) + gup a z l h) + t * (rexp (-a * (h - z) ^ 2) + gup a z l h)
  · have := chord (a := a) (z := z) (s := -1) (K := a * (max 0 (2 - 4 * (a * gsq0 z l h)) * Real.exp (-(a * gsq0 z l h)))) lh t0 t1
      (by positivity) fun x hx => by
        --> x : ℝ;  hx : x ∈ Set.Icc l h
        --> ⊢ -1 * (a * ((4 * (a * (x - z) ^ 2) - 2) * rexp (-(a * (x - z) ^ 2)))) ≤ a * (max 0 (2 - 4 * (a * gsq0 z l h)) * rexp (-(a * gsq0 z l h)))
        refine le_of_eq_of_le (b := a * ((2 - 4 * (a * (x - z) ^ 2)) * Real.exp (-(a * (x - z) ^ 2)))) (by ring) ?_
        --> ⊢ a * ((2 - 4 * (a * (x - z) ^ 2)) * rexp (-(a * (x - z) ^ 2))) ≤ …
        exact mul_le_mul_of_nonneg_left (mul_le_mul (le_max_of_le_right (by linarith [(S hx).1]))
          (Real.exp_le_exp.2 (by linarith [(S hx).1])) (Real.exp_pos _).le (le_max_left _ _)) ha
    --> this : -1 * ((1 - t) * rexp (-a * (l - z) ^ 2) + t * rexp (-a * (h - z) ^ 2)) - a * (max 0 (2 - 4 * (a * gsq0 z l h)) * rexp (-(a * gsq0 z l h))) * (h - l) ^ 2 / 8 ≤ -1 * rexp (-a * (l + t * (h - l) - z) ^ 2)
    unfold gup; /-> ⊢ … ≤ (1 - t) * (rexp (-a * (l - z) ^ 2) + a * (max 0 (2 - 4 * (a * gsq0 z l h)) * rexp (-(a * gsq0 z l h))) * (h - l) ^ 2 / 8) + t * (rexp (-a * (h - z) ^ 2) + a * (max 0 (2 - 4 * (a * gsq0 z l h)) * rexp (-(a * gsq0 z l h))) * (h - l) ^ 2 / 8) -/ linarith
  --> c0 : ¬c < 0;  g : gdn a z l h + 1e-12 < rexp (-a * gsq1 z l h)
  --> ⊢ 0 ≤ (1 - t) * (rexp (-a * (l - z) ^ 2) - gdn a z l h) + t * (rexp (-a * (h - z) ^ 2) - gdn a z l h) ∧ (1 - t) * (rexp (-a * (l - z) ^ 2) - gdn a z l h) + t * (rexp (-a * (h - z) ^ 2) - gdn a z l h) ≤ …
  · constructor
    --> ⊢ 0 ≤ (1 - t) * (rexp (-a * (l - z) ^ 2) - gdn a z l h) + t * (rexp (-a * (h - z) ^ 2) - gdn a z l h)
    · have b {x} (hx : x ∈ Set.Icc l h) : 0 ≤ Real.exp (-a * (x - z) ^ 2) - gdn a z l h := by
        have : Real.exp (-a * gsq1 z l h) ≤ Real.exp (-a * (x - z) ^ 2) := Real.exp_le_exp.2 (by linarith [(S hx).2])
        linarith
      exact add_nonneg (mul_nonneg (by linarith) (b ⟨le_rfl, lh.le⟩)) (mul_nonneg t0 (b ⟨lh.le, le_rfl⟩))
    --> ⊢ (1 - t) * (rexp (-a * (l - z) ^ 2) - gdn a z l h) + t * (rexp (-a * (h - z) ^ 2) - gdn a z l h) ≤ rexp (-a * (l + t * (h - l) - z) ^ 2)
    have := chord (a := a) (z := z) (s := 1) (K := a * gcurv (max (a * gsq0 z l h) (min 1.5 (a * gsq1 z l h)))) lh t0 t1
      (by unfold gcurv; positivity) fun x hx => by
        --> x : ℝ;  hx : x ∈ Set.Icc l h
        --> ⊢ 1 * (a * ((4 * (a * (x - z) ^ 2) - 2) * rexp (-(a * (x - z) ^ 2)))) ≤ a * gcurv (max (a * gsq0 z l h) (min 1.5 (a * gsq1 z l h)))
        rw [one_mul]; refine mul_le_mul_of_nonneg_left ?_ ha
        --> ⊢ (4 * (a * (x - z) ^ 2) - 2) * rexp (-(a * (x - z) ^ 2)) ≤ …
        obtain ⟨s0, s1⟩ := S hx
        --> s0 : a * gsq0 z l h ≤ a * (x - z) ^ 2;  s1 : a * (x - z) ^ 2 ≤ a * gsq1 z l h
        generalize a * (x - z) ^ 2 = s at *; generalize a * gsq0 z l h = p at *; generalize a * gsq1 z l h = q at *
        --> s p : ℝ;  s0 : p ≤ s;  q : ℝ;  s1 : s ≤ q
        --> S : ∀ {x : ℝ}, x ∈ Set.Icc l h → p ≤ a * (x - z) ^ 2 ∧ a * (x - z) ^ 2 ≤ q
        --> ⊢ (4 * s - 2) * rexp (-s) ≤ gcurv (max p (min 1.5 q))
        have k : 0 ≤ (s - max p (min 1.5 q)) * (max p (min 1.5 q) - 1.5) := by
          simp only [max_def, min_def]; /-> ⊢ 0 ≤ (s - if p ≤ if 1.5 ≤ q then 1.5 else q then if 1.5 ≤ q then 1.5 else q else p) * ((if p ≤ if 1.5 ≤ q then 1.5 else q then if 1.5 ≤ q then 1.5 else q else p) - 1.5) -/ split_ifs <;> nlinarith
        generalize max p (min 1.5 q) = c at *
        --> c0 : ¬c✝ < 0;  k : 0 ≤ (s - c) * (c - 1.5)  ⊢ (4 * s - 2) * rexp (-s) ≤ gcurv c
        rw [gcurv, show -c = (s - c) + -s by ring, Real.exp_add, ← mul_assoc]
        --> ⊢ (4 * s - 2) * rexp (-s) ≤ max 0 (4 * c - 2) * rexp (s - c) * rexp (-s)
        refine mul_le_mul_of_nonneg_right ?_ (Real.exp_pos _).le
        --> ⊢ 4 * s - 2 ≤ max 0 (4 * c - 2) * rexp (s - c)
        rcases le_total 0 (4 * c - 2) with e | e
        --> e : 0 ≤ 4 * c - 2
        · rw [max_eq_right e]; /-> ⊢ 4 * s - 2 ≤ (4 * c - 2) * rexp (s - c) -/ linarith [mul_le_mul_of_nonneg_left (Real.add_one_le_exp (s - c)) e]
        --> e : 4 * c - 2 ≤ 0
        · rw [max_eq_left e]; /-> ⊢ 4 * s - 2 ≤ 0 * rexp (s - c) -/ nlinarith
    --> this : 1 * ((1 - t) * rexp (-a * (l - z) ^ 2) + t * rexp (-a * (h - z) ^ 2)) - a * gcurv (max (a * gsq0 z l h) (min 1.5 (a * gsq1 z l h))) * (h - l) ^ 2 / 8 ≤ 1 * rexp (-a * (l + t * (h - l) - z) ^ 2)
    unfold gdn; /-> ⊢ (1 - t) * (rexp (-a * (l - z) ^ 2) - a * gcurv (max (a * gsq0 z l h) (min 1.5 (a * gsq1 z l h))) * (h - l) ^ 2 / 8) + t * (rexp (-a * (h - z) ^ 2) - a * gcurv (max (a * gsq0 z l h) (min 1.5 (a * gsq1 z l h))) * (h - l) ^ 2 / 8) ≤ … -/ linarith
  --> c0 : ¬c < 0;  g : ¬gdn a z l h + 1e-12 < rexp (-a * gsq1 z l h)
  --> ⊢ 0 ≤ (1 - t) * 0 + t * 0 ∧ (1 - t) * 0 + t * 0 ≤ rexp (-a * (l + t * (h - l) - z) ^ 2)
  · simp [(Real.exp_pos _).le]

def pt (A : ℕ → ℝ) : Space := .toLp 2 fun k => A k
def sg (a : ℝ) (A : ℕ → ℝ) (x : Space) : ℝ := Real.exp (-a * ‖x - pt A‖ ^ 2)

theorem norm_pt (x : Space) (A) : ‖x - pt A‖ ^ 2 = (x 0 - A 0) ^ 2 + (x 1 - A 1) ^ 2 + (x 2 - A 2) ^ 2 := by
  simp [EuclideanSpace.norm_sq_eq, Fin.sum_univ_three, pt]

theorem box_ok {n nn : ℕ} {c a lo hi : ℕ → ℝ} {z : ℕ → ℕ → ℝ} {c0 : ℝ} {iv : ℕ → ℕ → ℕ} {ax ch sp : ℕ → ℕ} (ha : ∀ g, 0 ≤ a g) (n0 : 0 < nn)
    (root : ∀ k < 3, lo (iv 0 k) ≤ -200 ∧ 200 ≤ hi (iv 0 k))
    (out : 0 ≤ c0 + ∑ g ∈ range n, gout (c g) (a g) (z g 0) (z g 1) (z g 2))
    (tree : ∀ m < nn, ∀ k < 3, ax (iv m k) = k ∧ lo (iv m k) < hi (iv m k) ∧ (ch m = 0 ∨ m < ch m ∧ ch m + 1 < nn ∧
      lo (iv (ch m) k) ≤ lo (iv m k) ∧ hi (iv m k) ≤ hi (iv (ch m + 1) k) ∧
      (k = sp m ∧ lo (iv (ch m + 1) k) ≤ hi (iv (ch m) k) ∨ iv (ch m) k = iv m k ∧ iv (ch m + 1) k = iv m k)))
    {B : ℕ → ℕ → ℕ → ℝ} (hB : ∀ j e g, B j e g = gbnd (c g) (a g) (z g (ax j)) (lo j) (hi j) e)
    {nc : ℕ} {cl cn ln : ℕ → ℕ} {ix : ℕ → ℕ → ℕ} {far : ℕ → ℕ → ℝ}
    (hf : ∀ q g, far q g = min (c g) 0 * Real.exp (-a g * ∑ k ∈ range 3, gsq0 (z g k) (lo (iv (cn q) k)) (hi (iv (cn q) k))))
    (inj : ∀ q < nc, ∀ i < ln q, ix q i < n ∧ ∀ j < i, ix q j < ix q i)
    (leaf : ∀ m < nn, 0 < ch m ∨ cl m < nc ∧ (∀ k < 3, lo (iv (cn (cl m)) k) ≤ lo (iv m k) ∧ hi (iv m k) ≤ hi (iv (cn (cl m)) k)) ∧
      ∀ e < 2, ∀ f < 2, ∀ h < 2, 0 ≤ c0 + ∑ g ∈ range n, far (cl m) g - ∑ i ∈ range (ln (cl m)), far (cl m) (ix (cl m) i) +
      ∑ i ∈ range (ln (cl m)), c (ix (cl m) i) * B (iv m 0) e (ix (cl m) i) * B (iv m 1) f (ix (cl m) i) * B (iv m 2) h (ix (cl m) i))
    (x : Space) : 0 ≤ c0 + ∑ g ∈ range n, c g * sg (a g) (z g) x := by
  let X (k : ℕ) := if k = 0 then x 0 else if k = 1 then x 1 else x 2
  have nr (g) : ‖x - pt (z g)‖ ^ 2 = (X 0 - z g 0) ^ 2 + (X 1 - z g 1) ^ 2 + (X 2 - z g 2) ^ 2 := norm_pt x _
  clear_value X
  by_cases ins : ∀ k < 3, |X k| ≤ 200
  swap
  --> ins : ¬∀ k < 3, |X k| ≤ 200
  · push Not at ins
    --> ins : ∃ k < 3, 200 < |X k|
    obtain ⟨k, hk, hx⟩ := ins
    --> k : ℕ;  hk : k < 3;  hx : 200 < |X k|
    refine out.trans (add_le_add le_rfl (sum_le_sum fun g _ => ?_))
    --> g : ℕ;  x✝ : g ∈ range n  ⊢ gout (c g) (a g) (z g 0) (z g 1) (z g 2) ≤ c g * sg (a g) (z g) x
    refine le_trans (mul_le_mul_of_nonpos_left (Real.exp_le_exp.2 ?_) (min_le_right _ _)) (mul_le_mul_of_nonneg_right (min_le_left _ 0) (Real.exp_pos _).le)
    --> ⊢ -a g * ‖x - pt (z g)‖ ^ 2 ≤ -a g * max 0 (200 - |z g 0| - |z g 1| - |z g 2|) ^ 2
    refine mul_le_mul_of_nonpos_left (le_trans (b := |X k - z g k| ^ 2) (pow_le_pow_left₀ (le_max_left _ _) (max_le (abs_nonneg _) ?_) 2) ?_) (by linarith [ha g])
    --> ⊢ 200 - |z g 0| - |z g 1| - |z g 2| ≤ |X k - z g k|
    · have := abs_sub_abs_le_abs_sub (X k) (z g k)
      --> this : |X k| - |z g k| ≤ |X k - z g k|
      interval_cases k <;> linarith [abs_nonneg (z g 0), abs_nonneg (z g 1), abs_nonneg (z g 2)]
    --> ⊢ |X k - z g k| ^ 2 ≤ ‖x - pt (z g)‖ ^ 2
    · rw [nr, sq_abs]; /-> ⊢ (X k - z g k) ^ 2 ≤ (X 0 - z g 0) ^ 2 + (X 1 - z g 1) ^ 2 + (X 2 - z g 2) ^ 2 -/ interval_cases k <;> linarith [sq_nonneg (X 0 - z g 0), sq_nonneg (X 1 - z g 1), sq_nonneg (X 2 - z g 2)]
  --> ins : ∀ k < 3, |X k| ≤ 200
  have desc (d : ℕ) : ∀ m < nn, nn ≤ m + d → (∀ k < 3, lo (iv m k) ≤ X k ∧ X k ≤ hi (iv m k)) →
      ∃ m < nn, ch m = 0 ∧ ∀ k < 3, lo (iv m k) ≤ X k ∧ X k ≤ hi (iv m k) := by
    induction d with
    --> ⊢ ∀ m < nn, nn ≤ m + 0 → …
    | zero => intro m _ _; /-> m : ℕ;  a✝¹ : m < nn;  a✝ : nn ≤ m + 0 -/ omega
    | succ d ih =>
      --> ih : ∀ m < nn, nn ≤ m + d → (∀ k < 3, lo (iv m k) ≤ X k ∧ X k ≤ hi (iv m k)) → ∃ m < nn, ch m = 0 ∧ ∀ k < 3, lo (iv m k) ≤ X k ∧ X k ≤ hi (iv m k)
      --> ⊢ ∀ m < nn, nn ≤ m + (d + 1) → …
      intro m hm hd hx
      --> m : ℕ;  hm : m < nn;  hd : nn ≤ m + (d + 1);  hx : ∀ k < 3, lo (iv m k) ≤ X k ∧ X k ≤ hi (iv m k)
      by_cases e : ch m = 0
      --> e : ch m = 0
      · exact ⟨m, hm, e, hx⟩
      --> e : ¬ch m = 0
      have T (k hk) := (tree m hm k hk).2.2.resolve_left e
      --> T : ∀ k < 3, m < ch m ∧ ch m + 1 < nn ∧ lo (iv (ch m) k) ≤ lo (iv m k) ∧ hi (iv m k) ≤ hi (iv (ch m + 1) k) ∧ (k = sp m ∧ lo (iv (ch m + 1) k) ≤ hi (iv (ch m) k) ∨ iv (ch m) k = iv m k ∧ iv (ch m + 1) k = iv m k)
      obtain ⟨t1, t2, -⟩ := T 0 (by simp)
      --> t1 : m < ch m;  t2 : ch m + 1 < nn
      rcases le_total (X (sp m)) (hi (iv (ch m) (sp m))) with l | l
      --> l : X (sp m) ≤ hi (iv (ch m) (sp m))
      · refine ih (ch m) (by omega) (by omega) fun k hk => ?_
        --> k : ℕ;  hk : k < 3  ⊢ lo (iv (ch m) k) ≤ X k ∧ X k ≤ hi (iv (ch m) k)
        obtain ⟨-, -, p, q, ⟨rfl, r⟩ | ⟨r, -⟩⟩ := T k hk
        --> hk : sp m < 3;  p : lo (iv (ch m) (sp m)) ≤ lo (iv m (sp m))
        --> q : hi (iv m (sp m)) ≤ hi (iv (ch m + 1) (sp m))
        --> r : lo (iv (ch m + 1) (sp m)) ≤ hi (iv (ch m) (sp m))
        --> ⊢ lo (iv (ch m) (sp m)) ≤ X (sp m) ∧ X (sp m) ≤ hi (iv (ch m) (sp m))
        · exact ⟨p.trans (hx _ hk).1, l⟩
        --> p : lo (iv (ch m) k) ≤ lo (iv m k);  q : hi (iv m k) ≤ hi (iv (ch m + 1) k);  r : iv (ch m) k = iv m k
        · rw [r]; /-> ⊢ lo (iv m k) ≤ X k ∧ X k ≤ hi (iv m k) -/ exact hx k hk
      --> l : hi (iv (ch m) (sp m)) ≤ X (sp m)
      · refine ih (ch m + 1) t2 (by omega) fun k hk => ?_
        --> k : ℕ;  hk : k < 3  ⊢ lo (iv (ch m + 1) k) ≤ X k ∧ X k ≤ hi (iv (ch m + 1) k)
        obtain ⟨-, -, p, q, ⟨rfl, r⟩ | ⟨-, r⟩⟩ := T k hk
        --> hk : sp m < 3;  p : lo (iv (ch m) (sp m)) ≤ lo (iv m (sp m))
        --> q : hi (iv m (sp m)) ≤ hi (iv (ch m + 1) (sp m))
        --> r : lo (iv (ch m + 1) (sp m)) ≤ hi (iv (ch m) (sp m))
        --> ⊢ lo (iv (ch m + 1) (sp m)) ≤ X (sp m) ∧ X (sp m) ≤ hi (iv (ch m + 1) (sp m))
        · exact ⟨r.trans l, (hx _ hk).2.trans q⟩
        --> p : lo (iv (ch m) k) ≤ lo (iv m k);  q : hi (iv m k) ≤ hi (iv (ch m + 1) k)
        --> r : iv (ch m + 1) k = iv m k
        · rw [r]; exact hx k hk
  obtain ⟨m, hm, e, hx⟩ := desc nn 0 n0 (by simp) fun k hk =>
    ⟨(root k hk).1.trans (abs_le.1 (ins k hk)).1, (abs_le.1 (ins k hk)).2.trans (root k hk).2⟩
  --> m : ℕ;  hm : m < nn;  e : ch m = 0;  hx : ∀ k < 3, lo (iv m k) ≤ X k ∧ X k ≤ hi (iv m k)
  obtain ⟨hq, sub, L⟩ := (leaf m hm).resolve_left (by omega)
  --> hq : cl m < nc
  --> sub : ∀ k < 3, lo (iv (cn (cl m)) k) ≤ lo (iv m k) ∧ hi (iv m k) ≤ hi (iv (cn (cl m)) k)
  --> L : ∀ e < 2, ∀ f < 2, ∀ h < 2, 0 ≤ c0 + ∑ g ∈ range n, far (cl m) g - ∑ i ∈ range (ln (cl m)), far (cl m) (ix (cl m) i) + ∑ i ∈ range (ln (cl m)), c (ix (cl m) i) * B (iv m 0) e (ix (cl m) i) * B (iv m 1) f (ix (cl m) i) * B (iv m 2) h (ix (cl m) i)
  generalize cl m = q at hq sub L
  --> q : ℕ;  hq : q < nc;  sub : ∀ k < 3, lo (iv (cn q) k) ≤ lo (iv m k) ∧ hi (iv m k) ≤ hi (iv (cn q) k)
  --> L : ∀ e < 2, ∀ f < 2, ∀ h < 2, 0 ≤ c0 + ∑ g ∈ range n, far q g - ∑ i ∈ range (ln q), far q (ix q i) + ∑ i ∈ range (ln q), c (ix q i) * B (iv m 0) e (ix q i) * B (iv m 1) f (ix q i) * B (iv m 2) h (ix q i)
  have key : ∑ i ∈ range (ln q), (c (ix q i) * sg (a (ix q i)) (z (ix q i)) x - far q (ix q i)) ≤
      ∑ g ∈ range n, (c g * sg (a g) (z g) x - far q g) := by
    rw [← sum_image (f := fun g => c g * sg (a g) (z g) x - far q g) (g := ix q)
      (StrictMonoOn.injOn fun j _ i hi l => (inj q hq i (by simpa using hi)).2 j l)]
    --> ⊢ ∑ x_1 ∈ image (ix q) (range (ln q)), (c x_1 * sg (a x_1) (z x_1) x - far q x_1) ≤ …
    refine sum_le_sum_of_subset_of_nonneg (image_subset_iff.2 fun i hi => mem_range.2 (inj q hq i (mem_range.1 hi)).1) fun g _ _ => ?_
    --> g : ℕ;  x✝¹ : g ∈ range n;  x✝ : g ∉ image (ix q) (range (ln q))
    --> ⊢ 0 ≤ c g * sg (a g) (z g) x - far q g
    rw [sub_nonneg, hf]
    --> ⊢ min (c g) 0 * rexp (-a g * ∑ k ∈ range 3, gsq0 (z g k) (lo (iv (cn q) k)) (hi (iv (cn q) k))) ≤ c g * sg (a g) (z g) x
    refine le_trans (mul_le_mul_of_nonpos_left (Real.exp_le_exp.2 ?_) (min_le_right _ _)) (mul_le_mul_of_nonneg_right (min_le_left _ 0) (Real.exp_pos _).le)
    --> ⊢ -a g * ‖x - pt (z g)‖ ^ 2 ≤ -a g * ∑ k ∈ range 3, gsq0 (z g k) (lo (iv (cn q) k)) (hi (iv (cn q) k))
    refine mul_le_mul_of_nonpos_left ((sum_le_sum fun k hk => (gsq_le (x := X k) ⟨(sub k (mem_range.1 hk)).1.trans (hx k (mem_range.1 hk)).1,
      (hx k (mem_range.1 hk)).2.trans (sub k (mem_range.1 hk)).2⟩).1).trans_eq ?_) (neg_nonpos.2 (ha g))
    --> ⊢ ∑ i ∈ range 3, (X i - z g i) ^ 2 = ‖x - pt (z g)‖ ^ 2
    rw [nr]; /-> ⊢ ∑ i ∈ range 3, (X i - z g i) ^ 2 = (X 0 - z g 0) ^ 2 + (X 1 - z g 1) ^ 2 + (X 2 - z g 2) ^ 2 -/ simp only [sum_range_succ, sum_range_zero, zero_add]
  simp only [sum_sub_distrib] at key
  --> key : ∑ x_1 ∈ range (ln q), c (ix q x_1) * sg (a (ix q x_1)) (z (ix q x_1)) x - ∑ x ∈ range (ln q), far q (ix q x) ≤ ∑ x_1 ∈ range n, c x_1 * sg (a x_1) (z x_1) x - ∑ x ∈ range n, far q x
  suffices 0 ≤ c0 + ∑ g ∈ range n, far q g - ∑ i ∈ range (ln q), far q (ix q i) + ∑ i ∈ range (ln q), c (ix q i) * sg (a (ix q i)) (z (ix q i)) x by linarith
  generalize c0 + ∑ g ∈ range n, far q g - ∑ i ∈ range (ln q), far q (ix q i) = c1 at L ⊢
  --> c1 : ℝ;  L : ∀ e < 2, ∀ f < 2, ∀ h < 2, 0 ≤ c1 + …
  --> ⊢ 0 ≤ c1 + ∑ i ∈ range (ln q), c (ix q i) * sg (a (ix q i)) (z (ix q i)) x
  have T (k) (hk : k < 3) : ∃ w : ℕ → ℝ, (∀ e, 0 ≤ w e) ∧ w 0 = 1 - w 1 ∧ ∀ g,
      if c g < 0 then Real.exp (-a g * (X k - z g k) ^ 2) ≤ w 0 * B (iv m k) 0 g + w 1 * B (iv m k) 1 g
      else 0 ≤ w 0 * B (iv m k) 0 g + w 1 * B (iv m k) 1 g ∧ w 0 * B (iv m k) 0 g + w 1 * B (iv m k) 1 g ≤ Real.exp (-a g * (X k - z g k) ^ 2) := by
    obtain ⟨a1, lh, -⟩ := tree m hm k hk
    --> a1 : ax (iv m k) = k;  lh : lo (iv m k) < hi (iv m k)
    have D := sub_pos.2 lh
    --> D : 0 < hi (iv m k) - lo (iv m k)
    have t0 := div_nonneg (sub_nonneg.2 (hx k hk).1) D.le
    --> t0 : 0 ≤ (X k - lo (iv m k)) / (hi (iv m k) - lo (iv m k))
    have t1 := (div_le_one D).2 (sub_le_sub_right (hx k hk).2 (lo (iv m k)))
    --> t1 : (X k - lo (iv m k)) / (hi (iv m k) - lo (iv m k)) ≤ 1
    have t2 := div_mul_cancel₀ (X k - lo (iv m k)) D.ne'
    --> t2 : (X k - lo (iv m k)) / (hi (iv m k) - lo (iv m k)) * (hi (iv m k) - lo (iv m k)) = X k - lo (iv m k)
    generalize (X k - lo (iv m k)) / _ = t at t0 t1 t2
    --> t : ℝ;  t0 : 0 ≤ t;  t1 : t ≤ 1;  t2 : t * (hi (iv m k) - lo (iv m k)) = X k - lo (iv m k)
    refine ⟨fun e => if e = 0 then 1 - t else t, fun e => by beta_reduce; split_ifs <;> linarith, rfl, fun g => ?_⟩
    --> g : ℕ  ⊢ (long)
    have := gbnd_ok (c g) (z g k) (ha g) lh t0 t1
    rw [t2, add_sub_cancel] at this
    simpa only [hB, a1, if_true, one_ne_zero, if_false] using this
  obtain ⟨u, u0, u1, hu⟩ := T 0 (by simp)
  --> u : ℕ → ℝ;  u0 : ∀ (e : ℕ), 0 ≤ u e;  u1 : u 0 = 1 - u 1
  --> hu : ∀ (g : ℕ), if c g < 0 then rexp (-a g * (X 0 - z g 0) ^ 2) ≤ u 0 * B (iv m 0) 0 g + u 1 * B (iv m 0) 1 g else 0 ≤ u 0 * B (iv m 0) 0 g + u 1 * B (iv m 0) 1 g ∧ u 0 * B (iv m 0) 0 g + u 1 * B (iv m 0) 1 g ≤ rexp (-a g * (X 0 - z g 0) ^ 2)
  obtain ⟨v, v0, v1, hv⟩ := T 1 (by simp)
  --> v : ℕ → ℝ;  v0 : ∀ (e : ℕ), 0 ≤ v e;  v1 : v 0 = 1 - v 1
  --> hv : ∀ (g : ℕ), if c g < 0 then rexp (-a g * (X 1 - z g 1) ^ 2) ≤ v 0 * B (iv m 1) 0 g + v 1 * B (iv m 1) 1 g else 0 ≤ v 0 * B (iv m 1) 0 g + v 1 * B (iv m 1) 1 g ∧ v 0 * B (iv m 1) 0 g + v 1 * B (iv m 1) 1 g ≤ rexp (-a g * (X 1 - z g 1) ^ 2)
  obtain ⟨w, w0, w1, hw⟩ := T 2 (by simp)
  --> w : ℕ → ℝ;  w0 : ∀ (e : ℕ), 0 ≤ w e;  w1 : w 0 = 1 - w 1
  --> hw : ∀ (g : ℕ), if c g < 0 then rexp (-a g * (X 2 - z g 2) ^ 2) ≤ w 0 * B (iv m 2) 0 g + w 1 * B (iv m 2) 1 g else 0 ≤ w 0 * B (iv m 2) 0 g + w 1 * B (iv m 2) 1 g ∧ w 0 * B (iv m 2) 0 g + w 1 * B (iv m 2) 1 g ≤ rexp (-a g * (X 2 - z g 2) ^ 2)
  have S := sum_nonneg (s := range 2) fun e he => sum_nonneg (s := range 2) fun f hf => sum_nonneg (s := range 2) fun h hh =>
    mul_nonneg (mul_nonneg (mul_nonneg (u0 e) (v0 f)) (w0 h)) (L e (mem_range.1 he) f (mem_range.1 hf) h (mem_range.1 hh))
  --> S : 0 ≤ ∑ i ∈ range 2, ∑ i_1 ∈ range 2, ∑ i_2 ∈ range 2, u i * v i_1 * w i_2 * (c1 + ∑ i_3 ∈ range (ln q), c (ix q i_3) * B (iv m 0) i (ix q i_3) * B (iv m 1) i_1 (ix q i_3) * B (iv m 2) i_2 (ix q i_3))
  simp only [mul_add, sum_add_distrib] at S
  --> S : 0 ≤ ∑ x ∈ range 2, ∑ x_1 ∈ range 2, ∑ x_2 ∈ range 2, u x * v x_1 * w x_2 * c1 + ∑ x ∈ range 2, ∑ x_1 ∈ range 2, ∑ x_2 ∈ range 2, u x * v x_1 * w x_2 * ∑ i ∈ range (ln q), c (ix q i) * B (iv m 0) x (ix q i) * B (iv m 1) x_1 (ix q i) * B (iv m 2) x_2 (ix q i)
  simp only [sum_range_succ _ 1, sum_range_one, mul_sum, ← sum_add_distrib] at S
  refine S.trans (add_le_add (le_of_eq (by rw [u1, v1, w1]; ring)) (sum_le_sum fun i _ => ?_))
  --> i : ℕ;  x✝ : i ∈ range (ln q)  ⊢ (long)
  generalize ix q i = g
  --> g : ℕ  ⊢ (long)
  refine le_of_eq_of_le (b := c g * ((u 0 * B (iv m 0) 0 g + u 1 * B (iv m 0) 1 g) * (v 0 * B (iv m 1) 0 g + v 1 * B (iv m 1) 1 g) *
    (w 0 * B (iv m 2) 0 g + w 1 * B (iv m 2) 1 g))) (by ring) ?_
  --> ⊢ c g * ((u 0 * B (iv m 0) 0 g + u 1 * B (iv m 0) 1 g) * (v 0 * B (iv m 1) 0 g + v 1 * B (iv m 1) 1 g) * (w 0 * B (iv m 2) 0 g + w 1 * B (iv m 2) 1 g)) ≤ c g * sg (a g) (z g) x
  rw [sg, nr, mul_add (-a g), mul_add (-a g), Real.exp_add, Real.exp_add]
  --> ⊢ … ≤ c g * (rexp (-a g * (X 0 - z g 0) ^ 2) * rexp (-a g * (X 1 - z g 1) ^ 2) * rexp (-a g * (X 2 - z g 2) ^ 2))
  have a := hu g; have b := hv g; have d := hw g
  --> ha : ∀ (g : ℕ), 0 ≤ a✝ g;  out : 0 ≤ c0 + ∑ g ∈ range n, gout (c g) (a✝ g) (z g 0) (z g 1) (z g 2)
  --> hB : ∀ (j e g : ℕ), B j e g = gbnd (c g) (a✝ g) (z g (ax j)) (lo j) (hi j) e
  --> hf : ∀ (q g : ℕ), far q g = min (c g) 0 * rexp (-a✝ g * …)
  --> key : ∑ x_1 ∈ range (ln q), c (ix q x_1) * sg (a✝ (ix q x_1)) (z (ix q x_1)) x - ∑ x ∈ range (ln q), far q (ix q x) ≤ ∑ x_1 ∈ range n, c x_1 * sg (a✝ x_1) (z x_1) x - ∑ x ∈ range n, far q x
  --> T : ∀ k < 3, ∃ w, (∀ (e : ℕ), 0 ≤ w e) ∧ w 0 = 1 - w 1 ∧ ∀ (g : ℕ), if c g < 0 then rexp (-a✝ g * (X k - z g k) ^ 2) ≤ … else … ∧ … ≤ rexp (-a✝ g * (X k - z g k) ^ 2)
  --> hu : ∀ (g : ℕ), if c g < 0 then rexp (-a✝ g * (X 0 - z g 0) ^ 2) ≤ … else … ∧ … ≤ rexp (-a✝ g * (X 0 - z g 0) ^ 2)
  --> hv : ∀ (g : ℕ), if c g < 0 then rexp (-a✝ g * (X 1 - z g 1) ^ 2) ≤ … else … ∧ … ≤ rexp (-a✝ g * (X 1 - z g 1) ^ 2)
  --> hw : ∀ (g : ℕ), if c g < 0 then rexp (-a✝ g * (X 2 - z g 2) ^ 2) ≤ … else … ∧ … ≤ rexp (-a✝ g * (X 2 - z g 2) ^ 2)
  --> a : if c g < 0 then rexp (-a✝ g * (X 0 - z g 0) ^ 2) ≤ u 0 * B (iv m 0) 0 g + u 1 * B (iv m 0) 1 g else 0 ≤ u 0 * B (iv m 0) 0 g + u 1 * B (iv m 0) 1 g ∧ u 0 * B (iv m 0) 0 g + u 1 * B (iv m 0) 1 g ≤ rexp (-a✝ g * (X 0 - z g 0) ^ 2)
  --> b : if c g < 0 then rexp (-a✝ g * (X 1 - z g 1) ^ 2) ≤ v 0 * B (iv m 1) 0 g + v 1 * B (iv m 1) 1 g else 0 ≤ v 0 * B (iv m 1) 0 g + v 1 * B (iv m 1) 1 g ∧ v 0 * B (iv m 1) 0 g + v 1 * B (iv m 1) 1 g ≤ rexp (-a✝ g * (X 1 - z g 1) ^ 2)
  --> d : if c g < 0 then rexp (-a✝ g * (X 2 - z g 2) ^ 2) ≤ w 0 * B (iv m 2) 0 g + w 1 * B (iv m 2) 1 g else 0 ≤ w 0 * B (iv m 2) 0 g + w 1 * B (iv m 2) 1 g ∧ w 0 * B (iv m 2) 0 g + w 1 * B (iv m 2) 1 g ≤ rexp (-a✝ g * (X 2 - z g 2) ^ 2)
  --> ⊢ … ≤ c g * (rexp (-a✝ g * (X 0 - z g 0) ^ 2) * rexp (-a✝ g * (X 1 - z g 1) ^ 2) * rexp (-a✝ g * (X 2 - z g 2) ^ 2))
  have p (x : ℝ) := (Real.exp_pos x).le
  --> p : ∀ (x : ℝ), 0 ≤ rexp x
  split_ifs at a b d with s
  --> s : c g < 0;  a : rexp (-a✝ g * (X 0 - z g 0) ^ 2) ≤ u 0 * B (iv m 0) 0 g + u 1 * B (iv m 0) 1 g
  --> b : rexp (-a✝ g * (X 1 - z g 1) ^ 2) ≤ v 0 * B (iv m 1) 0 g + v 1 * B (iv m 1) 1 g
  --> d : rexp (-a✝ g * (X 2 - z g 2) ^ 2) ≤ w 0 * B (iv m 2) 0 g + w 1 * B (iv m 2) 1 g
  · exact mul_le_mul_of_nonpos_left (mul_le_mul (mul_le_mul a b (p _) ((p _).trans a)) d (p _) (mul_nonneg ((p _).trans a) ((p _).trans b))) s.le
  --> s : ¬c g < 0
  --> a : 0 ≤ u 0 * B (iv m 0) 0 g + u 1 * B (iv m 0) 1 g ∧ u 0 * B (iv m 0) 0 g + u 1 * B (iv m 0) 1 g ≤ rexp (-a✝ g * (X 0 - z g 0) ^ 2)
  --> b : 0 ≤ v 0 * B (iv m 1) 0 g + v 1 * B (iv m 1) 1 g ∧ v 0 * B (iv m 1) 0 g + v 1 * B (iv m 1) 1 g ≤ rexp (-a✝ g * (X 1 - z g 1) ^ 2)
  --> d : 0 ≤ w 0 * B (iv m 2) 0 g + w 1 * B (iv m 2) 1 g ∧ w 0 * B (iv m 2) 0 g + w 1 * B (iv m 2) 1 g ≤ rexp (-a✝ g * (X 2 - z g 2) ^ 2)
  · exact mul_le_mul_of_nonneg_left (mul_le_mul (mul_le_mul a.2 b.2 b.1 (p _)) d.2 d.1 (by positivity)) (not_lt.1 s)

theorem poincare {a : ℝ} (ha : 0 < a) (z : ℕ → ℝ) {r : Space → ℝ} (hr : Trial r) :
    ∫ x, sg a z x * r x ^ 2 ≤ 1 / (2 * a) * (∫ x, sg a z x * gradSq r x) + √(a / π) ^ 3 * ov (sg a z) r ^ 2 := by
  have h := gaussian_poincare ha (pt z) 1 hr
  --> h : (2 * a * ↑1 * ∫ (x : Space), rexp (-a * ‖x - pt z‖ ^ 2) * r x ^ 2) - ∑ m ∈ shellsBelow 1, 2 * a * (↑1 - ↑(m 0) - ↑(m 1) - ↑(m 2)) * (∫ (x : Space), oscillatorState (fun x => a) (pt z) m x * rexp (-(a / 2) * ‖x - pt z‖ ^ 2) * r x) ^ 2 ≤ ∫ (x : Space), rexp (-a * ‖x - pt z‖ ^ 2) * gradSq r x
  have s : shellsBelow 1 = {fun _ => 0} := by decide
  --> s : shellsBelow 1 = {fun x => 0}
  have e (x) : oscillatorState (fun _ => a) (pt z) (fun _ => 0) x * Real.exp (-(a / 2) * ‖x - pt z‖ ^ 2) * r x =
      √√(a / π) ^ 3 * (sg a z x * r x) := by
    have : sg a z x = Real.exp (-(a / 2) * ‖x - pt z‖ ^ 2) * Real.exp (-(a / 2) * ‖x - pt z‖ ^ 2) := by
      rw [← Real.exp_add, sg]; congr 1; /-> ⊢ -a * ‖x - pt z‖ ^ 2 = -(a / 2) * ‖x - pt z‖ ^ 2 + -(a / 2) * ‖x - pt z‖ ^ 2 -/ ring
    rw [this, oscillatorState_eq]; simp [Numerics.qm_oscillator]; /-> ⊢ √√(a / π) ^ 3 * rexp (-(a / 2 * ‖x - pt z‖ ^ 2)) * rexp (-(a / 2 * ‖x - pt z‖ ^ 2)) * r x = √√(a / π) ^ 3 * (rexp (-(a / 2 * ‖x - pt z‖ ^ 2)) * rexp (-(a / 2 * ‖x - pt z‖ ^ 2)) * r x) -/ ring
  --> e : ∀ (x : Space), oscillatorState (fun x => a) (pt z) (fun x => 0) x * rexp (-(a / 2) * ‖x - pt z‖ ^ 2) * r x = √√(a / π) ^ 3 * (sg a z x * r x)
  simp only [s, sum_singleton, e, integral_const_mul, mul_pow] at h
  --> h : … - 2 * a * (↑1 - ↑0 - ↑0 - ↑0) * ((√√(a / π) ^ 3) ^ 2 * (∫ (a_1 : Space), sg a z a_1 * r a_1) ^ 2) ≤ …
  rw [pow_right_comm, Real.sq_sqrt (Real.sqrt_nonneg _)] at h
  --> h : … - 2 * a * (↑1 - ↑0 - ↑0 - ↑0) * (√(a / π) ^ 3 * …) ≤ …
  refine le_of_mul_le_mul_left ?_ (show 0 < 2 * a by positivity)
  --> ⊢ 2 * a * ∫ (x : Space), sg a z x * r x ^ 2 ≤ 2 * a * (… + √(a / π) ^ 3 * ov (sg a z) r ^ 2)
  rw [mul_add, ← mul_assoc (2 * a) (1 / _), mul_one_div_cancel (by positivity)]
  --> ⊢ … ≤ (1 * …) + 2 * a * (√(a / π) ^ 3 * ov (sg a z) r ^ 2)
  simp only [ov, sg] at h ⊢
  --> h : … - 2 * a * (↑1 - ↑0 - ↑0 - ↑0) * (√(a / π) ^ 3 * (∫ (a_1 : Space), rexp (-a * ‖a_1 - pt z‖ ^ 2) * r a_1) ^ 2) ≤ …
  --> ⊢ 2 * a * ∫ (x : Space), rexp (-a * ‖x - pt z‖ ^ 2) * r x ^ 2 ≤ (1 * ∫ (x : Space), rexp (-a * ‖x - pt z‖ ^ 2) * gradSq r x) + 2 * a * (√(a / π) ^ 3 * (∫ (y : Space), rexp (-a * ‖y - pt z‖ ^ 2) * r y) ^ 2)
  push_cast at h; /-> h : (2 * a * 1 * …) - 2 * a * (1 - 0 - 0 - 0) * … ≤ … -/ linarith

end W
end
end

-- Module Baz
section
open MeasureTheory Real Finset QM QM.Fock
open Numerics (psd)
noncomputable section
namespace W

def KK (n : ℕ) (c t : ℕ → ℝ) (f g : Space → ℝ) : ℝ := ∑ j ∈ range n, c j * pr (t j) f g
def gsum (n : ℕ) (c t : ℕ → ℝ) (r : ℝ) : ℝ := ∑ j ∈ range n, c j * Real.exp (-t j * r ^ 2)

theorem slow_gsum {E : Type*} [NormedAddCommGroup E] [MeasurableSpace E] {A : E → ℝ} (hA : Measurable A) (n c) {t : ℕ → ℝ}
    (ht : ∀ j, 0 ≤ t j) : Slow fun x => gsum n c t (A x) :=
  ⟨by unfold gsum; fun_prop, ∑ j ∈ range n, |c j|, 0, fun x => by
    --> ⊢ |gsum n c t (A x)| ≤ (∑ j ∈ range n, |c j|) * (1 + ‖x‖) ^ 0
    rw [pow_zero, mul_one]
    --> ⊢ |gsum n c t (A x)| ≤ ∑ j ∈ range n, |c j|
    exact (abs_sum_le_sum_abs _ _).trans (sum_le_sum fun j _ => by
      --> j : ℕ;  x✝ : j ∈ range n  ⊢ |c j * rexp (-t j * A x ^ 2)| ≤ |c j|
      rw [abs_mul, Real.abs_exp]; /-> ⊢ |c j| * rexp (-t j * A x ^ 2) ≤ |c j| -/ exact mul_le_of_le_one_right (abs_nonneg _) (gauss_le_one (ht j) _))⟩

theorem bil_KK (n c) {t : ℕ → ℝ} (ht : ∀ j, 0 ≤ t j) : IsBil (KK n c t) := by
  refine ⟨fun {g} hg m x f hf => ?_, fun hf hg => sum_cg fun j _ => by rw [pr_comm (ht j) hf.integrable hg.integrable]⟩
  --> g : Space → ℝ;  hg : Trial g;  m : ℕ;  x : ℕ → ℝ;  f : ℕ → Space → ℝ;  hf : ∀ (a : ℕ), Trial (f a)
  --> ⊢ (fun x => KK n c t x g) (lc m x f) = ∑ a ∈ range m, x a * (fun x => KK n c t x g) (f a)
  simp only [KK, mul_sum]; rw [sum_comm]; refine sum_cg fun j _ => ?_
  --> j : ℕ;  x✝ : j < n
  --> ⊢ c j * pr (t j) (lc m x f) g = ∑ x_1 ∈ range m, x x_1 * (c j * pr (t j) (f x_1) g)
  simp only [pr_eq (ht j) (hf _).integrable hg.integrable, pr_eq (ht j) (trial_lc hf).integrable hg.integrable, ← integral_const_mul]
  --> ⊢ ∫ (a : Space × Space), c j * (lc m x f a.1 * g a.2 * rexp (-t j * ‖a.1 - a.2‖ ^ 2)) ∂volume.prod volume = ∑ x_1 ∈ range m, ∫ (a : Space × Space), x x_1 * (c j * (f x_1 a.1 * g a.2 * rexp (-t j * ‖a.1 - a.2‖ ^ 2))) ∂volume.prod volume
  rw [← integral_finsetSum _ fun a _ => ((pr_int (ht j) (hf a).integrable hg.integrable).const_mul _).const_mul _]
  --> ⊢ … = ∫ (a : Space × Space), ∑ i ∈ range m, x i * (c j * (f i a.1 * g a.2 * rexp (-t j * ‖a.1 - a.2‖ ^ 2))) ∂volume.prod volume
  congr 1; ext z; simp only [lc, sum_mul, mul_sum]; /-> z : Space × Space  ⊢ ∑ i ∈ range m, c j * (x i * f i z.1 * g z.2 * rexp (-t j * ‖z.1 - z.2‖ ^ 2)) = ∑ i ∈ range m, x i * (c j * (f i z.1 * g z.2 * rexp (-t j * ‖z.1 - z.2‖ ^ 2))) -/ sums

theorem trial_mul {f g : Space → ℝ} (hf : Trial f) (hg : Trial g) : Trial (f * g) := hf.mul_tempered hg.tempered

structure Inv (w : ℝ → ℝ) (n : ℕ) (c t : ℕ → ℝ) : Prop where
  t0 : ∀ j, 0 ≤ t j
  wt : Weight fun y : Config 2 => w ‖y 0 - y 1‖
  le : ∀ r > 0, 0 < w r ∧ 1 ≤ gsum n c t r * w r

variable {w : ℝ → ℝ} {nu : ℕ} {uc ut : ℕ → ℝ}

theorem Inv.baz (h : Inv w nu uc ut) {ι : Type} (S : Finset ι) (k : ι → ℝ) {f g : ι → Space → ℝ} (hf : ∀ a, Trial (f a))
    (hg : ∀ a, Trial (g a)) {u : Config 2 → ℝ} (hu : Trial u) :
    2 * ∑ a ∈ S, k a * amp u (f a) (g a) - ∑ a ∈ S, k a * ∑ b ∈ S, k b * KK nu uc ut (f a * f b) (g a * g b) ≤
      ∫ y, w ‖y 0 - y 1‖ * u y ^ 2 := by
  obtain ⟨F, hF⟩ : ∃ F : ι → Config 2 → ℝ, ∀ a y, f a (y 0) * g a (y 1) = F a y := ⟨_, fun _ _ => rfl⟩
  have tF (a) : Trial (F a) := by
    have h1 := hf a; have h2 := hg a
    --> h1 : Trial (f a);  h2 : Trial (g a)
    rw [← funext (hF a)]; generalize f a = p at *; generalize g a = q at *; /-> p : Space → ℝ;  h1 : Trial p;  q : Space → ℝ;  h2 : Trial q  ⊢ Trial fun x => p (x 0) * q (x 1) -/ fun_prop
  obtain ⟨U, hU⟩ : ∃ U : Config 2 → ℝ, ∀ y, gsum nu uc ut ‖y 0 - y 1‖ = U y := ⟨_, fun _ => rfl⟩
  have sU : Slow U := funext hU ▸ slow_gsum (by fun_prop) nu uc h.t0
  have e (a b) : KK nu uc ut (f a * f b) (g a * g b) = ∫ y, U y * (F a y * F b y) := by
    have i1 := (trial_mul (hf a) (hf b)).integrable
    --> i1 : Integrable (f a * f b) volume
    have i2 := (trial_mul (hg a) (hg b)).integrable
    --> i2 : Integrable (g a * g b) volume
    simp only [KK, pr_eq (h.t0 _) i1 i2, ← integral_const_mul]
    --> ⊢ ∑ x ∈ range nu, ∫ (a_1 : Space × Space), uc x * ((f a * f b) a_1.1 * (g a * g b) a_1.2 * rexp (-ut x * ‖a_1.1 - a_1.2‖ ^ 2)) ∂volume.prod volume = …
    rw [← integral_finsetSum _ fun j _ => (pr_int (h.t0 j) i1 i2).const_mul _]
    --> ⊢ ∫ (a_1 : Space × Space), ∑ i ∈ range nu, uc i * (… * rexp (-ut i * ‖a_1.1 - a_1.2‖ ^ 2)) ∂volume.prod volume = …
    refine ((volume_preserving_finTwoArrow Space).integral_comp' _).symm.trans ?_
    --> ⊢ ∫ (x : Fin 2 → Space), ∑ i ∈ range nu, uc i * ((f a * f b) (MeasurableEquiv.finTwoArrow x).1 * (g a * g b) (MeasurableEquiv.finTwoArrow x).2 * rexp (-ut i * ‖(MeasurableEquiv.finTwoArrow x).1 - (MeasurableEquiv.finTwoArrow x).2‖ ^ 2)) = …
    congr 1; ext y
    --> y : Fin 2 → Space
    --> ⊢ ∑ i ∈ range nu, uc i * ((f a * f b) (MeasurableEquiv.finTwoArrow y).1 * (g a * g b) (MeasurableEquiv.finTwoArrow y).2 * rexp (-ut i * ‖(MeasurableEquiv.finTwoArrow y).1 - (MeasurableEquiv.finTwoArrow y).2‖ ^ 2)) = U y * (F a y * F b y)
    simp only [← hU, ← hF, gsum, sum_mul, MeasurableEquiv.finTwoArrow_apply, Pi.mul_apply]; /-> ⊢ ∑ x ∈ range nu, uc x * (f a (y 0) * f b (y 0) * (g a (y 1) * g b (y 1)) * rexp (-ut x * ‖y 0 - y 1‖ ^ 2)) = ∑ i ∈ range nu, uc i * rexp (-ut i * ‖y 0 - y 1‖ ^ 2) * (f a (y 0) * g a (y 1) * (f b (y 0) * g b (y 1))) -/ sums
  have := integral_mono_ae (μ := volume) (g := fun y : Config 2 => w ‖y 0 - y 1‖ * u y ^ 2)
    (f := fun y => 2 * ∑ a ∈ S, k a * (F a y * u y) - ∑ a ∈ S, k a * ∑ b ∈ S, k b * (U y * (F a y * F b y)))
    (by fun_prop) (h.wt.mul_rapid (by fun_prop)).integrable (by
      --> ⊢ (fun y => 2 * ∑ a ∈ S, k a * (F a y * u y) - ∑ a ∈ S, k a * ∑ b ∈ S, k b * (U y * (F a y * F b y))) ≤ᵐ[volume] fun y => w ‖y 0 - y 1‖ * u y ^ 2
      filter_upwards [ae_distinct (N := 2)] with y hy
      --> y : Config 2;  hy : ∀ (i j : Fin 2), i ≠ j → y i ≠ y j  ⊢ … ≤ w ‖y 0 - y 1‖ * u y ^ 2
      obtain ⟨w0, w1⟩ := h.le ‖y 0 - y 1‖ (norm_sub_pos_iff.2 (hy 0 1 (by simp)))
      --> w0 : 0 < w ‖y 0 - y 1‖;  w1 : 1 ≤ gsum nu uc ut ‖y 0 - y 1‖ * w ‖y 0 - y 1‖
      rw [hU] at w1
      --> w1 : 1 ≤ U y * w ‖y 0 - y 1‖
      have e1 : ∑ a ∈ S, k a * ∑ b ∈ S, k b * (U y * (F a y * F b y)) = U y * (∑ a ∈ S, k a * F a y) ^ 2 := by
        rw [sq, sum_mul_sum]; simp only [mul_sum]; /-> ⊢ ∑ x ∈ S, ∑ i ∈ S, k x * (k i * (U y * (F x y * F i y))) = ∑ x ∈ S, ∑ i ∈ S, U y * (k x * F x y * (k i * F i y)) -/ exact sum_congr rfl fun _ _ => sum_congr rfl fun _ _ => by ring
      rw [e1]; simp only [← mul_assoc, ← sum_mul]
      --> ⊢ (2 * ∑ i ∈ S, k i * F i y) * u y - U y * (∑ a ∈ S, k a * F a y) ^ 2 ≤ w ‖y 0 - y 1‖ * u y ^ 2
      generalize ∑ a ∈ S, k a * F a y = G
      --> G : ℝ  ⊢ 2 * G * u y - U y * G ^ 2 ≤ w ‖y 0 - y 1‖ * u y ^ 2
      refine le_of_mul_le_mul_left ?_ w0
      --> ⊢ w ‖y 0 - y 1‖ * (2 * G * u y - U y * G ^ 2) ≤ w ‖y 0 - y 1‖ * (w ‖y 0 - y 1‖ * u y ^ 2)
      linarith [sq_nonneg (w ‖y 0 - y 1‖ * u y - G), mul_le_mul_of_nonneg_right w1 (sq_nonneg G)])
  --> this : ∫ (x : Config 2), 2 * ∑ a ∈ S, k a * (F a x * u x) - ∑ a ∈ S, k a * ∑ b ∈ S, k b * (U x * (F a x * F b x)) ≤ ∫ (x : Config 2), w ‖x 0 - x 1‖ * u x ^ 2
  simp (disch := fun_prop) only [integral_sub, integral_const_mul, integral_finsetSum] at this
  --> this : (2 * ∑ x ∈ S, k x * ∫ (a : Config 2), F x a * u a) - ∑ x ∈ S, k x * ∑ x_1 ∈ S, k x_1 * ∫ (a : Config 2), U a * (F x a * F x_1 a) ≤ …
  simpa only [e, amp, hF] using this

abbrev T4 := ℕ → ℕ → ℕ → ℕ → ℝ
def d2 (M : ℕ) (a f : ℕ → ℕ → ℝ) : ℝ := ∑ p ∈ range M, ∑ q ∈ range M, a p q * f p q
def b2 (M : ℕ) (X : T4) (a b : ℕ → ℕ → ℝ) : ℝ := d2 M a fun p q => d2 M b (X p q)
def v1 (M : ℕ) (φ : ℕ → Space → ℝ) (Ψ : Fock) (h : ℕ → ℕ → ℝ) : ℝ := ∑ p ∈ range M, ∑ q ∈ range M, h p q * g1 Ψ (φ p) (φ q)
def v2 (M : ℕ) (φ : ℕ → Space → ℝ) (Ψ : Fock) (Z : T4) : ℝ :=
  ∑ p ∈ range M, ∑ q ∈ range M, ∑ r ∈ range M, ∑ s ∈ range M, Z p q r s * g2 Ψ (φ p) (φ q) (φ r) (φ s)

def FinOK (M : ℕ) (U Ue X : T4) (s : ℝ) : Prop := ∀ v : ℕ → ℕ → ℝ, (∀ p q, v q p = s * v p q) →
  ∃ y, 0 ≤ 2 * d2 M y v - b2 M U y y - 2 * b2 M Ue v y + b2 M X v v

def blk (P Q : ℕ → ℕ) (s : ℝ) (X : T4) (k l : ℕ) : ℝ :=
  X (P k) (Q k) (P l) (Q l) + X (Q k) (P k) (Q l) (P l) + s * (X (P k) (Q k) (Q l) (P l) + X (Q k) (P k) (P l) (Q l))

theorem FinOK.cg {M U Ue X s} {U' Ue' X' : T4} (h : FinOK M U Ue X s)
    (e : ∀ p < M, ∀ q < M, ∀ r < M, ∀ t < M, U' p q r t = U p q r t ∧ Ue' p q r t = Ue p q r t ∧ X' p q r t = X p q r t) :
    FinOK M U' Ue' X' s := fun v hv => by
  --> ⊢ ∃ y, 0 ≤ 2 * d2 M y v - b2 M U' y y - 2 * b2 M Ue' v y + b2 M X' v v
  have c {X X' : T4} (e : ∀ p < M, ∀ q < M, ∀ r < M, ∀ t < M, X' p q r t = X p q r t) (a b) : b2 M X' a b = b2 M X a b :=
    sum_cg fun p hp => sum_cg fun q hq => congrArg _ (sum_cg fun r hr => sum_cg fun t ht => congrArg _ (e p hp q hq r hr t ht))
  simp only [c fun p hp q hq r hr t ht => (e p hp q hq r hr t ht).1, c fun p hp q hq r hr t ht => (e p hp q hq r hr t ht).2.1,
    c fun p hp q hq r hr t ht => (e p hp q hq r hr t ht).2.2]
  --> ⊢ ∃ y, 0 ≤ 2 * d2 M y v - b2 M U y y - 2 * b2 M Ue v y + b2 M X v v
  exact h v hv

theorem finOK_of_blk {M n : ℕ} {P Q : ℕ → ℕ} {s : ℝ} (hs : s = 1 ∨ s = -1) (hP : ∀ k < n, P k < M ∧ Q k < M)
    (sur : ∀ p < M, ∀ q < M, s = -1 ∧ p = q ∨ ∃ k < n, P k = p ∧ Q k = q ∨ P k = q ∧ Q k = p) {dg : ℕ → ℝ}
    (hI : ∀ k < n, ∀ l < n, blk P Q s (fun p q r t => if p = r ∧ q = t then 1 else 0) k l = if k = l then dg k else 0)
    {U Ue X : T4} {Y : ℕ → ℕ → ℝ}
    (h : psd n fun k l => 2 * (dg k * Y l k - ∑ m ∈ range n, blk P Q s Ue k m * Y l m) + blk P Q s X k l -
      bil n (blk P Q s U) (Y k) (Y l)) : FinOK M U Ue X s := by
  intro v hv
  --> v : ℕ → ℕ → ℝ;  hv : ∀ (p q : ℕ), v q p = s * v p q
  --> ⊢ ∃ y, 0 ≤ 2 * d2 M y v - b2 M U y y - 2 * b2 M Ue v y + b2 M X v v
  let Rep (F : (ℕ → ℕ → ℝ) → ℝ) (α : ℕ → ℝ) := ∀ f, F f = ∑ k ∈ range n, α k * (f (P k) (Q k) + s * f (Q k) (P k))
  have rs (F : ℕ → _) (h : ∀ p < M, ∃ α, Rep (F p) α) : ∃ α, Rep (fun f => ∑ p ∈ range M, F p f) α := by
    choose! α h using h
    --> α : ℕ → ℕ → ℝ;  h : ∀ p < M, Rep (F p) (α p)
    refine ⟨fun k => ∑ p ∈ range M, α p k, fun f => ?_⟩
    --> f : ℕ → ℕ → ℝ
    --> ⊢ (fun f => ∑ p ∈ range M, F p f) f = ∑ k ∈ range n, (fun k => ∑ p ∈ range M, α p k) k * (f (P k) (Q k) + s * f (Q k) (P k))
    simp only [sum_mul]; rw [sum_comm]; /-> ⊢ ∑ p ∈ range M, F p f = ∑ y ∈ range M, ∑ x ∈ range n, α y x * (f (P x) (Q x) + s * f (Q x) (P x)) -/ exact sum_cg fun p hp => h p hp f
  obtain ⟨α, hα⟩ := rs _ fun p hp => rs (fun q f => (v p q * f p q + v q p * f q p) / 2) fun q hq => by
    --> p : ℕ;  hp : p < M;  q : ℕ;  hq : q < M  ⊢ ∃ α, Rep (fun f => (v p q * f p q + v q p * f q p) / 2) α
    rcases sur p hp q hq with ⟨rfl, rfl⟩ | ⟨k, hk, ⟨rfl, rfl⟩ | ⟨rfl, rfl⟩⟩
    --> hs : -1 = 1 ∨ -1 = -1
    --> sur : ∀ p < M, ∀ q < M, -1 = -1 ∧ p = q ∨ ∃ k < n, P k = p ∧ Q k = q ∨ P k = q ∧ Q k = p
    --> hI : ∀ k < n, ∀ l < n, blk P Q (-1) (fun p q r t => if p = r ∧ q = t then 1 else 0) k l = if k = l then dg k else 0
    --> h : psd n fun k l => 2 * (dg k * Y l k - ∑ m ∈ range n, blk P Q (-1) Ue k m * Y l m) + blk P Q (-1) X k l - bil n (blk P Q (-1) U) (Y k) (Y l)
    --> hv : ∀ (p q : ℕ), v q p = -1 * v p q;  hq : p < M
    --> ⊢ ∃ α, Rep (fun f => (v p p * f p p + v p p * f p p) / 2) α
    · exact ⟨0, fun f => by simp [show v p p = 0 by linarith [hv p p]]⟩
    --> k : ℕ;  hk : k < n;  hp : P k < M;  hq : Q k < M
    --> ⊢ ∃ α, Rep (fun f => (v (P k) (Q k) * f (P k) (Q k) + v (Q k) (P k) * f (Q k) (P k)) / 2) α
    all_goals exact ⟨fun l => if l = k then v (P k) (Q k) / 2 else 0, fun f => by simp [hk, hv (P k) (Q k)]; ring⟩
  --> α : ℕ → ℝ
  --> hα : Rep (fun f => ∑ p ∈ range M, ∑ p_1 ∈ range M, (v p p_1 * f p p_1 + v p_1 p * f p_1 p) / 2) α
  have rv : Rep (d2 M v) α := fun f => by
    --> f : ℕ → ℕ → ℝ  ⊢ d2 M v f = ∑ k ∈ range n, α k * (f (P k) (Q k) + s * f (Q k) (P k))
    rw [← hα f]; simp only [d2, ← sum_div, sum_add_distrib]
    --> ⊢ ∑ p ∈ range M, ∑ q ∈ range M, v p q * f p q = (∑ x ∈ range M, ∑ x_1 ∈ range M, v x x_1 * f x x_1 + ∑ x ∈ range M, ∑ x_1 ∈ range M, v x_1 x * f x_1 x) / 2
    rw [sum_comm (f := fun p q => v q p * f q p)]; /-> ⊢ … = (… + ∑ y ∈ range M, ∑ x ∈ range M, v y x * f y x) / 2 -/ ring
  let β m := ∑ l ∈ range n, α l * Y l m
  let y p q := ∑ k ∈ range n, ((if P k = p then if Q k = q then β k else 0 else 0) + (if Q k = p then if P k = q then β k * s else 0 else 0))
  have ry : Rep (d2 M y) β := fun f => by
    --> f : ℕ → ℕ → ℝ  ⊢ d2 M y f = ∑ k ∈ range n, β k * (f (P k) (Q k) + s * f (Q k) (P k))
    simp only [d2, y, sum_mul]; rw [← sum_rot]
    --> ⊢ ∑ m ∈ range n, ∑ i ∈ range M, ∑ j ∈ range M, ((if P m = i then if Q m = j then β m else 0 else 0) + if Q m = i then if P m = j then β m * s else 0 else 0) * f i j = …
    refine sum_cg fun k hk => ?_
    --> k : ℕ;  hk : k < n
    --> ⊢ ∑ i ∈ range M, ∑ j ∈ range M, ((if P k = i then if Q k = j then β k else 0 else 0) + if Q k = i then if P k = j then β k * s else 0 else 0) * f i j = …
    simp [add_mul, sum_add_distrib, hP k hk]; /-> ⊢ β k * f (P k) (Q k) + β k * s * f (Q k) (P k) = β k * (f (P k) (Q k) + s * f (Q k) (P k)) -/ ring
  have rb {a b α β} (ha : Rep (d2 M a) α) (hb : Rep (d2 M b) β) (X) : b2 M X a b = bil n (blk P Q s X) α β := by
    rw [b2, ha]; refine sum_cg fun k _ => congrArg _ ?_
    --> k : ℕ;  x✝ : k < n
    --> ⊢ d2 M b (X (P k) (Q k)) + s * d2 M b (X (Q k) (P k)) = ∑ j ∈ range n, β j * blk P Q s X k j
    rw [hb, hb, mul_sum, ← sum_add_distrib]; unfold blk
    --> ⊢ ∑ x ∈ range n, (β x * (X (P k) (Q k) (P x) (Q x) + s * X (P k) (Q k) (Q x) (P x)) + s * (β x * (X (Q k) (P k) (P x) (Q x) + s * X (Q k) (P k) (Q x) (P x)))) = ∑ j ∈ range n, β j * (X (P k) (Q k) (P j) (Q j) + X (Q k) (P k) (Q j) (P j) + s * (X (P k) (Q k) (Q j) (P j) + X (Q k) (P k) (P j) (Q j)))
    rcases hs with rfl | rfl <;> sums
  have e0 : d2 M y v = b2 M (fun p q r t => if p = r ∧ q = t then 1 else 0) v y :=
    sum_cg fun p hp => sum_cg fun q hq => by simp [d2, ite_and, hp, hq, mul_comm]
  refine ⟨y, ?_⟩
  --> ⊢ 0 ≤ 2 * d2 M y v - b2 M U y y - 2 * b2 M Ue v y + b2 M X v v
  have q : 0 ≤ quad n _ α := h α
  --> q : 0 ≤ quad n (fun k l => 2 * (dg k * Y l k - ∑ m ∈ range n, blk P Q s Ue k m * Y l m) + blk P Q s X k l - bil n (blk P Q s U) (Y k) (Y l)) α
  have e1 : quad n (fun k l => bil n (blk P Q s U) (Y k) (Y l)) α = bil n (blk P Q s U) β β := by
    rw [← quad_bil, quad_conj]
    --> ⊢ … = ∑ a ∈ range n, ∑ b ∈ range n, (α a * ∑ i ∈ range n, ∑ j ∈ range n, Y a i * blk P Q s U i j * Y b j) * α b
    refine sum_cg fun _ _ => sum_cg fun _ _ => ?_
    --> x✝² : x✝³ < n;  x✝ : x✝¹ < n
    --> ⊢ α x✝³ * … x✝³ x✝¹ * α x✝¹ = (α x✝³ * ∑ i ∈ range n, ∑ j ∈ range n, Y x✝³ i * blk P Q s U i j * Y x✝¹ j) * α x✝¹
    congr 2; simp only [bil, mul_sum]; /-> ⊢ ∑ x ∈ range n, ∑ i ∈ range n, Y x✝³ x * (Y x✝¹ i * blk P Q s U x i) = … -/ sums
  have e2 : quad n (fun k l => ∑ m ∈ range n, blk P Q s Ue k m * Y l m) α = bil n (blk P Q s Ue) α β := by
    refine sum_cg fun _ _ => ?_
    --> x✝ : x✝¹ < n
    --> ⊢ ∑ j ∈ range n, α x✝¹ * … x✝¹ j * α j = α x✝¹ * ∑ j ∈ range n, β j * blk P Q s Ue x✝¹ j
    simp only [β, mul_sum, sum_mul]; rw [sum_comm]; /-> ⊢ ∑ y ∈ range n, ∑ x ∈ range n, α x✝¹ * (blk P Q s Ue x✝¹ y * Y x y) * α x = ∑ x ∈ range n, ∑ i ∈ range n, α x✝¹ * (α i * Y i x * blk P Q s Ue x✝¹ x) -/ sums
  have e3 : quad n (fun k l => dg k * Y l k) α = bil n (blk P Q s fun p q r t => if p = r ∧ q = t then 1 else 0) α β := by
    refine sum_cg fun k hk => ?_
    --> k : ℕ;  hk : k < n
    --> ⊢ ∑ j ∈ range n, α k * (fun k l => dg k * Y l k) k j * α j = α k * ∑ j ∈ range n, β j * blk P Q s (fun p q r t => if p = r ∧ q = t then 1 else 0) k j
    conv_rhs => rw [sum_cg fun l hl => by rw [hI k hk l hl]]
    --> ⊢ … = α k * ∑ i ∈ range n, β i * if k = i then dg k else 0
    simp [hk]; simp only [β, mul_sum, sum_mul]; /-> ⊢ ∑ x ∈ range n, α k * (dg k * Y x k) * α x = ∑ i ∈ range n, α k * (α i * Y i k * dg k) -/ sums
  rw [quad_sub, quad_add, quad_mul, quad_sub, e1, e2, e3, quad_bil] at q
  --> q : 0 ≤ 2 * (bil n (blk P Q s fun p q r t => if p = r ∧ q = t then 1 else 0) α β - bil n (blk P Q s Ue) α β) + bil n (blk P Q s X) α α - bil n (blk P Q s U) β β
  rw [e0, rb rv ry, rb rv ry, rb ry ry, rb rv rv]; /-> ⊢ 0 ≤ 2 * bil n (blk P Q s fun p q r t => if p = r ∧ q = t then 1 else 0) α β - bil n (blk P Q s U) β β - 2 * bil n (blk P Q s Ue) α β + bil n (blk P Q s X) α α -/ linarith

theorem two_body {N up : ℕ} {ψ : Config N → ℝ} (hψ : Test ψ) (hP : Pauli up ψ) (h : Inv w nu uc ut) {M n : ℕ}
    {φ γ gt b : ℕ → Space → ℝ} (hφ : ∀ a, Trial (φ a)) (hγ : ∀ a, Trial (γ a)) (hg : ∀ a, Trial (gt a)) (hb : ∀ a, Trial (b a))
    {O : ℕ → ℕ → ℝ} (e1 : ∀ a, γ a = fun x => 1 * gt a x + 1 * lc M (O a) φ x)
    (e2 : ∀ a, b a = fun x => 1 / 2 * gt a x + 1 * lc M (O a) φ x) {σ : ℕ → ℕ} (hσ : ∀ a < n, σ a < n ∧ σ (σ a) = a)
    {c : ℕ → ℕ → ℕ → ℝ} (hc : ∀ i j, ∀ a < n, c j i (σ a) = c i j a) {Z : T4}
    (fin : ∀ s : ℝ, s = 1 ∨ s = -1 → FinOK M (fun p q r t => KK nu uc ut (φ p * φ r) (φ q * φ t))
      (fun i j p q => ∑ a ∈ range n, c i j a * KK nu uc ut (γ a * φ p) (γ (σ a) * φ q))
      (fun i j p q => 2 * (∑ a ∈ range n, c i j a * (O a p * O (σ a) q)) -
        bil n (fun a a' => KK nu uc ut (γ a * γ a') (γ (σ a) * γ (σ a'))) (c i j) (c p q) - 2 * Z i j p q) s) :
    v2 M φ (embed up ψ) Z + 2 * (∑ i ∈ range M, ∑ j ∈ range M, ∑ a ∈ range n, c i j a * g2 (embed up ψ) (gt a) (b (σ a)) (φ i) (φ j)) ≤
      ∑ i, ∑ j ∈ Iio i, ∫ x, w ‖x i - x j‖ * ψ x ^ 2 := by
  have l1 := Lift2.sum M fun p => .sum M fun q => .sum M fun r => .sum M fun s =>
    (lift2_amp hψ hP (hφ p) (hφ q) (hφ r) (hφ s)).mul (Z p q r s)
  --> l1 : Lift2 ψ (fun u => ∑ a ∈ range M, ∑ a_1 ∈ range M, ∑ a_2 ∈ range M, ∑ a_3 ∈ range M, Z a a_1 a_2 a_3 * (amp u (φ a) (φ a_1) * amp u (φ a_2) (φ a_3))) (∑ a ∈ range M, ∑ a_1 ∈ range M, ∑ a_2 ∈ range M, ∑ a_3 ∈ range M, Z a a_1 a_2 a_3 * g2 (embed up ψ) (φ a) (φ a_1) (φ a_2) (φ a_3))
  have l2 := Lift2.sum M fun i => .sum M fun j => .sum n fun a =>
    ((lift2_amp hψ hP (hg a) (hb (σ a)) (hφ i) (hφ j)).mul (c i j a)).add ((lift2_amp hψ hP (hb a) (hg (σ a)) (hφ i) (hφ j)).mul (c i j a))
  --> l2 : Lift2 ψ (fun u => ∑ a ∈ range M, ∑ a_1 ∈ range M, ∑ a_2 ∈ range n, (c a a_1 a_2 * (amp u (gt a_2) (b (σ a_2)) * amp u (φ a) (φ a_1)) + c a a_1 a_2 * (amp u (b a_2) (gt (σ a_2)) * amp u (φ a) (φ a_1)))) (∑ a ∈ range M, ∑ a_1 ∈ range M, ∑ a_2 ∈ range n, (c a a_1 a_2 * g2 (embed up ψ) (gt a_2) (b (σ a_2)) (φ a) (φ a_1) + c a a_1 a_2 * g2 (embed up ψ) (b a_2) (gt (σ a_2)) (φ a) (φ a_1)))
  have main := ((l1.mul 2).add (l2.mul 2)).le hψ (lift2_mean hψ h.wt) fun s hs u hu sy => by
    --> s : ℝ;  hs : s = 1 ∨ s = -1;  u : Config 2 → ℝ;  hu : Trial u
    --> sy : ∀ (f g : Space → ℝ), amp u g f = s * amp u f g
    --> ⊢ 2 * ∑ a ∈ range M, ∑ a_1 ∈ range M, ∑ a_2 ∈ range M, ∑ a_3 ∈ range M, Z a a_1 a_2 a_3 * (amp u (φ a) (φ a_1) * amp u (φ a_2) (φ a_3)) + 2 * ∑ a ∈ range M, ∑ a_1 ∈ range M, ∑ a_2 ∈ range n, (c a a_1 a_2 * (amp u (gt a_2) (b (σ a_2)) * amp u (φ a) (φ a_1)) + c a a_1 a_2 * (amp u (b a_2) (gt (σ a_2)) * amp u (φ a) (φ a_1))) ≤ ∫ (y : Config 2), w ‖y 0 - y 1‖ * u y ^ 2
    obtain ⟨v, hv⟩ : ∃ v : ℕ → ℕ → ℝ, ∀ p q, amp u (φ p) (φ q) = v p q := ⟨_, fun _ _ => rfl⟩
    obtain ⟨y, hy⟩ := fin s hs v fun p q => by rw [← hv, ← hv, sy]
    --> y : ℕ → ℕ → ℝ
    --> hy : 0 ≤ 2 * d2 M y v - b2 M (fun p q r t => KK nu uc ut (φ p * φ r) (φ q * φ t)) y y - 2 * b2 M (fun i j p q => ∑ a ∈ range n, c i j a * KK nu uc ut (γ a * φ p) (γ (σ a) * φ q)) v y + b2 M (fun i j p q => 2 * ∑ a ∈ range n, c i j a * (O a p * O (σ a) q) - bil n (fun a a' => KK nu uc ut (γ a * γ a') (γ (σ a) * γ (σ a'))) (c i j) (c p q) - 2 * Z i j p q) v v
    have la {g} (hg : Trial g) : IsLin (amp u · g) := fun n c f hf => by
      --> hσ : ∀ a < n✝, σ a < n✝ ∧ σ (σ a) = a;  hc : ∀ (i j a : ℕ), a < n✝ → c✝ j i (σ a) = c✝ i j a
      --> fin : ∀ (s : ℝ), s = 1 ∨ s = -1 → FinOK M … (fun i j p q => ∑ a ∈ range n✝, c✝ i j a * …) (fun i j p q => 2 * ∑ a ∈ range n✝, c✝ i j a * (O a p * O (σ a) q) - bil n✝ … (c✝ i j) (c✝ p q) - 2 * Z i j p q) s
      --> l2 : Lift2 ψ (fun u => ∑ a ∈ range M, ∑ a_1 ∈ range M, ∑ a_2 ∈ range n✝, (c✝ a a_1 a_2 * … + c✝ a a_1 a_2 * …)) (∑ a ∈ range M, ∑ a_1 ∈ range M, ∑ a_2 ∈ range n✝, (c✝ a a_1 a_2 * … + c✝ a a_1 a_2 * …))
      --> hy : 0 ≤ … - 2 * b2 M (fun i j p q => ∑ a ∈ range n✝, c✝ i j a * …) v y + b2 M (fun i j p q => 2 * ∑ a ∈ range n✝, c✝ i j a * (O a p * O (σ a) q) - bil n✝ … (c✝ i j) (c✝ p q) - 2 * Z i j p q) v v
      --> g : Space → ℝ;  hg : Trial g;  c : ℕ → ℝ;  f : ℕ → Space → ℝ;  hf : ∀ (a : ℕ), Trial (f a)
      --> ⊢ (fun x => amp u x g) (lc n c f) = ∑ a ∈ range n, c a * (fun x => amp u x g) (f a)
      simp only [amp, ← integral_const_mul]
      --> ⊢ ∫ (y : Config 2), lc n c f (y 0) * g (y 1) * u y = ∑ a ∈ range n, ∫ (a_1 : Config 2), c a * (f a (a_1 0) * g (a_1 1) * u a_1)
      rw [← integral_finsetSum _ fun a _ => by
        --> a : ℕ;  x✝ : a ∈ range n  ⊢ Integrable (fun a_1 => c a * (f a (a_1 0) * g (a_1 1) * u a_1)) volume
        have := hf a; generalize f a = p at *
        --> p : Space → ℝ;  this : Trial p
        --> ⊢ Integrable (fun a_1 => c a * (p (a_1 0) * g (a_1 1) * u a_1)) volume
        exact ((show Trial fun y : Config 2 => p (y 0) * g (y 1) by fun_prop).mul_tempered hu.tempered).integrable.const_mul _]
      --> ⊢ … = ∫ (a : Config 2), ∑ i ∈ range n, c i * (f i (a 0) * g (a 1) * u a)
      simp only [lc, sum_mul, mul_assoc]
    have lb {g} (hg : Trial g) : IsLin (amp u g) := fun n c f hf => by
      --> hσ : ∀ a < n✝, σ a < n✝ ∧ σ (σ a) = a;  hc : ∀ (i j a : ℕ), a < n✝ → c✝ j i (σ a) = c✝ i j a
      --> fin : ∀ (s : ℝ), s = 1 ∨ s = -1 → FinOK M … (fun i j p q => ∑ a ∈ range n✝, c✝ i j a * …) (fun i j p q => 2 * ∑ a ∈ range n✝, c✝ i j a * (O a p * O (σ a) q) - bil n✝ … (c✝ i j) (c✝ p q) - 2 * Z i j p q) s
      --> l2 : Lift2 ψ (fun u => ∑ a ∈ range M, ∑ a_1 ∈ range M, ∑ a_2 ∈ range n✝, (c✝ a a_1 a_2 * … + c✝ a a_1 a_2 * …)) (∑ a ∈ range M, ∑ a_1 ∈ range M, ∑ a_2 ∈ range n✝, (c✝ a a_1 a_2 * … + c✝ a a_1 a_2 * …))
      --> hy : 0 ≤ … - 2 * b2 M (fun i j p q => ∑ a ∈ range n✝, c✝ i j a * …) v y + b2 M (fun i j p q => 2 * ∑ a ∈ range n✝, c✝ i j a * (O a p * O (σ a) q) - bil n✝ … (c✝ i j) (c✝ p q) - 2 * Z i j p q) v v
      --> g : Space → ℝ;  hg : Trial g;  c : ℕ → ℝ;  f : ℕ → Space → ℝ;  hf : ∀ (a : ℕ), Trial (f a)
      --> ⊢ amp u g (lc n c f) = ∑ a ∈ range n, c a * amp u g (f a)
      have := la hg n c f hf
      --> this : (fun x => amp u x g) (lc n c f) = ∑ a ∈ range n, c a * (fun x => amp u x g) (f a)
      beta_reduce at this
      --> this : amp u (lc n c f) g = ∑ a ∈ range n, c a * amp u (f a) g
      rw [sy, this, mul_sum]; /-> ⊢ ∑ i ∈ range n, s * (c i * amp u (f i) g) = ∑ a ∈ range n, c a * amp u g (f a) -/ exact sum_cg fun a _ => by rw [sy (f a)]; /-> a : ℕ;  x✝ : a < n  ⊢ s * (c a * amp u (f a) g) = c a * (s * amp u (f a) g) -/ ring
    have am (a a') : amp u (γ a) (γ a') = amp u (gt a) (b a') + amp u (b a) (gt a') + d2 M v fun p q => O a p * O a' q := by
      have t (a) : Trial (lc M (O a) φ) := trial_lc hφ
      have : amp u (lc M (O a) φ) (lc M (O a') φ) = d2 M v fun p q => O a p * O a' q := by
        refine (la (t a') _ _ _ hφ).trans (sum_cg fun p _ => ?_)
        --> p : ℕ;  x✝ : p < M
        --> ⊢ O a p * (fun x => amp u x (lc M (O a') φ)) (φ p) = ∑ q ∈ range M, v p q * (fun p q => O a p * O a' q) p q
        simp only [lb (hφ p) _ _ _ hφ, hv, mul_sum]; /-> ⊢ ∑ i ∈ range M, O a p * (O a' i * v p i) = ∑ x ∈ range M, v p x * (O a p * O a' x) -/ sums
      rw [e1 a, e2 a, (la (hγ a')).two _ _ (hg a) (t a), (la (hg a')).two _ _ (hg a) (t a), e1 a', e2 a',
        (lb (hg a)).two _ _ (hg a') (t a'), (lb (hg a)).two _ _ (hg a') (t a'), (lb (t a)).two _ _ (hg a') (t a'), this]
      --> ⊢ 1 * (1 * amp u (gt a) (gt a') + 1 * amp u (gt a) (lc M (O a') φ)) + 1 * (1 * amp u (lc M (O a) φ) (gt a') + 1 * d2 M v fun p q => O a p * O a' q) = 1 / 2 * amp u (gt a) (gt a') + 1 * amp u (gt a) (lc M (O a') φ) + (1 / 2 * amp u (gt a) (gt a') + 1 * amp u (lc M (O a) φ) (gt a')) + d2 M v fun p q => O a p * O a' q
      ring
    obtain ⟨x, hx⟩ : ∃ x : ℕ → ℝ, ∀ F : ℕ → ℝ, ∑ a ∈ range n, x a * F a = d2 M v fun i j => ∑ a ∈ range n, c i j a * F a :=
      ⟨fun a => d2 M v fun i j => c i j a, fun F => by simp only [d2, sum_mul, mul_sum]; rw [sum_rot]; /-> F : ℕ → ℝ  ⊢ ∑ i ∈ range M, ∑ j ∈ range M, ∑ m ∈ range n, v i j * c i j m * F m = ∑ x ∈ range M, ∑ x_1 ∈ range M, ∑ i ∈ range n, v x x_1 * (c x x_1 i * F i) -/ sums⟩
    have ds (y : ℕ → ℕ → ℝ) (z : ℕ → ℝ) (F : ℕ → ℕ → ℕ → ℝ) : d2 M y (fun p q => ∑ a ∈ range n, z a * F a p q) =
        ∑ a ∈ range n, z a * d2 M y (F a) := by simp only [d2, mul_sum]; rw [← sum_rot]; /-> ⊢ ∑ m ∈ range n, ∑ i ∈ range M, ∑ j ∈ range M, y i j * (z m * F m i j) = ∑ a ∈ range n, ∑ x ∈ range M, ∑ i ∈ range M, z a * (y x i * F a x i) -/ sums
    have B := h.baz ((range M ×ˢ range M).disjSum (range n)) (Sum.elim (fun p => y p.1 p.2) x)
      (f := Sum.elim (fun p => φ p.1) γ) (g := Sum.elim (fun p => φ p.2) fun a => γ (σ a))
      (by rintro (a | a); exacts [hφ _, hγ _]) (by rintro (a | a); exacts [hφ _, hγ _]) hu
    simp only [sum_disjSum, sum_product, Sum.elim_inl, Sum.elim_inr, hv, am, mul_comm (φ _) (γ _)] at B
    refine le_trans ?_ B
    have b3 (X Y Z : T4) : b2 M (fun i j p q => 2 * X i j p q - Y i j p q - 2 * Z i j p q) v v = 2 * b2 M X v v - b2 M Y v v - 2 * b2 M Z v v := by
      simp only [b2, d2, mul_sum, ← sum_sub_distrib]; /-> ⊢ ∑ x ∈ range M, ∑ x_1 ∈ range M, ∑ x_2 ∈ range M, ∑ i ∈ range M, v x x_1 * (v x_2 i * (2 * X x x_1 x_2 i - Y x x_1 x_2 i - 2 * Z x x_1 x_2 i)) = ∑ x ∈ range M, ∑ x_1 ∈ range M, ∑ x_2 ∈ range M, ∑ x_3 ∈ range M, (2 * (v x x_1 * (v x_2 x_3 * X x x_1 x_2 x_3)) - v x x_1 * (v x_2 x_3 * Y x x_1 x_2 x_3) - 2 * (v x x_1 * (v x_2 x_3 * Z x x_1 x_2 x_3))) -/ sums
    rw [b3] at hy
    --> hy : 0 ≤ … + (2 * b2 M (fun i j p q => …) v v - b2 M (fun i j p q => …) v v - 2 * b2 M Z v v)
    --> ⊢ (long)
    have z1 : b2 M Z v v = ∑ p ∈ range M, ∑ q ∈ range M, ∑ r ∈ range M, ∑ s ∈ range M, Z p q r s * (v p q * v r s) := by
      simp only [b2, d2, mul_sum]; /-> ⊢ ∑ x ∈ range M, ∑ q ∈ range M, ∑ x_1 ∈ range M, ∑ i ∈ range M, v x q * (v x_1 i * Z x q x_1 i) = … -/ sums
    have z2 : ∑ i ∈ range M, ∑ j ∈ range M, ∑ a ∈ range n, (c i j a * (amp u (gt a) (b (σ a)) * v i j) + c i j a * (amp u (b a) (gt (σ a)) * v i j)) =
        ∑ a ∈ range n, x a * (amp u (gt a) (b (σ a)) + amp u (b a) (gt (σ a))) := by
      rw [hx]; simp only [d2, mul_sum]; /-> ⊢ … = ∑ x ∈ range M, ∑ x_1 ∈ range M, ∑ i ∈ range n, v x x_1 * (c x x_1 i * (amp u (gt i) (b (σ i)) + amp u (b i) (gt (σ i)))) -/ sums
    rw [z1] at hy
    --> hy : 0 ≤ … + (… - 2 * ∑ p ∈ range M, ∑ q ∈ range M, ∑ r ∈ range M, ∑ s ∈ range M, Z p q r s * (v p q * v r s))
    --> ⊢ (long)
    simp only [b2, bil, ds, ← hx] at hy
    --> hy : 0 ≤ ((2 * d2 M y v - d2 M y fun p q => d2 M y fun r t => KK nu uc ut (φ p * φ r) (φ q * φ t)) - 2 * ∑ a ∈ range n, x a * d2 M y fun p q => …) + ((2 * ∑ a ∈ range n, x a * d2 M v fun p q => O a p * O (σ a) q) - ∑ a ∈ range n, x a * ∑ a_1 ∈ range n, x a_1 * KK nu uc ut (γ a * γ a_1) (γ (σ a) * γ (σ a_1)) - …)
    --> ⊢ (long)
    have z3 := ds y x fun a p q => KK nu uc ut (γ a * φ p) (γ (σ a) * φ q)
    --> z3 : (d2 M y fun p q => ∑ a ∈ range n, x a * KK nu uc ut (γ a * φ p) (γ (σ a) * φ q)) = ∑ a ∈ range n, x a * d2 M y fun p q => KK nu uc ut (γ a * φ p) (γ (σ a) * φ q)
    --> ⊢ (long)
    simp only [hv]; rw [z2]
    simp only [d2, mul_add, sum_add_distrib] at hy z3 ⊢
    --> hy : 0 ≤ 2 * ∑ p ∈ range M, ∑ q ∈ range M, y p q * v p q - ∑ x ∈ range M, ∑ x_1 ∈ range M, y x x_1 * ∑ x_2 ∈ range M, ∑ x_3 ∈ range M, y x_2 x_3 * KK nu uc ut (φ x * φ x_2) (φ x_1 * φ x_3) - 2 * ∑ x_1 ∈ range n, x x_1 * ∑ x ∈ range M, ∑ x_2 ∈ range M, y x x_2 * KK nu uc ut (γ x_1 * φ x) (γ (σ x_1) * φ x_2) + (2 * ∑ x_1 ∈ range n, x x_1 * ∑ x ∈ range M, ∑ x_2 ∈ range M, v x x_2 * (O x_1 x * O (σ x_1) x_2) - … - …)
    --> z3 : ∑ x_1 ∈ range M, ∑ x_2 ∈ range M, y x_1 x_2 * ∑ a ∈ range n, x a * KK nu uc ut (γ a * φ x_1) (γ (σ a) * φ x_2) = ∑ x_1 ∈ range n, x x_1 * ∑ x ∈ range M, ∑ x_2 ∈ range M, y x x_2 * KK nu uc ut (γ x_1 * φ x) (γ (σ x_1) * φ x_2)
    --> ⊢ (long)
    linarith
  --> main : 2 * ∑ a ∈ range M, ∑ a_1 ∈ range M, ∑ a_2 ∈ range M, ∑ a_3 ∈ range M, Z a a_1 a_2 a_3 * g2 (embed up ψ) (φ a) (φ a_1) (φ a_2) (φ a_3) + 2 * ∑ a ∈ range M, ∑ a_1 ∈ range M, ∑ a_2 ∈ range n, (c a a_1 a_2 * g2 (embed up ψ) (gt a_2) (b (σ a_2)) (φ a) (φ a_1) + c a a_1 a_2 * g2 (embed up ψ) (b a_2) (gt (σ a_2)) (φ a) (φ a_1)) ≤ 2 * ∑ i, ∑ j < i, ∫ (x : Config N), w ‖x i - x j‖ * ψ x ^ 2
  simp only [sum_add_distrib] at main
  --> main : … + 2 * (∑ x ∈ range M, ∑ x_1 ∈ range M, ∑ x_2 ∈ range n, c x x_1 x_2 * g2 (embed up ψ) (gt x_2) (b (σ x_2)) (φ x) (φ x_1) + ∑ x ∈ range M, ∑ x_1 ∈ range M, ∑ x_2 ∈ range n, c x x_1 x_2 * g2 (embed up ψ) (b x_2) (gt (σ x_2)) (φ x) (φ x_1)) ≤ …
  have e : ∑ i ∈ range M, ∑ j ∈ range M, ∑ a ∈ range n, c i j a * g2 (embed up ψ) (b a) (gt (σ a)) (φ i) (φ j) =
      ∑ i ∈ range M, ∑ j ∈ range M, ∑ a ∈ range n, c i j a * g2 (embed up ψ) (gt a) (b (σ a)) (φ i) (φ j) := by
    rw [sum_comm]; refine sum_cg fun i _ => sum_cg fun j _ => ?_
    --> i : ℕ;  x✝¹ : i < M;  j : ℕ;  x✝ : j < M
    --> ⊢ ∑ a ∈ range n, c j i a * g2 (embed up ψ) (b a) (gt (σ a)) (φ j) (φ i) = …
    refine sum_nbij' σ σ ?_ ?_ ?_ ?_ ?_ <;> intro a ha <;> simp only [mem_range] at ha ⊢ <;> simp only [hσ a ha]
    --> a : ℕ;  ha : a < n  ⊢ … = c i j (σ a) * g2 (embed up ψ) (gt (σ a)) (b a) (φ i) (φ j)
    rw [hc j i a ha, g2_swap]
  unfold v2; /-> ⊢ ∑ p ∈ range M, ∑ q ∈ range M, ∑ r ∈ range M, ∑ s ∈ range M, Z p q r s * g2 (embed up ψ) (φ p) (φ q) (φ r) (φ s) + … ≤ … -/ linarith

end W
end
end

-- Module Anti
section
open MeasureTheory Real Finset QM QM.Fock
noncomputable section
namespace W

theorem inner_cc (s t : ℕ) {f g : Space → ℝ} (hf : Trial f) (hg : Trial g) (v w : Fock) :
    inner ℝ (create s f v) (create t g w) =
      (if s = t then ov f g else 0) * inner ℝ v w - inner ℝ (destroy t g v) (destroy s f w) := …  -- left out, as it's much like another proof

theorem inner_dc (s : ℕ) (f : Space → ℝ) (v w : Fock) : inner ℝ (destroy s f v) w = inner ℝ v (create s f w) := by
  rw [real_inner_comm, ← inner_create, real_inner_comm]

section
variable {ι : Type} [DecidableEq ι] (S : Finset ι) (σ : ι → ℕ) (φ : ι → Space → ℝ)
theorem anti_gen (hφ : ∀ I, Trial (φ I))
    (ho : ∀ I ∈ S, ∀ J ∈ S, (if σ I = σ J then ov (φ I) (φ J) else 0) = if I = J then 1 else 0)
    (T : ι → ι → Space → ℝ) (hT : ∀ I J, Trial (T I J)) (e f : ι → ℝ) (Ψ : Fock) :
    ‖∑ I ∈ S, ∑ J ∈ S, e I • create (σ J) (T I J) (destroy (σ J) (φ J) (destroy (σ I) (φ I) Ψ)) -
      ∑ I ∈ S, f I • destroy (σ I) (φ I) Ψ‖ ^ 2 ≤
    ∑ I ∈ S, ∑ J ∈ S, ∑ K ∈ S, ∑ L ∈ S, e I * e K * ((if σ J = σ L then ov (T I J) (T K L) else 0) *
      inner ℝ (destroy (σ J) (φ J) (destroy (σ I) (φ I) Ψ)) (destroy (σ L) (φ L) (destroy (σ K) (φ K) Ψ))) -
    ∑ I ∈ S, ∑ J ∈ S, inner ℝ (e I • destroy (σ J) (T I J) Ψ)
      (e I • destroy (σ J) (T I J) Ψ - e J • destroy (σ I) (T J I) Ψ) +
    ∑ I ∈ S, ‖∑ J ∈ S, create (σ J) (φ J) (e I • destroy (σ J) (T I J) Ψ - e J • destroy (σ I) (T J I) Ψ) -
      f I • Ψ‖ ^ 2 := by
  obtain ⟨v, hv⟩ : ∃ v : ι → ι → Fock, ∀ I J, e I • destroy (σ J) (T I J) Ψ = v I J := ⟨_, fun _ _ => rfl⟩
  obtain ⟨A, hA⟩ : ∃ A : ι → Module.End ℝ Fock, ∀ I, destroy (σ I) (φ I) = A I := ⟨_, fun _ => rfl⟩
  obtain ⟨C, hC⟩ : ∃ C : ι → Module.End ℝ Fock, ∀ I, create (σ I) (φ I) = C I := ⟨_, fun _ => rfl⟩
  have ac : ∀ I ∈ S, ∀ J ∈ S, ∀ u, A I (C J u) = (if I = J then 1 else 0 : ℝ) • u - C J (A I u) := by
    intro I hI J hJ u
    --> I : ι;  hI : I ∈ S;  J : ι;  hJ : J ∈ S;  u : Fock
    rw [← hA, ← hC, destroy_create _ _ _ (hφ I).rapid (hφ J).rapid, ← ho I hI J hJ]; /-> ⊢ (if σ I = σ J then ∫ (y : Space), φ I y * φ J y else 0) • u - (create (σ J) (φ J)) ((destroy (σ I) (φ I)) u) = (if σ I = σ J then ov (φ I) (φ J) else 0) • u - (create (σ J) (φ J)) ((destroy (σ I) (φ I)) u) -/ rfl
  have adj (I u w) : inner ℝ (C I u) w = inner ℝ u (A I w) := by rw [← hC, ← hA, inner_create]
  have adj' (I u w) : inner ℝ u (C I w) = inner ℝ (A I u) w := by rw [← hC, ← hA, inner_dc]
  have da (s g I u) : destroy s g (A I u) = -A I (destroy s g u) := by rw [← hA, destroy_destroy]
  have aa (I J u) : A J (A I u) = -A I (A J u) := by rw [← hA J, da]
  simp only [hv, hA, hC]
  --> ⊢ ‖∑ x ∈ S, ∑ x_1 ∈ S, e x • (create (σ x_1) (T x x_1)) ((A x_1) ((A x) Ψ)) - ∑ x ∈ S, f x • (A x) Ψ‖ ^ 2 ≤ ∑ x ∈ S, ∑ x_1 ∈ S, ∑ x_2 ∈ S, ∑ x_3 ∈ S, e x * e x_2 * ((if σ x_1 = σ x_3 then ov (T x x_1) (T x_2 x_3) else 0) * inner ℝ ((A x_1) ((A x) Ψ)) ((A x_3) ((A x_2) Ψ))) - ∑ x ∈ S, ∑ x_1 ∈ S, inner ℝ (v x x_1) (v x x_1 - v x_1 x) + ∑ x ∈ S, ‖∑ x_1 ∈ S, (C x_1) (v x x_1 - v x_1 x) - f x • Ψ‖ ^ 2
  obtain ⟨x, hx⟩ : ∃ x : ι → ι → Fock, ∀ I J, e I • create (σ J) (T I J) (A J (A I Ψ)) = x I J := ⟨_, fun _ _ => rfl⟩
  simp only [hx]
  --> ⊢ ‖∑ x_1 ∈ S, ∑ x_2 ∈ S, x x_1 x_2 - ∑ x ∈ S, f x • (A x) Ψ‖ ^ 2 ≤ …
  have t1 : ∀ I ∈ S, ∀ J ∈ S, ∀ K ∈ S, ∀ L ∈ S, e I * e K * ((if σ J = σ L then ov (T I J) (T K L) else 0) *
      inner ℝ (A J (A I Ψ)) (A L (A K Ψ))) = inner ℝ (x I J) (x K L) + inner ℝ (C I (C J (v I J))) (C K (C L (v K L))) +
      (if J = L then if I = K then inner ℝ (v I J) (v K L) else 0 else 0) -
      (if I = L then if J = K then inner ℝ (v I J) (v K L) else 0 else 0) -
      (if I = K then inner ℝ (C J (v I J)) (C L (v K L)) else 0) - (if J = L then inner ℝ (C I (v I J)) (C K (v K L)) else 0) +
      (if I = L then inner ℝ (C J (v I J)) (C K (v K L)) else 0) + (if J = K then inner ℝ (C I (v I J)) (C L (v K L)) else 0) := by
    intro I hI J hJ K hK L hL
    --> I : ι;  hI : I ∈ S;  J : ι;  hJ : J ∈ S;  K : ι;  hK : K ∈ S;  L : ι;  hL : L ∈ S
    have : inner ℝ (x I J) (x K L) = e I * e K * ((if σ J = σ L then ov (T I J) (T K L) else 0) *
        inner ℝ (A J (A I Ψ)) (A L (A K Ψ))) - inner ℝ (A L (A K (v I J))) (A J (A I (v K L))) := by
      rw [real_inner_comm _ (A L (A K (v I J)))]
      --> ⊢ inner ℝ (x I J) (x K L) = … - inner ℝ ((A J) ((A I) (v K L))) ((A L) ((A K) (v I J)))
      simp only [← hx, ← hv, map_smul, real_inner_smul_left, real_inner_smul_right, inner_cc _ _ (hT _ _) (hT _ _),
        da, map_neg, neg_neg]
      --> ⊢ e K * (e I * (… * … - inner ℝ ((A J) ((A I) ((destroy (σ L) (T K L)) Ψ))) ((A L) ((A K) ((destroy (σ J) (T I J)) Ψ))))) = e I * e K * ((if σ J = σ L then ov (T I J) (T K L) else 0) * inner ℝ ((A J) ((A I) Ψ)) ((A L) ((A K) Ψ))) - e I * (e K * inner ℝ ((A J) ((A I) ((destroy (σ L) (T K L)) Ψ))) ((A L) ((A K) ((destroy (σ J) (T I J)) Ψ))))
      ring
    rw [this]
    --> ⊢ … = (((((e I * e K * ((if σ J = σ L then ov (T I J) (T K L) else 0) * inner ℝ ((A J) ((A I) Ψ)) ((A L) ((A K) Ψ))) - inner ℝ ((A L) ((A K) (v I J))) ((A J) ((A I) (v K L))) + … + …) - …) - …) - …) + …) + …
    generalize e I * e K * ((if σ J = σ L then ov (T I J) (T K L) else 0) * inner ℝ (A J (A I Ψ)) (A L (A K Ψ))) = z
    --> z : ℝ  ⊢ z = (((((z - … + … + …) - …) - …) - …) + …) + …
    simp only [adj]
    --> ⊢ z = (((((… + inner ℝ (v I J) ((A J) ((A I) ((C K) ((C L) (v K L))))) + …) - …) - if I = K then inner ℝ (v I J) ((A J) ((C L) (v K L))) else 0) - if J = L then inner ℝ (v I J) ((A I) ((C K) (v K L))) else 0) + if I = L then inner ℝ (v I J) ((A J) ((C K) (v K L))) else 0) + if J = K then inner ℝ (v I J) ((A I) ((C L) (v K L))) else 0
    simp only [ac I hI K hK, ac I hI L hL, ac J hJ K hK, ac J hJ L hL, map_sub, map_smul, inner_sub_right,
      real_inner_smul_right]
    simp only [adj']
    split_ifs <;> ring
  have t2 : ∀ I ∈ S, ∀ J ∈ S, ∀ K ∈ S, inner ℝ (x I J) (f K • A K Ψ) + inner ℝ (C I (C J (v I J))) (f K • C K Ψ) =
      (if I = K then inner ℝ (C J (v I J)) (f K • Ψ) else 0) - (if J = K then inner ℝ (C I (v I J)) (f K • Ψ) else 0) := by
    intro I hI J hJ K hK
    --> I : ι;  hI : I ∈ S;  J : ι;  hJ : J ∈ S;  K : ι;  hK : K ∈ S
    have : inner ℝ (x I J) (A K Ψ) = -inner ℝ (A K (v I J)) (A J (A I Ψ)) := by
      rw [real_inner_comm _ (A K (v I J))]
      --> ⊢ inner ℝ (x I J) ((A K) Ψ) = -inner ℝ ((A J) ((A I) Ψ)) ((A K) (v I J))
      simp only [← hx, ← hv, map_smul, real_inner_smul_left, real_inner_smul_right, inner_create, da, inner_neg_right]
      --> ⊢ e I * -inner ℝ ((A J) ((A I) Ψ)) ((A K) ((destroy (σ J) (T I J)) Ψ)) = -(e I * inner ℝ ((A J) ((A I) Ψ)) ((A K) ((destroy (σ J) (T I J)) Ψ)))
      ring
    simp only [real_inner_smul_right, this, adj]
    --> ⊢ f K * -inner ℝ ((A K) (v I J)) ((A J) ((A I) Ψ)) + inner ℝ (v I J) ((A J) ((A I) (f K • (C K) Ψ))) = (if I = K then inner ℝ (v I J) ((A J) (f K • Ψ)) else 0) - if J = K then inner ℝ (v I J) ((A I) (f K • Ψ)) else 0
    simp only [ac I hI K hK, ac J hJ K hK, map_sub, map_smul, inner_sub_right, real_inner_smul_right]
    --> ⊢ … + f K * ((if I = K then 1 else 0) * inner ℝ (v I J) ((A J) Ψ) - ((if J = K then 1 else 0) * inner ℝ (v I J) ((A I) Ψ) - inner ℝ (v I J) ((C K) ((A J) ((A I) Ψ))))) = (if I = K then f K * inner ℝ (v I J) ((A J) Ψ) else 0) - if J = K then f K * inner ℝ (v I J) ((A I) Ψ) else 0
    simp only [adj']
    --> ⊢ … + f K * (… - (… - inner ℝ ((A K) (v I J)) ((A J) ((A I) Ψ)))) = …
    split_ifs <;> ring
  have t3 : ∀ I ∈ S, ∀ K ∈ S, inner ℝ (f I • A I Ψ) (f K • A K Ψ) + inner ℝ (f I • C I Ψ) (f K • C K Ψ) =
      if I = K then inner ℝ (f I • Ψ) (f K • Ψ) else 0 := by
    intro I hI K hK
    --> I : ι;  hI : I ∈ S;  K : ι;  hK : K ∈ S
    simp only [real_inner_smul_right, real_inner_smul_left, adj]
    --> ⊢ f K * (f I * inner ℝ ((A I) Ψ) ((A K) Ψ)) + f K * (f I * inner ℝ Ψ ((A I) ((C K) Ψ))) = if I = K then f K * (f I * inner ℝ Ψ Ψ) else 0
    simp only [ac I hI K hK, inner_sub_right, real_inner_smul_right, adj', real_inner_comm (A K Ψ)]
    --> ⊢ f K * (f I * inner ℝ ((A K) Ψ) ((A I) Ψ)) + f K * (f I * ((if I = K then 1 else 0) * inner ℝ Ψ Ψ - inner ℝ ((A K) Ψ) ((A I) Ψ))) = …
    split_ifs <;> ring
  have s1 := sum_congr rfl fun I hI => sum_congr rfl fun J hJ => sum_congr rfl fun K hK => sum_congr rfl (t1 I hI J hJ K hK)
  have s2 := sum_congr rfl fun I hI => sum_congr rfl fun J hJ => sum_congr rfl (t2 I hI J hJ)
  --> s2 : ∑ I ∈ S, ∑ J ∈ S, ∑ x_1 ∈ S, (inner ℝ (x I J) (f x_1 • (A x_1) Ψ) + inner ℝ ((C I) ((C J) (v I J))) (f x_1 • (C x_1) Ψ)) = ∑ I ∈ S, ∑ J ∈ S, ∑ x ∈ S, ((if I = x then inner ℝ ((C J) (v I J)) (f x • Ψ) else 0) - if J = x then inner ℝ ((C I) (v I J)) (f x • Ψ) else 0)
  have s3 := sum_congr rfl fun I hI => sum_congr rfl (t3 I hI)
  --> s3 : ∑ I ∈ S, ∑ x ∈ S, (inner ℝ (f I • (A I) Ψ) (f x • (A x) Ψ) + inner ℝ (f I • (C I) Ψ) (f x • (C x) Ψ)) = ∑ I ∈ S, ∑ x ∈ S, if I = x then inner ℝ (f I • Ψ) (f x • Ψ) else 0
  have s0 := sq_nonneg ‖∑ I ∈ S, ∑ J ∈ S, C I (C J (v I J)) - ∑ I ∈ S, f I • C I Ψ‖
  --> s0 : 0 ≤ ‖∑ I ∈ S, ∑ J ∈ S, (C I) ((C J) (v I J)) - ∑ I ∈ S, f I • (C I) Ψ‖ ^ 2
  rw [s1]
  simp only [norm_sub_sq_real] at s0 ⊢
  --> s0 : 0 ≤ ‖…‖ ^ 2 - 2 * inner ℝ (∑ I ∈ S, ∑ J ∈ S, (C I) ((C J) (v I J))) (∑ I ∈ S, f I • (C I) Ψ) + ‖∑ I ∈ S, f I • (C I) Ψ‖ ^ 2
  --> ⊢ (long)
  simp only [← real_inner_self_eq_norm_sq, sum_inner] at s0 ⊢
  --> s0 : 0 ≤ ∑ x ∈ S, ∑ i ∈ S, inner ℝ ((C x) ((C i) (v x i))) … - 2 * ∑ x ∈ S, ∑ i ∈ S, inner ℝ ((C x) ((C i) (v x i))) (∑ I ∈ S, f I • (C I) Ψ) + ∑ i ∈ S, inner ℝ (f i • (C i) Ψ) (∑ I ∈ S, f I • (C I) Ψ)
  --> ⊢ (long)
  simp only [inner_sum, map_sub, inner_sub_left, inner_sub_right] at s0 ⊢
  --> s0 : 0 ≤ ∑ x ∈ S, ∑ x_1 ∈ S, ∑ x_2 ∈ S, ∑ i ∈ S, inner ℝ ((C x) ((C x_1) (v x x_1))) ((C x_2) ((C i) (v x_2 i))) - 2 * ∑ x ∈ S, ∑ x_1 ∈ S, ∑ i ∈ S, inner ℝ ((C x) ((C x_1) (v x x_1))) (f i • (C i) Ψ) + ∑ x ∈ S, ∑ i ∈ S, inner ℝ (f x • (C x) Ψ) (f i • (C i) Ψ)
  --> ⊢ (long)
  simp +contextual only [sum_add_distrib, sum_sub_distrib, sum_ite_irrel, sum_const_zero, sum_ite_eq, if_true, ← mul_sum] at s2 s3 ⊢
  --> s2 : ∑ x_1 ∈ S, ∑ x_2 ∈ S, ∑ x_3 ∈ S, inner ℝ (x x_1 x_2) (f x_3 • (A x_3) Ψ) + ∑ x ∈ S, ∑ x_1 ∈ S, ∑ x_2 ∈ S, inner ℝ ((C x) ((C x_1) (v x x_1))) (f x_2 • (C x_2) Ψ) = ∑ x ∈ S, ∑ x_1 ∈ S, inner ℝ ((C x_1) (v x x_1)) (f x • Ψ) - ∑ x ∈ S, ∑ x_1 ∈ S, inner ℝ ((C x) (v x x_1)) (f x_1 • Ψ)
  --> s3 : ∑ x ∈ S, ∑ x_1 ∈ S, inner ℝ (f x • (A x) Ψ) (f x_1 • (A x_1) Ψ) + ∑ x ∈ S, ∑ x_1 ∈ S, inner ℝ (f x • (C x) Ψ) (f x_1 • (C x_1) Ψ) = ∑ x ∈ S, inner ℝ (f x • Ψ) (f x • Ψ)
  --> ⊢ (long)
  have c1 := sum_comm (s := S) (t := S) (f := fun I J => inner ℝ (C I (v I J)) (f J • Ψ))
  --> c1 : ∑ x ∈ S, ∑ y ∈ S, inner ℝ ((C x) (v x y)) (f y • Ψ) = ∑ y ∈ S, ∑ x ∈ S, inner ℝ ((C x) (v x y)) (f y • Ψ)
  --> ⊢ (long)
  have c2 := sum_comm (s := S) (t := S) (f := fun I J => ∑ K ∈ S, inner ℝ (C I (v I J)) (C K (v K J)))
  --> c2 : ∑ x ∈ S, ∑ y ∈ S, ∑ K ∈ S, inner ℝ ((C x) (v x y)) ((C K) (v K y)) = ∑ y ∈ S, ∑ x ∈ S, ∑ K ∈ S, inner ℝ ((C x) (v x y)) ((C K) (v K y))
  --> ⊢ (long)
  have c3 := sum_comm (s := S) (t := S) (f := fun I J => ∑ K ∈ S, inner ℝ (C I (v I J)) (C K (v J K)))
  --> c3 : ∑ x ∈ S, ∑ y ∈ S, ∑ K ∈ S, inner ℝ ((C x) (v x y)) ((C K) (v y K)) = ∑ y ∈ S, ∑ x ∈ S, ∑ K ∈ S, inner ℝ ((C x) (v x y)) ((C K) (v y K))
  --> ⊢ (long)
  linarith
end

structure ON (M : ℕ) (φ : ℕ → Space → ℝ) : Prop where
  tr : ∀ p, Trial (φ p)
  on : ∀ p < M, ∀ q < M, ov (φ p) (φ q) = if p = q then 1 else 0

theorem ON.mono {M o φ} (h : ON M φ) (l : o ≤ M) : ON o φ := ⟨h.tr, fun p hp q hq => h.on p (by omega) q (by omega)⟩

variable {o : ℕ} {φ : ℕ → Space → ℝ}

def EE (o : ℕ) (φ : ℕ → Space → ℝ) (Ψ : Fock) (s t : ℕ) (T : ℕ → Space → ℝ) : Fock :=
  ∑ j ∈ range o, create s (φ j) (destroy t (T j) Ψ)

def BB (o : ℕ) (φ : ℕ → Space → ℝ) (Ψ : Fock) (T T' : ℕ → Space → ℝ) (f : ℝ) : ℝ :=
  ‖EE o φ Ψ 1 1 T + (EE o φ Ψ 0 0 T - EE o φ Ψ 0 0 T') - f • Ψ‖ ^ 2 + ‖EE o φ Ψ 0 1 T'‖ ^ 2 +
  (‖EE o φ Ψ 0 0 T + (EE o φ Ψ 1 1 T - EE o φ Ψ 1 1 T') - f • Ψ‖ ^ 2 + ‖EE o φ Ψ 1 0 T'‖ ^ 2)

theorem lemT (hφ : ON o φ) (T : ℕ → ℕ → Space → ℝ) (hT : ∀ i j, Trial (T i j)) (f : ℕ → ℝ) (Ψ : Fock)
    (x : Space → ℝ) (k : ℝ) :
    0 ≤ k ^ 2 * g1 Ψ x x + 2 * k * (∑ i ∈ range o, ∑ j ∈ range o, g2 Ψ x (T i j) (φ i) (φ j)) -
      2 * k * (∑ i ∈ range o, f i * g1 Ψ x (φ i)) +
      (∑ i ∈ range o, ∑ j ∈ range o, ∑ k ∈ range o, ∑ l ∈ range o, ov (T i j) (T k l) * g2 Ψ (φ i) (φ j) (φ k) (φ l)) -
      (∑ i ∈ range o, ∑ j ∈ range o, (2 * g1 Ψ (T i j) (T i j) - g1 Ψ (T i j) (T j i))) +
      ∑ i ∈ range o, BB o φ Ψ (fun j => T i j) (fun j => T j i) (f i) := by
  have H (s : ℕ) := anti_gen (range 2 ×ˢ range o) Prod.fst (fun I => φ I.2) (fun _ => hφ.tr _)
    (by
      --> s : ℕ
      --> ⊢ ∀ I ∈ range 2 ×ˢ range o, ∀ J ∈ range 2 ×ˢ range o, (if I.1 = J.1 then ov (φ I.2) (φ J.2) else 0) = if I = J then 1 else 0
      rintro ⟨a, i⟩ hI ⟨b, j⟩ hJ
      --> a i : ℕ;  hI : (a, i) ∈ range 2 ×ˢ range o;  b j : ℕ;  hJ : (b, j) ∈ range 2 ×ˢ range o
      --> ⊢ (if (a, i).1 = (b, j).1 then ov (φ (a, i).2) (φ (b, j).2) else 0) = if (a, i) = (b, j) then 1 else 0
      simp only [mem_product, mem_range] at hI hJ
      --> hI : a < 2 ∧ i < o;  hJ : b < 2 ∧ j < o
      simp only [hφ.on i hI.2 j hJ.2, Prod.mk.injEq, ite_and])
    (fun I J => T I.2 J.2) (fun _ _ => hT _ _) (fun I => if I.1 = s then 1 else 0)
    (fun I => if I.1 = s then f I.2 else 0) Ψ
  have G (s : ℕ) (v : Fock) : -(k ^ 2 * inner ℝ (destroy s x Ψ) (destroy s x Ψ)) - 2 * k * inner ℝ (destroy s x Ψ) v ≤ ‖v‖ ^ 2 := by
    have := sq_nonneg ‖k • destroy s x Ψ + v‖
    --> this : 0 ≤ ‖k • (destroy s x) Ψ + v‖ ^ 2
    rw [norm_add_sq_real, ← real_inner_self_eq_norm_sq] at this
    --> this : 0 ≤ inner ℝ (k • (destroy s x) Ψ) (k • (destroy s x) Ψ) + 2 * inner ℝ (k • (destroy s x) Ψ) v + ‖v‖ ^ 2
    simp only [real_inner_smul_left, real_inner_smul_right] at this
    --> this : 0 ≤ k * (k * inner ℝ ((destroy s x) Ψ) ((destroy s x) Ψ)) + 2 * (k * inner ℝ ((destroy s x) Ψ) v) + ‖v‖ ^ 2
    linarith
  have h0 := (G 0 _).trans (H 0)
  have h1 := (G 1 _).trans (H 1)
  have r2 {M : Type} [AddCommMonoid M] (F : ℕ → M) : ∑ s ∈ range 2, F s = F 0 + F 1 := by simp [sum_range_succ]
  simp only [sum_product, r2, if_true, one_ne_zero, zero_ne_one, if_false, one_smul, zero_smul, sum_const_zero,
    add_zero, zero_add, one_mul, zero_mul, mul_zero, sub_zero, zero_sub, inner_zero_left, map_zero, map_neg, map_sub,
    sum_neg_distrib, norm_neg, inner_sub_right, inner_add_right, inner_sum, real_inner_smul_right, sum_add_distrib,
    sum_sub_distrib] at h0 h1
  simp only [← inner_dc] at h0 h1
  simp only [BB, ← add_sub_assoc, fun T => add_comm (EE o φ Ψ 1 1 T) (EE o φ Ψ 0 0 T)]
  --> ⊢ 0 ≤ … + ∑ i ∈ range o, (‖(((EE o φ Ψ 0 0 fun j => T i j) + EE o φ Ψ 1 1 fun j => T i j) - EE o φ Ψ 0 0 fun j => T j i) - f i • Ψ‖ ^ 2 + ‖EE o φ Ψ 0 1 fun j => T j i‖ ^ 2 + (‖(((EE o φ Ψ 0 0 fun j => T i j) + EE o φ Ψ 1 1 fun j => T i j) - EE o φ Ψ 1 1 fun j => T j i) - f i • Ψ‖ ^ 2 + ‖EE o φ Ψ 1 0 fun j => T j i‖ ^ 2))
  simp only [EE, g1, g2, r2, mul_add, sum_add_distrib, sum_sub_distrib, ← mul_sum]
  linarith

theorem gramE (hφ : ON o φ) {j l : ℕ} (hj : j < o) (hl : l < o) (T T' : Space → ℝ) (Ψ : Fock) :
    ∑ s ∈ range 2, ∑ t ∈ range 2, inner ℝ (create s (φ j) (destroy s T Ψ)) (create t (φ l) (destroy t T' Ψ)) =
      (if j = l then g1 Ψ T T' else 0) + g2 Ψ T (φ l) (φ j) T' := by
  simp only [inner_cc _ _ (hφ.tr _) (hφ.tr _), hφ.on j hj l hl, g1, g2, sum_range_succ, sum_range_zero]
  rw [destroy_destroy (f := T') 0 0, destroy_destroy (f := T') 0 1, destroy_destroy (f := T') 1 0,
    destroy_destroy (f := T') 1 1]
  by_cases h : j = l <;> simp [h] <;> ring

theorem gramF (hφ : ON o φ) {j l : ℕ} (hj : j < o) (hl : l < o) (T T' : Space → ℝ) (Ψ : Fock) :
    ∑ s ∈ range 2, ∑ t ∈ range 2, inner ℝ (create s (φ j) (destroy t T Ψ)) (create s (φ l) (destroy t T' Ψ)) =
      (if j = l then 2 * g1 Ψ T T' else 0) - g2 Ψ T (φ l) T' (φ j) := by
  simp only [inner_cc _ _ (hφ.tr _) (hφ.tr _), hφ.on j hj l hl, g1, g2, sum_range_succ, sum_range_zero]
  by_cases h : j = l <;> simp [h] <;> ring

theorem EE_E (hφ : ON o φ) (T T' : ℕ → Space → ℝ) (Ψ : Fock) :
    inner ℝ (EE o φ Ψ 0 0 T + EE o φ Ψ 1 1 T) (EE o φ Ψ 0 0 T' + EE o φ Ψ 1 1 T') =
      ∑ j ∈ range o, g1 Ψ (T j) (T' j) + ∑ j ∈ range o, ∑ l ∈ range o, g2 Ψ (T j) (φ l) (φ j) (T' l) := by
  have h := sum_congr (s₁ := range o) rfl fun j hj => sum_congr (s₁ := range o) rfl fun l hl =>
    gramE hφ (mem_range.1 hj) (mem_range.1 hl) (T j) (T' l) Ψ
  --> h : ∑ j ∈ range o, ∑ l ∈ range o, ∑ s ∈ range 2, ∑ t ∈ range 2, inner ℝ ((create s (φ j)) ((destroy s (T j)) Ψ)) ((create t (φ l)) ((destroy t (T' l)) Ψ)) = ∑ j ∈ range o, ∑ l ∈ range o, ((if j = l then g1 Ψ (T j) (T' l) else 0) + g2 Ψ (T j) (φ l) (φ j) (T' l))
  simp +contextual only [sum_range_succ, sum_range_zero, zero_add, sum_add_distrib, sum_ite_eq, if_true] at h
  simp only [inner_add_left, inner_add_right, EE, sum_inner]
  simp only [inner_sum]; linarith

theorem EE_F (hφ : ON o φ) (T : ℕ → Space → ℝ) (Ψ : Fock) :
    ‖EE o φ Ψ 0 0 T‖ ^ 2 + ‖EE o φ Ψ 0 1 T‖ ^ 2 + ‖EE o φ Ψ 1 0 T‖ ^ 2 + ‖EE o φ Ψ 1 1 T‖ ^ 2 =
      2 * ∑ j ∈ range o, g1 Ψ (T j) (T j) - ∑ j ∈ range o, ∑ l ∈ range o, g2 Ψ (T j) (φ l) (T l) (φ j) := by
  have h := sum_congr (s₁ := range o) rfl fun j hj => sum_congr (s₁ := range o) rfl fun l hl =>
    gramF hφ (mem_range.1 hj) (mem_range.1 hl) (T j) (T l) Ψ
  --> h : ∑ j ∈ range o, ∑ l ∈ range o, ∑ s ∈ range 2, ∑ t ∈ range 2, inner ℝ ((create s (φ j)) ((destroy t (T j)) Ψ)) ((create s (φ l)) ((destroy t (T l)) Ψ)) = ∑ j ∈ range o, ∑ l ∈ range o, ((if j = l then 2 * g1 Ψ (T j) (T l) else 0) - g2 Ψ (T j) (φ l) (T l) (φ j))
  simp +contextual only [sum_range_succ, sum_range_zero, zero_add, sum_add_distrib, sum_sub_distrib, sum_ite_eq, if_true,
    ← mul_sum] at h
  simp only [← real_inner_self_eq_norm_sq, EE, sum_inner]
  simp only [inner_sum]; linarith

theorem BB_eq (hφ : ON o φ) (T T' : ℕ → Space → ℝ) (Ψ : Fock) : BB o φ Ψ T T' 0 =
    ∑ j ∈ range o, (2 * g1 Ψ (T j) (T j) - 2 * g1 Ψ (T j) (T' j) + 2 * g1 Ψ (T' j) (T' j)) +
    ∑ j ∈ range o, ∑ l ∈ range o, (2 * g2 Ψ (T j) (φ l) (φ j) (T l) - 2 * g2 Ψ (T j) (φ l) (φ j) (T' l) -
      g2 Ψ (T' j) (φ l) (T' l) (φ j)) := by
  have h1 := EE_E hφ T T Ψ
  --> h1 : inner ℝ (EE o φ Ψ 0 0 T + EE o φ Ψ 1 1 T) (EE o φ Ψ 0 0 T + EE o φ Ψ 1 1 T) = ∑ j ∈ range o, g1 Ψ (T j) (T j) + ∑ j ∈ range o, ∑ l ∈ range o, g2 Ψ (T j) (φ l) (φ j) (T l)
  have h2 := EE_E hφ T T' Ψ
  --> h2 : inner ℝ (EE o φ Ψ 0 0 T + EE o φ Ψ 1 1 T) (EE o φ Ψ 0 0 T' + EE o φ Ψ 1 1 T') = ∑ j ∈ range o, g1 Ψ (T j) (T' j) + ∑ j ∈ range o, ∑ l ∈ range o, g2 Ψ (T j) (φ l) (φ j) (T' l)
  have h3 := EE_F hφ T' Ψ
  --> h3 : ‖EE o φ Ψ 0 0 T'‖ ^ 2 + ‖EE o φ Ψ 0 1 T'‖ ^ 2 + ‖EE o φ Ψ 1 0 T'‖ ^ 2 + ‖EE o φ Ψ 1 1 T'‖ ^ 2 = 2 * ∑ j ∈ range o, g1 Ψ (T' j) (T' j) - ∑ j ∈ range o, ∑ l ∈ range o, g2 Ψ (T' j) (φ l) (T' l) (φ j)
  simp only [BB, zero_smul, sub_zero, sum_add_distrib, sum_sub_distrib, ← mul_sum]
  generalize EE o φ Ψ 0 0 T = a at *
  --> a : Fock;  h1 : inner ℝ (a + EE o φ Ψ 1 1 T) (a + EE o φ Ψ 1 1 T) = …
  --> h2 : inner ℝ (a + EE o φ Ψ 1 1 T) (EE o φ Ψ 0 0 T' + EE o φ Ψ 1 1 T') = …  ⊢ (long)
  generalize EE o φ Ψ 1 1 T = b at *
  --> b : Fock;  h1 : inner ℝ (a + b) (a + b) = …
  --> h2 : inner ℝ (a + b) (EE o φ Ψ 0 0 T' + EE o φ Ψ 1 1 T') = …  ⊢ (long)
  generalize EE o φ Ψ 0 0 T' = c at *
  --> c : Fock;  h3 : ‖c‖ ^ 2 + ‖EE o φ Ψ 0 1 T'‖ ^ 2 + ‖EE o φ Ψ 1 0 T'‖ ^ 2 + ‖EE o φ Ψ 1 1 T'‖ ^ 2 = …
  --> h2 : inner ℝ (a + b) (c + EE o φ Ψ 1 1 T') = …  ⊢ (long)
  generalize EE o φ Ψ 1 1 T' = d at *
  --> d : Fock;  h3 : … + ‖d‖ ^ 2 = …;  h2 : inner ℝ (a + b) (c + d) = …
  --> ⊢ ‖b + (a - c)‖ ^ 2 + ‖EE o φ Ψ 0 1 T'‖ ^ 2 + (‖a + (b - d)‖ ^ 2 + ‖EE o φ Ψ 1 0 T'‖ ^ 2) = 2 * ∑ i ∈ range o, g1 Ψ (T i) (T i) - 2 * ∑ i ∈ range o, g1 Ψ (T i) (T' i) + 2 * ∑ i ∈ range o, g1 Ψ (T' i) (T' i) + (2 * ∑ i ∈ range o, ∑ i_1 ∈ range o, g2 Ψ (T i) (φ i_1) (φ i) (T i_1) - 2 * ∑ i ∈ range o, ∑ i_1 ∈ range o, g2 Ψ (T i) (φ i_1) (φ i) (T' i_1) - ∑ x ∈ range o, ∑ x_1 ∈ range o, g2 Ψ (T' x) (φ x_1) (T' x_1) (φ x))
  simp only [← real_inner_self_eq_norm_sq, inner_add_left, inner_add_right, inner_sub_left, inner_sub_right] at *
  --> h1 : inner ℝ a a + inner ℝ b a + (inner ℝ a b + inner ℝ b b) = …
  --> h3 : inner ℝ c c + inner ℝ (EE o φ Ψ 0 1 T') (EE o φ Ψ 0 1 T') + inner ℝ (EE o φ Ψ 1 0 T') (EE o φ Ψ 1 0 T') + inner ℝ d d = …
  --> h2 : inner ℝ a c + inner ℝ b c + (inner ℝ a d + inner ℝ b d) = …
  --> ⊢ inner ℝ b b + (inner ℝ a b - inner ℝ c b) + (inner ℝ b a + (inner ℝ a a - inner ℝ c a) - (inner ℝ b c + (inner ℝ a c - inner ℝ c c))) + inner ℝ (EE o φ Ψ 0 1 T') (EE o φ Ψ 0 1 T') + (inner ℝ a a + (inner ℝ b a - inner ℝ d a) + (inner ℝ a b + (inner ℝ b b - inner ℝ d b) - (inner ℝ a d + (inner ℝ b d - inner ℝ d d))) + inner ℝ (EE o φ Ψ 1 0 T') (EE o φ Ψ 1 0 T')) = …
  linarith [real_inner_comm a c, real_inner_comm a d, real_inner_comm b c, real_inner_comm b d]

end W
end
end

-- Module Gs
section
open MeasureTheory Real Finset QM Numerics
noncomputable section
namespace W

def Gt (a : ℝ) (A : ℕ → ℝ) (l : ℕ → ℕ) : Space → ℝ := gto a (pt A) fun k => l k
theorem Gt_zero (a A) : Gt a A (fun _ => 0) = sg a A := by ext x; /-> x : Space  ⊢ Gt a A (fun x => 0) x = sg a A x -/ simp [Gt, gto, sg]
theorem pt_apply (A : ℕ → ℝ) (k : Fin 3) : pt A k = A k := rfl
theorem trial_Gt {a} (h : 0 < a) (A l) : Trial (Gt a A l) := trial_gto h
theorem trial_sg {a} (h : 0 < a) (A) : Trial (sg a A) := Gt_zero a A ▸ trial_Gt h _ _
theorem temp_sg {a} (h : 0 ≤ a) (A) : Tempered (sg a A) := Tempered.gaussian (by fun_prop) h

theorem ov_Gt {a b} (h : 0 < a + b) (A l B m) :
    ov (Gt a A l) (Gt b B m) = ∏ k ∈ range 3, qm_overlap a (A k) (l k) b (B k) (m k) := by
  rw [Finset.prod_range]; /-> ⊢ ov (Gt a A l) (Gt b B m) = ∏ i, qm_overlap a (A ↑i) (l ↑i) b (B ↑i) (m ↑i) -/ exact gto_overlap h
theorem triple_Gt {a b c} (h : 0 < a + b + c) (A l B m C) :
    ∫ x, sg c C x * (Gt a A l x * Gt b B m x) = ∏ k ∈ range 3, qm_triple a (A k) (l k) b (B k) (m k) c (C k) 0 := by
  rw [Finset.prod_range, ← Gt_zero]; /-> ⊢ ∫ (x : Space), Gt c C (fun x => 0) x * (Gt a A l x * Gt b B m x) = ∏ i, qm_triple a (A ↑i) (l ↑i) b (B ↑i) (m ↑i) c (C ↑i) 0 -/ exact gto_triple h
theorem SS_Gt {a b} (ha : 0 < a) (hb : 0 < b) (L A l B m) : SS L (Gt a A l) (Gt b B m) =
    (∑ k ∈ range 3, ∏ j ∈ range 3, if j = k then qm_slopes a (A j) (l j) b (B j) (m j) else qm_overlap a (A j) (l j) b (B j) (m j)) / 2 +
      L * ∏ k ∈ range 3, qm_overlap a (A k) (l k) b (B k) (m k) := by
  rw [← ov_Gt (add_pos ha hb), SS, form₁_eq (by fun_prop) (trial_Gt ha _ _) (trial_Gt hb _ _), integral_const_mul]
  --> ⊢ ∑ k, (∫ (x : Space), pd (unit k) (Gt a A l) x * pd (unit k) (Gt b B m) x) / 2 + L * ∫ (a_1 : Space), Gt a A l a_1 * Gt b B m a_1 = … + L * ov (Gt a A l) (Gt b B m)
  simp only [Gt, gto_slopes (add_pos ha hb), Finset.prod_range, sum_range, Fin.val_inj, sum_div, pt_apply, ov]

def qX (E G : ℕ → ℝ) (l m : ℕ) (x : ℝ) (i : ℕ) : ℝ :=
  if l + m < i then 0 else ∑ t ∈ range (l + 1), E t * ∑ s ∈ range (m + 1), G s * qm_gauss_coefficient (t + s) i x
def q3 (L : ℕ → ℕ) (X : ℕ → ℕ → ℝ) (F : ℕ → ℝ) : ℝ :=
  ∑ i ∈ range (L 0 + 1), X 0 i * ∑ j ∈ range (L 1 + 1), X 1 j * ∑ k ∈ range (L 2 + 1), X 2 k * F (i + j + k)
def quart (a : ℝ) (A : ℕ → ℝ) (l : ℕ → ℕ) (b : ℝ) (B : ℕ → ℝ) (m : ℕ → ℕ) (c : ℝ) (C : ℕ → ℝ) (n : ℕ → ℕ)
    (d : ℝ) (D : ℕ → ℝ) (o : ℕ → ℕ) (F : ℝ → ℝ → ℝ → ℕ → ℝ) : ℝ :=
  q3 (fun k => l k + m k + (n k + o k)) (fun k => qX (qm_product a (A k) (l k) b (B k) (m k))
    (fun s => (-1) ^ s * qm_product c (C k) (n k) d (D k) (o k) s) (l k + m k) (n k + o k) (qcen a (A k) b (B k) - qcen c (C k) d (D k)))
    (F (a + b) (c + d) (∑ k ∈ range 3, (qcen a (A k) b (B k) - qcen c (C k) d (D k)) ^ 2))

theorem q3_sum (L X n) (F : ℕ → ℕ → ℝ) : q3 L X (fun m => ∑ j ∈ range n, F j m) = ∑ j ∈ range n, q3 L X (F j) := by
  induction n with
  | zero => simp [q3]
  | succ n ih => simp only [sum_range_succ _ n, ← ih]; simp only [q3, mul_add, sum_add_distrib]
theorem q3_mul (L X) (c : ℝ) (F : ℕ → ℝ) : q3 L X (fun m => c * F m) = c * q3 L X F := by
  simp only [q3, mul_sum]; /-> ⊢ ∑ x ∈ range (L 0 + 1), ∑ x_1 ∈ range (L 1 + 1), ∑ i ∈ range (L 2 + 1), X 0 x * (X 1 x_1 * (X 2 i * (c * F (x + x_1 + i)))) = ∑ x ∈ range (L 0 + 1), ∑ x_1 ∈ range (L 1 + 1), ∑ i ∈ range (L 2 + 1), c * (X 0 x * (X 1 x_1 * (X 2 i * F (x + x_1 + i)))) -/ sums

theorem fac3 (a b c : ℕ) (x y z u v w : ℕ → ℝ) (r : ℝ) (F : ℕ → ℕ → ℕ → ℝ) (h : ∀ i j k, F i j k = r * u i * v j * w k) :
    ∑ i ∈ range a, x i * ∑ j ∈ range b, y j * ∑ k ∈ range c, z k * F i j k =
      r * (∑ i ∈ range a, x i * u i) * (∑ i ∈ range b, y i * v i) * ∑ i ∈ range c, z i * w i := by
  rw [mul_sum _ _ r, sum_mul, sum_mul]; refine sum_cg fun i _ => ?_
  --> i : ℕ;  x✝ : i < a  ⊢ … = (r * (x i * u i) * ∑ i ∈ range b, y i * v i) * ∑ i ∈ range c, z i * w i
  rw [mul_sum (range b) _ (r * _), sum_mul]; simp only [h, mul_sum]; /-> ⊢ ∑ x_1 ∈ range b, ∑ i_1 ∈ range c, x i * (y x_1 * (z i_1 * (r * u i * v x_1 * w i_1))) = ∑ x_1 ∈ range b, ∑ i_1 ∈ range c, r * (x i * u i) * (y x_1 * v x_1) * (z i_1 * w i_1) -/ sums

section
variable {a b c d : ℝ} (A B C D : ℕ → ℝ) (l m n o : ℕ → ℕ)
theorem herm_quart (w α : ℝ) :
    (hermiteSum a (pt A) (fun k => l k) b (pt B) (fun k => m k) fun t => hermiteSum c (pt C) (fun k => n k) d (pt D) (fun k => o k) fun s =>
      (-1) ^ (s 0 + s 1 + s 2) * w * hermiteGauss α (t + s) (productCentre a (pt A) b (pt B) - productCentre c (pt C) d (pt D))) =
    quart a A l b B m c C n d D o fun _ _ r i => w * Real.exp (α * -r) * (-2 * α) ^ i := by
  obtain ⟨x, hx⟩ : ∃ x : ℕ → ℝ, ∀ k, qcen a (A k) b (B k) - qcen c (C k) d (D k) = x k := ⟨_, fun _ => rfl⟩
  have e : productCentre a (pt A) b (pt B) - productCentre c (pt C) d (pt D) = pt x := by ext k; /-> k : Fin 3  ⊢ (productCentre a (pt A) b (pt B) - productCentre c (pt C) d (pt D)).ofLp k = (pt x).ofLp k -/ exact hx k
  have h (E G : ℕ → ℝ) (l m x) : ∑ i ∈ range (l + m + 1), qX E (fun s => (-1) ^ s * G s) l m x i * ((-2 * α) ^ i * Real.exp (-α * x ^ 2)) =
      ∑ t ∈ range (l + 1), E t * ∑ s ∈ range (m + 1), G s * ((-1) ^ s * HermiteGaussian.D (t + s) α x) := by
    rw [sum_cg fun i hi => by rw [qX, if_neg (by omega)]]
    --> ⊢ ∑ i ∈ range (l + m + 1), (∑ t ∈ range (l + 1), E t * ∑ s ∈ range (m + 1), (-1) ^ s * G s * qm_gauss_coefficient (t + s) i x) * ((-2 * α) ^ i * rexp (-α * x ^ 2)) = …
    simp only [mul_sum, sum_mul]; rw [sum_rot]
    --> ⊢ ∑ i ∈ range (l + 1), ∑ j ∈ range (m + 1), ∑ m ∈ range (l + m + 1), E i * ((-1) ^ j * G j * qm_gauss_coefficient (i + j) m x) * ((-2 * α) ^ m * rexp (-α * x ^ 2)) = ∑ x_1 ∈ range (l + 1), ∑ i ∈ range (m + 1), E x_1 * (G i * ((-1) ^ i * HermiteGaussian.D (x_1 + i) α x))
    refine sum_cg fun t _ => sum_cg fun s _ => ?_
    --> hx : ∀ (k : ℕ), qcen a (A k) b (B k) - qcen c (C k) d (D k) = x✝² k
    --> e : productCentre a (pt A) b (pt B) - productCentre c (pt C) d (pt D) = pt x✝²;  t : ℕ
    --> x✝¹ : t < l + 1;  s : ℕ;  x✝ : s < m + 1
    --> ⊢ ∑ m ∈ range (l + m + 1), E t * ((-1) ^ s * G s * qm_gauss_coefficient (t + s) m x) * ((-2 * α) ^ m * rexp (-α * x ^ 2)) = E t * (G s * ((-1) ^ s * HermiteGaussian.D (t + s) α x))
    rw [HermiteGaussian.D_eq_sum (L := l + m + 1) (by omega)]; simp only [mul_sum]; /-> ⊢ … = ∑ i ∈ range (l + m + 1), E t * (G s * ((-1) ^ s * (qm_gauss_coefficient (t + s) i x * ((-2 * α) ^ i * rexp (-α * x ^ 2))))) -/ sums
  simp only [quart, hx, q3, e, hermiteSum]
  let u k i := (-2 * α) ^ i * Real.exp (-α * x k ^ 2)
  let v k t s := (-1) ^ s * HermiteGaussian.D (t + s) α (x k)
  let z k t := ∑ s ∈ range (n k + o k + 1), qm_product c (C k) (n k) d (D k) (o k) s * v k t s
  refine (fac3 _ _ _ _ _ _ (z 0) (z 1) (z 2) w _ fun i j k => fac3 _ _ _ _ _ _ (v 0 i) (v 1 j) (v 2 k) w _ fun p q r => ?_).trans
    (Eq.trans ?_ (fac3 _ _ _ _ _ _ (u 0) (u 1) (u 2) w _ fun i j k => ?_).symm)
  --> i j k p q r : ℕ
  --> ⊢ (-1) ^ (![p, q, r] 0 + ![p, q, r] 1 + ![p, q, r] 2) * w * hermiteGauss α (![i, j, k] + ![p, q, r]) (pt x) = w * v 0 i p * v 1 j q * v 2 k r
  · simp [hermiteGauss, v, HermiteGaussian.D, Fin.prod_univ_three, EuclideanSpace.norm_sq_eq, Fin.sum_univ_three, pt_apply,
      mul_add, Real.exp_add, pow_add]; ring
  · simp only [u, h]; rfl
  --> i j k : ℕ
  --> ⊢ w * rexp (α * -∑ x_1 ∈ range 3, x x_1 ^ 2) * (-2 * α) ^ (i + j + k) = w * u 0 i * u 1 j * u 2 k
  · simp only [u, sum_range_succ, sum_range_zero, zero_add, neg_add, mul_add, Real.exp_add, pow_add, mul_neg, neg_mul α]; /-> ⊢ w * (rexp (-(α * x 0 ^ 2)) * rexp (-(α * x 1 ^ 2)) * rexp (-(α * x 2 ^ 2))) * ((-2 * α) ^ i * (-2 * α) ^ j * (-2 * α) ^ k) = w * ((-2 * α) ^ i * rexp (-(α * x 0 ^ 2))) * ((-2 * α) ^ j * rexp (-(α * x 1 ^ 2))) * ((-2 * α) ^ k * rexp (-(α * x 2 ^ 2))) -/ ring

theorem quart_of {Φ} (hΦ : IsBil Φ) (hp : 0 < a + b) (hq : 0 < c + d) (w α : ℝ)
    (h : ∀ t s P Q, Φ (fun x => hermiteGauss (a + b) t (P - x)) (fun x => hermiteGauss (c + d) s (Q - x)) =
      (-1) ^ (s 0 + s 1 + s 2) * w * hermiteGauss α (t + s) (P - Q)) :
    Φ (Gt a A l * Gt b B m) (Gt c C n * Gt d D o) = quart a A l b B m c C n d D o fun _ _ r i => w * Real.exp (α * -r) * (-2 * α) ^ i := by
  have k {F} (hF : IsLin F) {a b} (hp : 0 < a + b) (A B l m) : F (Gt a A l * Gt b B m) =
      hermiteSum a (pt A) (fun k => l k) b (pt B) (fun k => m k) fun t => F fun x => hermiteGauss (a + b) t (productCentre a (pt A) b (pt B) - x) := by
    have T (t) : Trial fun x => hermiteGauss (a + b) t (productCentre a (pt A) b (pt B) - x) := trial_hermiteGauss hp (by fun_prop)
    rw [show Gt a A l * Gt b B m = _ from funext fun x => gto_mul hp]
    --> ⊢ (F fun x => hermiteSum a (pt A) (fun k => l ↑k) b (pt B) (fun k => m ↑k) fun t => …) = hermiteSum a (pt A) (fun k => l ↑k) b (pt B) (fun k => m ↑k) fun t => F fun x => hermiteGauss (a + b) t (productCentre a (pt A) b (pt B) - x)
    exact (hF _ _ _ fun _ => trial_lc fun _ => trial_lc fun _ => T _).trans (sum_cg fun _ _ => congrArg _ <|
      (hF _ _ _ fun _ => trial_lc fun _ => T _).trans (sum_cg fun _ _ => congrArg _ (hF _ _ _ fun _ => T _)))
  refine (k (hΦ.l ?_) hp A B l m).trans ?_
  --> ⊢ Trial (Gt c C n * Gt d D o)
  · rw [show Gt c C n * Gt d D o = _ from funext fun x => gto_mul hq]
    --> ⊢ Trial fun x => hermiteSum c (pt C) (fun k => n ↑k) d (pt D) (fun k => o ↑k) fun t => hermiteGauss (c + d) t (productCentre c (pt C) d (pt D) - x)
    exact trial_lc fun _ => trial_lc fun _ => trial_lc fun _ => trial_hermiteGauss hq (by fun_prop)
  --> ⊢ (hermiteSum a (pt A) (fun k => l ↑k) b (pt B) (fun k => m ↑k) fun t => Φ (fun x => hermiteGauss (a + b) t (productCentre a (pt A) b (pt B) - x)) (Gt c C n * Gt d D o)) = …
  rw [← herm_quart]; congr 1; ext t
  --> t : Fin 3 → ℕ
  --> ⊢ … = hermiteSum c (pt C) (fun k => n ↑k) d (pt D) (fun k => o ↑k) fun s => (-1) ^ (s 0 + s 1 + s 2) * w * hermiteGauss α (t + s) (productCentre a (pt A) b (pt B) - productCentre c (pt C) d (pt D))
  refine (k (hΦ.r (trial_hermiteGauss hp (by fun_prop))) hq C D n o).trans ?_
  --> ⊢ (hermiteSum c (pt C) (fun k => n ↑k) d (pt D) (fun k => o ↑k) fun t_1 => Φ … fun x => hermiteGauss (c + d) t_1 (productCentre c (pt C) d (pt D) - x)) = …
  simp only [h]

theorem ra0 (f j) : 0 ≤ ra f j := sq_nonneg _
def KR (f : ℕ) := KK (rn f) (rc f) (ra f)
def rd (f : ℕ) : ℝ := rc f (rn f) * √(π / ra f (rn f)) ^ 3
def KD (f : ℕ) (u v : Space → ℝ) : ℝ := KR f u v + rd f * ov u v
theorem bil_KR (f) : IsBil (KR f) := bil_KK _ _ (ra0 f)
theorem bil_KD (f) : IsBil (KD f) := by
  refine ⟨fun {g} hg n c u hu => ?_, fun h k => by rw [KD, KD, (bil_KR f).c h k, ov_comm]⟩
  --> g : Space → ℝ;  hg : Trial g;  n : ℕ;  c : ℕ → ℝ;  u : ℕ → Space → ℝ;  hu : ∀ (a : ℕ), Trial (u a)
  --> ⊢ (fun x => KD f x g) (lc n c u) = ∑ a ∈ range n, c a * (fun x => KD f x g) (u a)
  have a := (bil_KR f).l hg n c u hu; have b := lin_ov hg n c u hu
  --> a : (fun x => KR f x g) (lc n c u) = ∑ a ∈ range n, c a * (fun x => KR f x g) (u a)
  --> b : (fun x => ov x g) (lc n c u) = ∑ a ∈ range n, c a * (fun x => ov x g) (u a)
  beta_reduce at a b
  --> a : KR f (lc n c u) g = ∑ a ∈ range n, c a * KR f (u a) g
  --> b : ov (lc n c u) g = ∑ a ∈ range n, c a * ov (u a) g
  simp only [KD, a, b, mul_sum, ← sum_add_distrib]; /-> ⊢ ∑ x ∈ range n, (c x * KR f (u x) g + rd f * (c x * ov (u x) g)) = ∑ a ∈ range n, c a * (KR f (u a) g + rd f * ov (u a) g) -/ sums

theorem kterm_eq (f j w d m) : kterm f j w d m = kamp f j w d * (-2 * (ra f j / w)) ^ m := by
  unfold kterm; /-> ⊢ (if m = 0 then kamp f j w d else …) = kamp f j w d * (-2 * (ra f j / w)) ^ m -/ split_ifs with h <;> simp [h]

theorem kterm_is {p q w : ℝ} (hp : 0 < p) (hq : 0 < q) (hw : 0 < w) (f j d m) : (qpi / √(p * q)) ^ 3 * kterm f j w d m =
    rc f j * (√(π ^ 2 / (p * q) / w) ^ 3 * Real.exp (ra f j / w * d) * (-2 * (ra f j / w)) ^ m) := by
  rw [kterm_eq, kamp, Real.sqrt_div' _ hw.le, Real.sqrt_div' _ (mul_pos hp hq).le, Real.sqrt_sq pi_pos.le, qpi,
    show w * √w = √w ^ 3 by rw [pow_succ, Real.sq_sqrt hw.le]]; /-> ⊢ (π / √(p * q)) ^ 3 * (rc f j * rexp (ra f j / w * d) / √w ^ 3 * (-2 * (ra f j / w)) ^ m) = rc f j * ((π / √(p * q) / √w) ^ 3 * rexp (ra f j / w * d) * (-2 * (ra f j / w)) ^ m) -/ ring

theorem KR_Gt (f) (hp : 0 < a + b) (hq : 0 < c + d) :
    KR f (Gt a A l * Gt b B m) (Gt c C n * Gt d D o) = quart a A l b B m c C n d D o (kF f (rn f)) := by
  unfold quart kF ksum; simp only [mul_sum]; rw [q3_sum]
  --> ⊢ … = ∑ j ∈ range (rn f), q3 (fun k => l k + m k + (n k + o k)) (fun k => qX (qm_product a (A k) (l k) b (B k) (m k)) (fun s => (-1) ^ s * qm_product c (C k) (n k) d (D k) (o k) s) (l k + m k) (n k + o k) (qcen a (A k) b (B k) - qcen c (C k) d (D k))) fun m => (qpi / √((a + b) * (c + d))) ^ 3 * kterm f j (kden f j (1 / (a + b) + 1 / (c + d))) (-∑ k ∈ range 3, (qcen a (A k) b (B k) - qcen c (C k) d (D k)) ^ 2) m
  refine sum_cg fun j hj => ?_
  --> j : ℕ;  hj : j < rn f  ⊢ rc f j * pr (ra f j) (Gt a A l * Gt b B m) (Gt c C n * Gt d D o) = …
  have t0 := ra0 f j
  --> t0 : 0 ≤ ra f j
  have hw : 0 < 1 + ra f j * (1 / (a + b) + 1 / (c + d)) := by positivity
  simp only [kden, hj, if_true, kterm_is hp hq hw]; rw [q3_mul]; congr 1
  --> ⊢ … = q3 (fun k => l k + m k + (n k + o k)) … fun m => √(π ^ 2 / ((a + b) * (c + d)) / (1 + ra f j * (1 / (a + b) + 1 / (c + d)))) ^ 3 * rexp (ra f j / (1 + ra f j * (1 / (a + b) + 1 / (c + d))) * -…) * (-2 * (ra f j / (1 + ra f j * (1 / (a + b) + 1 / (c + d))))) ^ m
  refine quart_of A B C D l m n o (Φ := pr (ra f j)) ?_ hp hq _ _ fun t s P Q => ?_
  --> ⊢ IsBil (pr (ra f j))
  · have := bil_KK 1 (fun _ => 1) fun _ => t0
    --> this : IsBil (KK 1 (fun x => 1) fun x => ra f j)
    unfold KK at this; /-> this : IsBil fun f_1 g => ∑ j_1 ∈ range 1, (fun x => 1) j_1 * pr ((fun x => ra f j) j_1) f_1 g -/ simpa using this
  --> t s : Fin 3 → ℕ;  P Q : Space
  --> ⊢ (pr (ra f j) (fun x => hermiteGauss (a + b) t (P - x)) fun x => hermiteGauss (c + d) s (Q - x)) = (-1) ^ (s 0 + s 1 + s 2) * … * hermiteGauss … (t + s) (P - Q)
  generalize a + b = p at *; generalize c + d = q at *; generalize ra f j = τ at *
  --> p : ℝ;  hp : 0 < p;  q : ℝ;  hq : 0 < q;  τ : ℝ;  t0 : 0 ≤ τ;  hw : 0 < 1 + τ * (1 / p + 1 / q)
  --> ⊢ (pr τ (fun x => hermiteGauss p t (P - x)) fun x => hermiteGauss q s (Q - x)) = (-1) ^ (s 0 + s 1 + s 2) * √(π ^ 2 / (p * q) / (1 + τ * (1 / p + 1 / q))) ^ 3 * hermiteGauss (τ / (1 + τ * (1 / p + 1 / q))) (t + s) (P - Q)
  refine (hermiteGauss_interaction (K := fun x => Real.exp (-τ * ‖x‖ ^ 2)) hp hq (Tempered.gaussian (by fun_prop) t0).weight).trans ?_
  --> ⊢ (-1) ^ (s 0 + s 1 + s 2) * √(π / (p + q)) ^ 3 * ∫ (x : Space), rexp (-τ * ‖x - Q‖ ^ 2) * hermiteGauss (p * q / (p + q)) (t + s) (P - x) = …
  rw [hermiteGauss_gaussian (by positivity) t0, ← mul_assoc, mul_assoc ((-1 : ℝ) ^ _), ← mul_pow, ← Real.sqrt_mul (by positivity)]
  --> ⊢ (-1) ^ (s 0 + s 1 + s 2) * √(π / (p + q) * (π / (p * q / (p + q) + τ))) ^ 3 * hermiteGauss (p * q / (p + q) * τ / (p * q / (p + q) + τ)) (t + s) (P - Q) = …
  congr 1
  --> ⊢ (-1) ^ (s 0 + s 1 + s 2) * √(π / (p + q) * (π / (p * q / (p + q) + τ))) ^ 3 = (-1) ^ (s 0 + s 1 + s 2) * √(π ^ 2 / (p * q) / (1 + τ * (1 / p + 1 / q))) ^ 3
  · congr 3; field_simp; /-> ⊢ p * q + τ * (q + p) = p * q + (p + q) * τ -/ ring
  --> ⊢ hermiteGauss (p * q / (p + q) * τ / (p * q / (p + q) + τ)) (t + s) (P - Q) = hermiteGauss (τ / (1 + τ * (1 / p + 1 / q))) (t + s) (P - Q)
  · congr 1; field_simp; /-> ⊢ τ * (p * q + τ * (q + p)) = τ * (p * q + (p + q) * τ) -/ ring

theorem KD_Gt {f} (hf : 0 < ra f (rn f)) (hp : 0 < a + b) (hq : 0 < c + d) :
    KD f (Gt a A l * Gt b B m) (Gt c C n * Gt d D o) = quart a A l b B m c C n d D o (kF f (rn f + 1)) := by
  rw [KD, KR_Gt _ _ _ _ _ _ _ _ f hp hq]
  --> ⊢ quart a A l b B m c C n d D o (kF f (rn f)) + rd f * ov (Gt a A l * Gt b B m) (Gt c C n * Gt d D o) = …
  unfold quart kF ksum; simp only [mul_sum]; rw [q3_sum, q3_sum, sum_range_succ _ (rn f)]; congr 1
  --> ⊢ … = q3 (fun k => l k + m k + (n k + o k)) (fun k => qX (qm_product a (A k) (l k) b (B k) (m k)) (fun s => (-1) ^ s * qm_product c (C k) (n k) d (D k) (o k) s) (l k + m k) (n k + o k) (qcen a (A k) b (B k) - qcen c (C k) d (D k))) fun m => (qpi / √((a + b) * (c + d))) ^ 3 * kterm f (rn f) (kden f (rn f) (1 / (a + b) + 1 / (c + d))) (-∑ k ∈ range 3, (qcen a (A k) b (B k) - qcen c (C k) d (D k)) ^ 2) m
  have hw : 0 < ra f (rn f) * (1 / (a + b) + 1 / (c + d)) := by positivity
  simp only [kden, lt_irrefl, if_false, kterm_is hp hq hw]
  --> ⊢ … = q3 (fun k => l k + m k + (n k + o k)) … fun m => rc f (rn f) * (√(π ^ 2 / ((a + b) * (c + d)) / (ra f (rn f) * (1 / (a + b) + 1 / (c + d)))) ^ 3 * rexp (ra f (rn f) / (ra f (rn f) * (1 / (a + b) + 1 / (c + d))) * -…) * (-2 * (ra f (rn f) / (ra f (rn f) * (1 / (a + b) + 1 / (c + d))))) ^ m)
  rw [quart_of A B C D l m n o bil_ov hp hq _ _ fun t s P Q => hermiteGauss_overlap hp hq.le, quart, ← q3_mul, rd]
  congr 1; ext i
  --> i : ℕ  ⊢ (long)
  generalize a + b = p at *; generalize c + d = q at *; generalize ra f (rn f) = τ at *
  --> p : ℝ;  hp : 0 < p;  q : ℝ;  hq : 0 < q;  τ : ℝ;  hf : 0 < τ;  hw : 0 < τ * (1 / p + 1 / q)
  --> ⊢ rc f (rn f) * √(π / τ) ^ 3 * (√(π / (p + q)) ^ 3 * rexp (p * q / (p + q) * …) * (-2 * (p * q / (p + q))) ^ i) = rc f (rn f) * (√(π ^ 2 / (p * q) / (τ * (1 / p + 1 / q))) ^ 3 * rexp (τ / (τ * (1 / p + 1 / q)) * -∑ k ∈ range 3, (qcen a (A k) b (B k) - qcen c (C k) d (D k)) ^ 2) * (-2 * (τ / (τ * (1 / p + 1 / q)))) ^ i)
  rw [show τ / (τ * (1 / p + 1 / q)) = p * q / (p + q) by field_simp; /-> ⊢ p + q = q + p -/ ring,
    show π ^ 2 / (p * q) / (τ * (1 / p + 1 / q)) = π / τ * (π / (p + q)) by field_simp; ring, Real.sqrt_mul (by positivity)]; /-> ⊢ … = rc f (rn f) * ((√(π / τ) * √(π / (p + q))) ^ 3 * rexp (p * q / (p + q) * …) * (-2 * (p * q / (p + q))) ^ i) -/ ring
end

theorem quart_s (a A b B c C d D F) : quart a A (fun _ => 0) b B (fun _ => 0) c C (fun _ => 0) d D (fun _ => 0) F =
    Real.exp (-(a * b / (a + b)) * ∑ k ∈ range 3, (A k - B k) ^ 2) * Real.exp (-(c * d / (c + d)) * ∑ k ∈ range 3, (C k - D k) ^ 2) *
      F (a + b) (c + d) (∑ k ∈ range 3, (qcen a (A k) b (B k) - qcen c (C k) d (D k)) ^ 2) 0 := by
  have h (x) : qm_gauss_coefficient 0 0 x = 1 := by rw [qm_gauss_coefficient]; simp
  have k (x y z) : qm_expansion 0 0 0 x y z = 1 := by rw [qm_expansion]; /-> ⊢ (if 0 + 0 < 0 then 0 else if 0 > 0 then (if 0 = 0 then 0 else x * qm_expansion (0 - 1) 0 (0 - 1) x y z) + y * qm_expansion (0 - 1) 0 0 x y z + ↑(0 + 1) * qm_expansion (0 - 1) 0 (0 + 1) x y z else if 0 > 0 then (if 0 = 0 then 0 else x * qm_expansion 0 (0 - 1) (0 - 1) x y z) + z * qm_expansion 0 (0 - 1) 0 x y z + ↑(0 + 1) * qm_expansion 0 (0 - 1) (0 + 1) x y z else 1) = 1 -/ simp
  unfold quart
  generalize F _ _ _ = G
  --> G : ℕ → ℝ  ⊢ (long)
  simp [q3, qX, h, k, qm_product, sum_range_succ, mul_add, Real.exp_add, -mul_eq_mul_right_iff]; ring

def Tri (n : ℕ) : Prop := (∀ k < tri n, tp k < n ∧ tq k < n) ∧
  ∀ a < n, ∀ b < n, tt a b < tri n ∧ tt a b = tt b a ∧ (tp (tt a b) = a ∧ tq (tt a b) = b ∨ tp (tt a b) = b ∧ tq (tt a b) = a)

theorem Tri.mul {n} (h : Tri n) (f : ℕ → Space → ℝ) {a b} (ha : a < n) (hb : b < n) : f (tp (tt a b)) * f (tq (tt a b)) = f a * f b := by
  rcases (h.2 a ha b hb).2.2 with e | e <;> rw [e.1, e.2]; /-> e : tp (tt a b) = b ∧ tq (tt a b) = a  ⊢ f b * f a = f a * f b -/ exact mul_comm _ _

def Eri (Φ : (Space → ℝ) → (Space → ℝ) → ℝ) (n : ℕ) (f : ℕ → Space → ℝ) (E : ℕ → ℕ → ℝ) : Prop :=
  ∀ k < tri n, ∀ l < tri n, E k l = Φ (f (tp k) * f (tq k)) (f (tp l) * f (tq l))

theorem Eri.get {Φ n f E} (h : Eri Φ n f E) (t : Tri n) {p q r s} (hp : p < n) (hq : q < n) (hr : r < n) (hs : s < n) :
    Φ (f p * f q) (f r * f s) = E (tt p q) (tt r s) := by
  rw [h _ (t.2 p hp q hq).1 _ (t.2 r hr s hs).1, t.mul f hp hq, t.mul f hr hs]

theorem sym_tab {n : ℕ} {f g : ℕ → ℕ → ℝ} (h : ∀ i < n, ∀ j < n, f i j = g i j) (s : ∀ i j, g i j = g j i) :
    ∀ i < n, ∀ j < n, (if max i j < min i j then 0 else f (max i j) (min i j)) = g i j := by
  intro i hi j hj
  --> i : ℕ;  hi : i < n;  j : ℕ;  hj : j < n
  rw [if_neg (by omega)]
  --> ⊢ f (max i j) (min i j) = g i j
  rcases le_total i j with l | l <;> simp [l, h _ hi _ hj, h _ hj _ hi, s j i]

theorem sym_tab' {f g : ℕ → ℕ → ℝ} (h : ∀ i j, f i j = g i j) (s : ∀ i j, g i j = g j i) (i j) :
    (if max i j < min i j then 0 else f (max i j) (min i j)) = g i j :=
  sym_tab (n := i + j + 1) (fun i _ j _ => h i j) s i (by omega) j (by omega)

def hlf (ln : ℕ → ℕ) (ix : ℕ → ℕ → ℕ) (C : ℕ → ℕ → ℝ) (X : ℕ → ℝ) (k : ℕ) : ℝ :=
  ∑ j ∈ range (ln (tq k)), C (tq k) j * ∑ i ∈ range (ln (tp k)), C (tp k) i * X (tt (ix (tq k) j) (ix (tp k) i))

theorem hlf_eq {n M : ℕ} {f : ℕ → Space → ℝ} (hf : ∀ a, Trial (f a)) (t : Tri n) (t' : Tri M) (ln : ℕ → ℕ) (ix : ℕ → ℕ → ℕ) (C : ℕ → ℕ → ℝ)
    (hx : ∀ p < M, ∀ j < ln p, ix p j < n) {F} (hF : IsLin F) (X : ℕ → ℝ) (hX : ∀ k < tri n, X k = F (f (tp k) * f (tq k))) (k) (hk : k < tri M) :
      hlf ln ix C X k = F (lc (ln (tp k)) (C (tp k)) (fun j => f (ix (tp k) j)) * lc (ln (tq k)) (C (tq k)) fun j => f (ix (tq k) j)) := by
    obtain ⟨hp, hq⟩ := t'.1 k hk
    --> hp : tp k < M;  hq : tq k < M
    unfold hlf; generalize tp k = p at *; generalize tq k = q at *
    --> p : ℕ;  hp : p < M;  q : ℕ;  hq : q < M
    --> ⊢ ∑ j ∈ range (ln q), C q j * ∑ i ∈ range (ln p), C p i * X (tt (ix q j) (ix p i)) = F ((lc (ln p) (C p) fun j => f (ix p j)) * lc (ln q) (C q) fun j => f (ix q j))
    rw [show lc (ln p) (C p) (fun j => f (ix p j)) * lc (ln q) (C q) (fun j => f (ix q j)) =
      lc (ln q) (C q) fun j => lc (ln p) (C p) fun i => f (ix q j) * f (ix p i) by
        ext x; simp only [lc, Pi.mul_apply, mul_sum, sum_mul]; /-> x : Space  ⊢ ∑ x_1 ∈ range (ln q), ∑ i ∈ range (ln p), C p i * f (ix p i) x * (C q x_1 * f (ix q x_1) x) = ∑ x_1 ∈ range (ln q), ∑ i ∈ range (ln p), C q x_1 * (C p i * (f (ix q x_1) x * f (ix p i) x)) -/ sums,
      hF _ _ _ fun _ => trial_lc fun _ => trial_mul (hf _) (hf _)]
    --> ⊢ … = ∑ a ∈ range (ln q), C q a * F (lc (ln p) (C p) fun x => f (ix q a) * f (ix p x))
    refine sum_cg fun j hj => congrArg _ ?_
    --> j : ℕ;  hj : j < ln q
    --> ⊢ ∑ i ∈ range (ln p), C p i * X (tt (ix q j) (ix p i)) = F (lc (ln p) (C p) fun x => f (ix q j) * f (ix p x))
    rw [hF _ _ _ fun _ => trial_mul (hf _) (hf _)]
    --> ⊢ ∑ i ∈ range (ln p), C p i * X (tt (ix q j) (ix p i)) = ∑ a ∈ range (ln p), C p a * F (f (ix q j) * f (ix p a))
    exact sum_cg fun i hi => by rw [hX _ (t.2 _ (hx q hq j hj) _ (hx p hp i hi)).1, t.mul f (hx q hq j hj) (hx p hp i hi)]

theorem Eri.trans {Φ n f E M} (h : Eri Φ n f E) (hΦ : IsBil Φ) (hf : ∀ a, Trial (f a)) (t : Tri n) (t' : Tri M)
    (ln : ℕ → ℕ) (ix : ℕ → ℕ → ℕ) (C : ℕ → ℕ → ℝ) (hx : ∀ p < M, ∀ j < ln p, ix p j < n) :
    Eri Φ M (fun p => lc (ln p) (C p) fun j => f (ix p j)) fun k l => hlf ln ix C (fun m => hlf ln ix C (E m) k) l := by
  have H := @hlf_eq n M f hf t t' ln ix C hx
  --> H : ∀ {F : (Space → ℝ) → ℝ}, IsLin F → ∀ (X : ℕ → ℝ), (∀ k < tri n, X k = F (f (tp k) * f (tq k))) → ∀ k < tri M, hlf ln ix C X k = F ((lc (ln (tp k)) (C (tp k)) fun j => f (ix (tp k) j)) * lc (ln (tq k)) (C (tq k)) fun j => f (ix (tq k) j))
  intro k hk l hl
  --> k : ℕ;  hk : k < tri M;  l : ℕ;  hl : l < tri M
  --> ⊢ (fun k l => …) k l = Φ ((fun p => lc (ln p) (C p) fun j => f (ix p j)) (tp k) * (fun p => lc (ln p) (C p) fun j => f (ix p j)) (tq k)) ((fun p => lc (ln p) (C p) fun j => f (ix p j)) (tp l) * (fun p => lc (ln p) (C p) fun j => f (ix p j)) (tq l))
  have T := trial_mul (trial_lc (n := ln (tp k)) (c := C (tp k)) fun j => hf (ix (tp k) j))
    (trial_lc (n := ln (tq k)) (c := C (tq k)) fun j => hf (ix (tq k) j))
  --> T : Trial ((lc (ln (tp k)) (C (tp k)) fun j => f (ix (tp k) j)) * lc (ln (tq k)) (C (tq k)) fun j => f (ix (tq k) j))
  exact H (hΦ.r T) _ (fun m hm => (H (hΦ.r (trial_mul (hf _) (hf _))) _ (h m hm) k hk).trans (hΦ.c (trial_mul (hf _) (hf _)) T)) l hl

def hrm (p : ℝ) (P : ℕ → ℝ) (t u v : ℕ) (x : Space) : ℝ := hermiteGauss p ![t, u, v] (pt P - x)
theorem trial_hrm {p} (hp : 0 < p) (P t u v) : Trial (hrm p P t u v) := trial_hermiteGauss hp (by fun_prop)

theorem IsLin.herm {F} (hF : IsLin F) {a b} (hp : 0 < a + b) (A B l m) : F (Gt a A l * Gt b B m) =
    ∑ t ∈ range (l 0 + m 0 + 1), qm_product a (A 0) (l 0) b (B 0) (m 0) t * ∑ u ∈ range (l 1 + m 1 + 1), qm_product a (A 1) (l 1) b (B 1) (m 1) u *
      ∑ v ∈ range (l 2 + m 2 + 1), qm_product a (A 2) (l 2) b (B 2) (m 2) v * F (hrm (a + b) (fun k => qcen a (A k) b (B k)) t u v) := by
  have T := trial_hrm hp fun k => qcen a (A k) b (B k)
  --> T : ∀ (t u v : ℕ), Trial (hrm (a + b) (fun k => qcen a (A k) b (B k)) t u v)
  rw [show Gt a A l * Gt b B m = _ from funext fun x => gto_mul hp]
  --> ⊢ (F fun x => hermiteSum a (pt A) (fun k => l ↑k) b (pt B) (fun k => m ↑k) fun t => hermiteGauss (a + b) t (productCentre a (pt A) b (pt B) - x)) = …
  exact (hF _ _ _ fun _ => trial_lc fun _ => trial_lc fun _ => T _ _ _).trans (sum_cg fun _ _ => congrArg _ <|
    (hF _ _ _ fun _ => trial_lc fun _ => T _ _ _).trans (sum_cg fun _ _ => congrArg _ (hF _ _ _ fun _ => T _ _ _)))

theorem KR_hrm (f) {p q} (hp : 0 < p) (hq : 0 < q) (P Q) (l m : ℕ → ℕ) : KR f (hrm p P (l 0) (l 1) (l 2)) (hrm q Q (m 0) (m 1) (m 2)) =
    (-1) ^ (m 0 + m 1 + m 2) * q3 (fun k => l k + m k) (fun k i => qm_gauss_coefficient (l k + m k) i (P k - Q k))
      (kF f (rn f) p q (∑ k ∈ range 3, (P k - Q k) ^ 2)) := by
  obtain ⟨x, hx⟩ : ∃ x : ℕ → ℝ, ∀ k, P k - Q k = x k := ⟨_, fun _ => rfl⟩
  have e : pt P - pt Q = pt x := by ext k; /-> k : Fin 3  ⊢ (pt P - pt Q).ofLp k = (pt x).ofLp k -/ exact hx k
  unfold kF ksum; simp only [mul_sum, hx]; rw [q3_sum, mul_sum]
  --> ⊢ … = ∑ i ∈ range (rn f), (-1) ^ (m 0 + m 1 + m 2) * q3 (fun k => l k + m k) (fun k i => qm_gauss_coefficient (l k + m k) i (x k)) fun m => (qpi / √(p * q)) ^ 3 * kterm f i (kden f i (1 / p + 1 / q)) (-∑ x_1 ∈ range 3, x x_1 ^ 2) m
  refine sum_cg fun j hj => ?_
  --> j : ℕ;  hj : j < rn f
  --> ⊢ rc f j * pr (ra f j) (hrm p P (l 0) (l 1) (l 2)) (hrm q Q (m 0) (m 1) (m 2)) = (-1) ^ (m 0 + m 1 + m 2) * q3 (fun k => l k + m k) … fun m => (qpi / √(p * q)) ^ 3 * kterm f j (kden f j (1 / p + 1 / q)) (-∑ x_1 ∈ range 3, x x_1 ^ 2) m
  have t0 := ra0 f j
  --> t0 : 0 ≤ ra f j
  have hw : 0 < 1 + ra f j * (1 / p + 1 / q) := by positivity
  simp only [kden, hj, if_true, kterm_is hp hq hw]; rw [q3_mul, mul_left_comm]; congr 1
  --> ⊢ … = (-1) ^ (m 0 + m 1 + m 2) * q3 (fun k => l k + m k) … fun m => √(π ^ 2 / (p * q) / (1 + ra f j * (1 / p + 1 / q))) ^ 3 * rexp (ra f j / (1 + ra f j * (1 / p + 1 / q)) * -∑ x_1 ∈ range 3, x x_1 ^ 2) * (-2 * (ra f j / (1 + ra f j * (1 / p + 1 / q)))) ^ m
  generalize ra f j = τ at *
  --> τ : ℝ;  t0 : 0 ≤ τ;  hw : 0 < 1 + τ * (1 / p + 1 / q)
  --> ⊢ pr τ (hrm p P (l 0) (l 1) (l 2)) (hrm q Q (m 0) (m 1) (m 2)) = (-1) ^ (m 0 + m 1 + m 2) * q3 (fun k => l k + m k) … fun m => √(π ^ 2 / (p * q) / (1 + τ * (1 / p + 1 / q))) ^ 3 * rexp (τ / (1 + τ * (1 / p + 1 / q)) * -∑ x_1 ∈ range 3, x x_1 ^ 2) * (-2 * (τ / (1 + τ * (1 / p + 1 / q)))) ^ m
  refine (hermiteGauss_interaction (K := fun x => Real.exp (-τ * ‖x‖ ^ 2)) hp hq (Tempered.gaussian (by fun_prop) t0).weight).trans ?_
  --> ⊢ (-1) ^ (![m 0, m 1, m 2] 0 + ![m 0, m 1, m 2] 1 + ![m 0, m 1, m 2] 2) * √(π / (p + q)) ^ 3 * ∫ (x : Space), rexp (-τ * ‖x - pt Q‖ ^ 2) * hermiteGauss (p * q / (p + q)) (![l 0, l 1, l 2] + ![m 0, m 1, m 2]) (pt P - x) = …
  rw [hermiteGauss_gaussian (by positivity) t0, mul_assoc, ← mul_assoc (√_ ^ 3), ← mul_pow, ← Real.sqrt_mul (by positivity), e,
    show π / (p + q) * (π / (p * q / (p + q) + τ)) = π ^ 2 / (p * q) / (1 + τ * (1 / p + 1 / q)) by field_simp; ring,
    show p * q / (p + q) * τ / (p * q / (p + q) + τ) = τ / (1 + τ * (1 / p + 1 / q)) by field_simp; ring]
  --> ⊢ … * (… * hermiteGauss (τ / (1 + τ * (1 / p + 1 / q))) (![l 0, l 1, l 2] + ![m 0, m 1, m 2]) (pt x)) = (-1) ^ (m 0 + m 1 + m 2) * q3 (fun k => l k + m k) (fun k i => qm_gauss_coefficient (l k + m k) i (x k)) fun m => √(π ^ 2 / (p * q) / (1 + τ * (1 / p + 1 / q))) ^ 3 * … * …
  congr 1
  --> ⊢ √(π ^ 2 / (p * q) / (1 + τ * (1 / p + 1 / q))) ^ 3 * hermiteGauss (τ / (1 + τ * (1 / p + 1 / q))) (![l 0, l 1, l 2] + ![m 0, m 1, m 2]) (pt x) = q3 (fun k => l k + m k) (fun k i => qm_gauss_coefficient (l k + m k) i (x k)) fun m => √(π ^ 2 / (p * q) / (1 + τ * (1 / p + 1 / q))) ^ 3 * rexp (τ / (1 + τ * (1 / p + 1 / q)) * -∑ x_1 ∈ range 3, x x_1 ^ 2) * (-2 * (τ / (1 + τ * (1 / p + 1 / q)))) ^ m
  generalize τ / _ = α; generalize √_ ^ 3 = w
  --> α w : ℝ
  --> ⊢ w * hermiteGauss α … (pt x) = q3 (fun k => l k + m k) … fun m => w * rexp (α * -∑ x_1 ∈ range 3, x x_1 ^ 2) * (-2 * α) ^ m
  let u k i := (-2 * α) ^ i * Real.exp (-α * x k ^ 2)
  refine Eq.trans ?_ (fac3 _ _ _ _ _ _ (u 0) (u 1) (u 2) w _ fun i j k => ?_).symm
  --> ⊢ … = ((w * ∑ i ∈ range ((fun k => l k + m k) 0 + 1), … 0 i * u 0 i) * ∑ i ∈ range ((fun k => l k + m k) 1 + 1), (fun k i => qm_gauss_coefficient (l k + m k) i (x k)) 1 i * u 1 i) * ∑ i ∈ range ((fun k => l k + m k) 2 + 1), (fun k i => qm_gauss_coefficient (l k + m k) i (x k)) 2 i * u 2 i
  · simp only [u, ← HermiteGaussian.D_eq_sum (Nat.lt_succ_self _)]
    --> ⊢ … = w * HermiteGaussian.D (l 0 + m 0) α (x 0) * HermiteGaussian.D (l 1 + m 1) α (x 1) * HermiteGaussian.D (l 2 + m 2) α (x 2)
    simp [hermiteGauss, HermiteGaussian.D, Fin.prod_univ_three, EuclideanSpace.norm_sq_eq, Fin.sum_univ_three, pt_apply, mul_add, Real.exp_add]; /-> ⊢ w * (qm_gauss_derivative (l 0 + m 0) α (x 0) * qm_gauss_derivative (l 1 + m 1) α (x 1) * qm_gauss_derivative (l 2 + m 2) α (x 2) * (rexp (-(α * x 0 ^ 2)) * rexp (-(α * x 1 ^ 2)) * rexp (-(α * x 2 ^ 2)))) = w * (qm_gauss_derivative (l 0 + m 0) α (x 0) * rexp (-(α * x 0 ^ 2))) * (qm_gauss_derivative (l 1 + m 1) α (x 1) * rexp (-(α * x 1 ^ 2))) * (qm_gauss_derivative (l 2 + m 2) α (x 2) * rexp (-(α * x 2 ^ 2))) -/ ring
  --> hj : j✝ < rn f;  i k : ℕ
  --> ⊢ (fun m => w * rexp (α * -∑ x_1 ∈ range 3, x x_1 ^ 2) * (-2 * α) ^ m) (i + j + k) = w * u 0 i * u 1 j * u 2 k
  · simp only [u, sum_range_succ, sum_range_zero, zero_add, neg_add, mul_add, Real.exp_add, pow_add, mul_neg, neg_mul α]; ring

theorem memo (c : Prop) [Decidable c] (x : ℝ) : (if c then (if c then x else 0) else x) = x := by split_ifs <;> rfl

theorem IsBil.tab {F} (h : IsBil F) {f : ℕ → Space → ℝ} (hf : ∀ a, Trial (f a)) {S : ℕ → ℕ → ℝ} (hS : ∀ a b, S a b = F (f a) (f b)) (n x y) :
    bil n S x y = F (lc n x f) (lc n y f) := by rw [h.ex _ _ _ _ hf hf]; /-> ⊢ bil n S x y = ∑ i ∈ range n, x i * ∑ j ∈ range n, y j * F (f i) (f j) -/ simp only [bil, hS]

end W
end
end

-- Module Cid
section
open MeasureTheory Real Finset QM Numerics QM.CI
noncomputable section
namespace W
namespace C

abbrev VI := Fin nVi × Fin 2
abbrev OI := Fin 14 × Fin 2
def vi (A : VI) : ℕ := 2 * (14 + A.1) + A.2
def oi (I : OI) : ℕ := 2 * I.1 + I.2
theorem vi_lt (A) : vi A < 2 * nMU := by unfold vi nMU; /-> ⊢ 2 * (14 + ↑A.1) + ↑A.2 < 2 * (14 + nVi) -/ omega
theorem oi_lt (I) : oi I < 2 * nMU := by unfold oi nMU; /-> ⊢ 2 * ↑I.1 + ↑I.2 < 2 * (14 + nVi) -/ omega
theorem vi_inj (A B) : vi A = vi B ↔ A = B := by simp only [vi, Prod.ext_iff, Fin.ext_iff]; /-> ⊢ 2 * (14 + ↑A.1) + ↑A.2 = 2 * (14 + ↑B.1) + ↑B.2 ↔ ↑A.1 = ↑B.1 ∧ ↑A.2 = ↑B.2 -/ omega
theorem oi_inj (A B) : oi A = oi B ↔ A = B := by simp only [oi, Prod.ext_iff, Fin.ext_iff]; /-> ⊢ 2 * ↑A.1 + ↑A.2 = 2 * ↑B.1 + ↑B.2 ↔ ↑A.1 = ↑B.1 ∧ ↑A.2 = ↑B.2 -/ omega
theorem vo_ne (A I) : vi A ≠ oi I := by unfold vi oi; /-> ⊢ 2 * (14 + ↑A.1) + ↑A.2 ≠ 2 * ↑I.1 + ↑I.2 -/ omega
def x (A : VI) := ann (vi A)
def xd (A : VI) := cre (vi A)
def y (I : OI) := cre (oi I)
def yd (I : OI) := ann (oi I)
def ip := dot (2 * nMU)
def Ω : CI.Vec := basis (range 28)
variable {u w : CI.Vec} {k l m n : ℝ}
theorem ip_comm (u w) : ip u w = ip w u := dot_comm _ _
theorem xΩ (A) : x A Ω = 0 := by rw [x, Ω, ann_basis, if_neg]; simp only [mem_range, vi]; /-> ⊢ ¬2 * (14 + ↑A.1) + ↑A.2 < 28 -/ omega
theorem yΩ (I) : y I Ω = 0 := by rw [y, Ω, cre_basis, if_pos]; simp only [mem_range, oi]; /-> ⊢ 2 * ↑I.1 + ↑I.2 < 28 -/ omega
theorem ipΩ : ip Ω Ω = 1 := by
  rw [ip, Ω, dot_basis (range_subset_range.2 (by unfold nMU; omega)), basis, Pi.single_eq_same]
theorem x_xd (A B u) : x A (xd B u) = (if A = B then 1 else 0 : ℝ) • u - xd B (x A u) := by simp [x, xd, ann_cre, vi_inj]
theorem y_yd (A B u) : y A (yd B u) = (if A = B then 1 else 0 : ℝ) • u - yd B (y A u) := by simp [y, yd, ann_cre, oi_inj, eq_comm]
theorem x_y (A I u) : x A (y I u) = -y I (x A u) := by simp [x, y, ann_cre, vo_ne]
theorem y_x (A I u) : y I (x A u) = -x A (y I u) := by simp [x_y]
theorem yd_xd (A I u) : yd I (xd A u) = -xd A (yd I u) := by simp [xd, yd, ann_cre, (vo_ne _ _).symm]
theorem xd_yd (A I u) : xd A (yd I u) = -yd I (xd A u) := by simp [yd_xd]
theorem x_yd (A I u) : x A (yd I u) = -yd I (x A u) := ann_ann ..
theorem y_xd (A I u) : y I (xd A u) = -xd A (y I u) := cre_cre ..
theorem ip_xd (A u w) : ip (xd A u) w = ip u (x A w) := dot_cre (vi_lt A) _ _
theorem ip_yd' (I u w) : ip u (yd I w) = ip (y I u) w := (dot_cre (oi_lt I) _ _).symm
theorem ip_yd (I u w) : ip (yd I u) w = ip u (y I w) := by rw [ip_comm, ip_yd', ip_comm]

def Sec (k l : ℝ) (u : CI.Vec) : Prop := ∑ A, xd A (x A u) = k • u ∧ ∑ I, yd I (y I u) = l • u
theorem secΩ : Sec 0 0 Ω := by simp [Sec, xΩ, yΩ]
theorem Sec.ax (h : Sec k l u) (B) : Sec (k - 1) l (x B u) := by
  have a (A) : xd A (x A (x B u)) = x B (xd A (x A u)) - (if B = A then 1 else 0 : ℝ) • x A u := by
    rw [x_xd, show x A (x B u) = -x B (x A u) from ann_ann ..]; /-> ⊢ (xd A) (-(x B) ((x A) u)) = (if B = A then 1 else 0) • (x A) u - (xd A) ((x B) ((x A) u)) - (if B = A then 1 else 0) • (x A) u -/ simp
  have b (I) : yd I (y I (x B u)) = x B (yd I (y I u)) := by simp [x_yd, x_y]
  simp only [Sec, a, b, sum_sub_distrib, ← map_sum, h.1, h.2]; /-> ⊢ (x B) (k • u) - ∑ x, (if B = x then 1 else 0) • (C.x x) u = (k - 1) • (x B) u ∧ (x B) (l • u) = l • (x B) u -/ simp [sub_smul]
theorem Sec.ay (h : Sec k l u) (B) : Sec k (l - 1) (y B u) := by
  have a (A) : yd A (y A (y B u)) = y B (yd A (y A u)) - (if B = A then 1 else 0 : ℝ) • y A u := by
    rw [y_yd, show y A (y B u) = -y B (y A u) from cre_cre ..]; /-> ⊢ (yd A) (-(y B) ((y A) u)) = (if B = A then 1 else 0) • (y A) u - (yd A) ((y B) ((y A) u)) - (if B = A then 1 else 0) • (y A) u -/ simp
  have b (I) : xd I (x I (y B u)) = y B (xd I (x I u)) := by simp [y_xd, x_y]
  simp only [Sec, a, b, sum_sub_distrib, ← map_sum, h.1, h.2]; /-> ⊢ (y B) (k • u) = k • (y B) u ∧ (y B) (l • u) - ∑ x, (if B = x then 1 else 0) • (y x) u = (l - 1) • (y B) u -/ simp [sub_smul]
theorem Sec.cx (h : Sec k l u) (B) : Sec (k + 1) l (xd B u) := by
  have a (A) : xd A (x A (xd B u)) = xd B (xd A (x A u)) + (if A = B then 1 else 0 : ℝ) • xd A u := by
    rw [x_xd, map_sub, map_smul, show xd A (xd B (x A u)) = -xd B (xd A (x A u)) from cre_cre ..]; /-> ⊢ (if A = B then 1 else 0) • (xd A) u - -(xd B) ((xd A) ((x A) u)) = … -/ abel
  have b (I) : yd I (y I (xd B u)) = xd B (yd I (y I u)) := by simp [y_xd, yd_xd]
  simp only [Sec, a, b, sum_add_distrib, ← map_sum, h.1, h.2]; /-> ⊢ (xd B) (k • u) + ∑ x, (if x = B then 1 else 0) • (xd x) u = (k + 1) • (xd B) u ∧ (xd B) (l • u) = l • (xd B) u -/ simp [add_smul]
theorem Sec.cy (h : Sec k l u) (B) : Sec k (l + 1) (yd B u) := by
  have a (A) : yd A (y A (yd B u)) = yd B (yd A (y A u)) + (if A = B then 1 else 0 : ℝ) • yd A u := by
    rw [y_yd, map_sub, map_smul, show yd A (yd B (y A u)) = -yd B (yd A (y A u)) from ann_ann ..]; /-> ⊢ (if A = B then 1 else 0) • (yd A) u - -(yd B) ((yd A) ((y A) u)) = … -/ abel
  have b (I) : xd I (x I (yd B u)) = yd B (xd I (x I u)) := by simp [x_yd, yd_xd]
  simp only [Sec, a, b, sum_add_distrib, ← map_sum, h.1, h.2]; /-> ⊢ (yd B) (k • u) = k • (yd B) u ∧ (yd B) (l • u) + ∑ x, (if x = B then 1 else 0) • (yd x) u = (l + 1) • (yd B) u -/ simp [add_smul]
theorem Sec.smul (h : Sec k l u) (c : ℝ) : Sec k l (c • u) := by
  simp only [Sec, map_smul, ← smul_sum, h.1, h.2, smul_comm c, and_self]
theorem Sec.sum {ι : Type} [Fintype ι] {f : ι → CI.Vec} (h : ∀ i, Sec k l (f i)) : Sec k l (∑ i, f i) := by
  simp only [Sec, map_sum, smul_sum]
  --> ⊢ ∑ x, ∑ x_1, (xd x) ((C.x x) (f x_1)) = ∑ x, k • f x ∧ ∑ x, ∑ x_1, (yd x) ((y x) (f x_1)) = ∑ x, l • f x
  constructor <;> rw [sum_comm]; /-> ⊢ ∑ y, ∑ x, (xd x) ((C.x x) (f y)) = ∑ x, k • f x -/ exacts [sum_congr rfl fun i _ => (h i).1, sum_congr rfl fun i _ => (h i).2]
theorem Sec.ipx (h : Sec k l u) (w) : k * ip u w = ∑ A, ip (x A u) (x A w) := by
  simpa [ip_xd] using (congrArg (ip · w) h.1).symm
theorem Sec.ipy (h : Sec k l u) (w) : l * ip u w = ∑ A, ip (y A u) (y A w) := by
  simpa [ip_yd] using (congrArg (ip · w) h.2).symm
theorem Sec.orth (h : Sec k l u) (g : Sec m n w) (ne : k ≠ m ∨ l ≠ n) : ip u w = 0 := by
  have a : k * ip u w = m * ip u w := by rw [h.ipx, ip_comm, g.ipx]; /-> ⊢ ∑ A, (ip ((x A) u)) ((x A) w) = ∑ A, (ip ((x A) w)) ((x A) u) -/ simp only [ip_comm]
  have b : l * ip u w = n * ip u w := by rw [h.ipy, ip_comm, g.ipy]; /-> ⊢ ∑ A, (ip ((y A) u)) ((y A) w) = ∑ A, (ip ((y A) w)) ((y A) u) -/ simp only [ip_comm]
  rcases ne with e | e; /-> e : k ≠ m -/ exacts [(mul_eq_mul_right_iff.1 a).resolve_left e, (mul_eq_mul_right_iff.1 b).resolve_left e]

def T0 (A B : VI) (I J : OI) : ℝ := if A.2 = I.2 ∧ B.2 = J.2 then tam A.1 B.1 I.1 J.1 else 0
def T (A B : VI) (I J : OI) : ℝ := T0 A B I J - T0 A B J I
def Φ : CI.Vec := ∑ A, ∑ B, ∑ I, ∑ J, (T0 A B I J / 2) • xd A (xd B (yd J (yd I Ω)))
def Ψ := Ω + Φ
theorem secΦ : Sec 2 2 Φ := by
  rw [show (2 : ℝ) = 0 + 1 + 1 by norm_num]
  --> ⊢ Sec (0 + 1 + 1) (0 + 1 + 1) Φ
  exact .sum fun A => .sum fun B => .sum fun I => .sum fun J => ((((secΩ.cy I).cy J).cx B).cx A).smul _
theorem ampl (A B I J) : y I (y J (x B (x A Φ))) = T A B I J • Ω := by
  have e (A' B' I' J') : y I (y J (x B (x A (xd A' (xd B' (yd J' (yd I' Ω))))))) =
      (((if A = A' then 1 else 0) * (if B = B' then 1 else 0) - (if B = A' then 1 else 0) * (if A = B' then 1 else 0)) *
      ((if I = I' then 1 else 0) * (if J = J' then 1 else 0) - (if J = I' then 1 else 0) * (if I = J' then 1 else 0)) : ℝ) • Ω := by
    simp only [x_xd, x_yd, y_yd, xΩ, yΩ, map_sub, map_smul, map_zero, neg_zero, sub_zero]; /-> ⊢ (if A = A' then 1 else 0) • (if B = B' then 1 else 0) • ((if J = J' then 1 else 0) • (if I = I' then 1 else 0) • Ω - (if J = I' then 1 else 0) • (if I = J' then 1 else 0) • Ω) - (if A = B' then 1 else 0) • (if B = A' then 1 else 0) • ((if J = J' then 1 else 0) • (if I = I' then 1 else 0) • Ω - (if J = I' then 1 else 0) • (if I = J' then 1 else 0) • Ω) = … -/ module
  simp only [Φ, map_sum, map_smul, e, smul_smul, ← sum_smul]; congr 1
  --> ⊢ ∑ i, ∑ i_1, ∑ i_2, ∑ i_3, T0 i i_1 i_2 i_3 / 2 * ((((if A = i then 1 else 0) * if B = i_1 then 1 else 0) - (if B = i then 1 else 0) * if A = i_1 then 1 else 0) * (((if I = i_2 then 1 else 0) * if J = i_3 then 1 else 0) - (if J = i_2 then 1 else 0) * if I = i_3 then 1 else 0)) = T A B I J
  have s (A B I J) : T0 B A J I = T0 A B I J := by simp only [T0, tam, and_comm, add_comm]
  simp only [mul_sub, sub_mul, sum_sub_distrib, mul_ite, ite_mul, mul_one, mul_zero, zero_mul, sum_ite_irrel, sum_const_zero, sum_ite_eq, mem_univ, if_true]
  --> ⊢ T0 A B I J / 2 - T0 B A I J / 2 - (T0 A B J I / 2 - T0 B A J I / 2) = T A B I J
  rw [s A B, s A B, T]; /-> ⊢ T0 A B I J / 2 - T0 A B J I / 2 - (T0 A B J I / 2 - T0 A B I J / 2) = T0 A B I J - T0 A B J I -/ ring
theorem ipT (a b : ℝ) : ip (a • Ω) (b • Ω) = a * b := by simp [ipΩ, mul_comm]

theorem xxxx (A B C D) : ip (x B (x A Φ)) (x D (x C Φ)) = (∑ J, ∑ I, T A B I J * T C D I J) / 2 := by
  have a := ((secΦ.ax A).ax B).ipy (x D (x C Φ))
  --> a : 2 * (ip ((x B) ((x A) Φ))) ((x D) ((x C) Φ)) = ∑ A_1, (ip ((y A_1) ((x B) ((x A) Φ)))) ((y A_1) ((x D) ((x C) Φ)))
  have b (J) := (((secΦ.ax A).ax B).ay J).ipy (y J (x D (x C Φ)))
  --> b : ∀ (J : OI), (2 - 1) * (ip ((y J) ((x B) ((x A) Φ)))) ((y J) ((x D) ((x C) Φ))) = ∑ A_1, (ip ((y A_1) ((y J) ((x B) ((x A) Φ))))) ((y A_1) ((y J) ((x D) ((x C) Φ))))
  simp only [ampl, ipT] at b; simp only [← b, ← mul_sum]; /-> b : ∀ (J : OI), (2 - 1) * (ip ((y J) ((x B) ((x A) Φ)))) ((y J) ((x D) ((x C) Φ))) = ∑ x, T A B x J * T C D x J  ⊢ … = ((2 - 1) * ∑ i, (ip ((y i) ((x B) ((x A) Φ)))) ((y i) ((x D) ((x C) Φ)))) / 2 -/ linarith
theorem yyyy (I J K L) : ip (y I (y J Φ)) (y K (y L Φ)) = (∑ A, ∑ B, T A B I J * T A B K L) / 2 := by
  have a := ((secΦ.ay J).ay I).ipx (y K (y L Φ))
  --> a : 2 * (ip ((y I) ((y J) Φ))) ((y K) ((y L) Φ)) = ∑ A, (ip ((x A) ((y I) ((y J) Φ)))) ((x A) ((y K) ((y L) Φ)))
  have b (A) := (((secΦ.ay J).ay I).ax A).ipx (x A (y K (y L Φ)))
  --> b : ∀ (A : VI), (2 - 1) * (ip ((x A) ((y I) ((y J) Φ)))) ((x A) ((y K) ((y L) Φ))) = ∑ A_1, (ip ((x A_1) ((x A) ((y I) ((y J) Φ))))) ((x A_1) ((x A) ((y K) ((y L) Φ))))
  simp only [x_y, map_neg, neg_neg, ampl, ipT] at a b; simp only [← b, ← mul_sum]; /-> a : … = ∑ x, (ip ((y I) ((y J) ((C.x x) Φ)))) ((y K) ((y L) ((C.x x) Φ)));  b : ∀ (A : VI), (2 - 1) * (ip ((y I) ((y J) ((x A) Φ)))) ((y K) ((y L) ((x A) Φ))) = ∑ x, T A x I J * T A x K L  ⊢ … = ((2 - 1) * ∑ i, (ip ((y I) ((y J) ((x i) Φ)))) ((y K) ((y L) ((x i) Φ)))) / 2 -/ linarith
theorem yxyx (A K C I) : ip (y K (x A Φ)) (y I (x C Φ)) = ∑ B, ∑ J, T A B J K * T C B J I := by
  have a := ((secΦ.ax A).ay K).ipx (y I (x C Φ))
  --> a : (2 - 1) * (ip ((y K) ((x A) Φ))) ((y I) ((x C) Φ)) = ∑ A_1, (ip ((x A_1) ((y K) ((x A) Φ)))) ((x A_1) ((y I) ((x C) Φ)))
  have b (B) := (((secΦ.ax A).ax B).ay K).ipy (y I (x B (x C Φ)))
  --> b : ∀ (B : VI), (2 - 1) * (ip ((y K) ((x B) ((x A) Φ)))) ((y I) ((x B) ((x C) Φ))) = ∑ A_1, (ip ((y A_1) ((y K) ((x B) ((x A) Φ))))) ((y A_1) ((y I) ((x B) ((x C) Φ))))
  simp only [x_y, map_neg, LinearMap.neg_apply, neg_neg, ampl, ipT] at a b; simp only [← b, ← mul_sum]; /-> a : … = ∑ x, (ip ((y K) ((W.C.x x) ((W.C.x A) Φ)))) ((y I) ((W.C.x x) ((W.C.x C) Φ)));  b : ∀ (B : VI), (2 - 1) * (ip ((y K) ((x B) ((x A) Φ)))) ((y I) ((x B) ((x C) Φ))) = ∑ x, T A B x K * T C B x I  ⊢ … = (2 - 1) * ∑ i, (ip ((y K) ((x i) ((x A) Φ)))) ((y I) ((x i) ((x C) Φ))) -/ linarith

macro "spin_sum" : tactic => `(tactic| (
  simp only [Fintype.sum_prod_type, Fin.sum_univ_two, T, T0, Fin.isValue, and_true, true_and, and_false, false_and, if_true, if_false,
    zero_ne_one, one_ne_zero, sum_range, tau]
  simp only [sum_div, mul_sum, ← sum_add_distrib]
  exact sum_congr rfl fun _ _ => sum_congr rfl fun _ _ => by ring))

theorem X4_eq (a b c d : Fin nVi) : X4v a b c d = ∑ σ, ∑ τ, ip (x (b, τ) (x (a, σ) Φ)) (x (d, τ) (x (c, σ) Φ)) := by
  have e (a b c d) : 2 * ∑ i ∈ range 14, ∑ j ∈ range 14, tam a b i j * tau c d i j =
      ∑ i ∈ range 14, ∑ j ∈ range 14, (tam a b i j * tau c d i j + tam a b j i * tau c d j i) := by
    simp only [sum_add_distrib]; rw [sum_comm (f := fun i j => tam a b j i * _)]; /-> ⊢ … = ∑ i ∈ range 14, ∑ j ∈ range 14, tam a b i j * tau c d i j + ∑ y ∈ range 14, ∑ x ∈ range 14, tam a b y x * tau c d y x -/ ring
  simp only [xxxx]; unfold X4v
  --> ⊢ (if ↑a < ↑c then X4l ↑c ↑d ↑a ↑b else X4l ↑a ↑b ↑c ↑d) = ∑ x, ∑ x_1, (∑ J, ∑ I, T (a, x) (b, x_1) I J * T (c, x) (d, x_1) I J) / 2
  by_cases h : (a : ℕ) < c
  --> h : ↑a < ↑c
  · rw [if_pos h, X4l, if_neg (by omega), e]; /-> ⊢ ∑ i ∈ range 14, ∑ j ∈ range 14, (tam (↑c) (↑d) i j * tau (↑a) (↑b) i j + tam (↑c) (↑d) j i * tau (↑a) (↑b) j i) = … -/ spin_sum
  --> h : ¬↑a < ↑c
  · rw [if_neg h, X4l, if_neg h, e]; /-> ⊢ ∑ i ∈ range 14, ∑ j ∈ range 14, (tam (↑a) (↑b) i j * tau (↑c) (↑d) i j + tam (↑a) (↑b) j i * tau (↑c) (↑d) j i) = … -/ spin_sum
theorem Y4_eq (i j k l : Fin 14) : Y4o i j k l = ∑ σ, ∑ τ, ip (y (i, τ) (y (j, σ) Φ)) (y (k, τ) (y (l, σ) Φ)) := by
  simp only [yyyy, Y4o]; /-> ⊢ ∑ a ∈ range nVi, ∑ b ∈ range nVi, (tam a b ↑i ↑j * tau a b ↑k ↑l + tam a b ↑j ↑i * tau a b ↑l ↑k) = ∑ x, ∑ x_1, (∑ A, ∑ B, T A B (i, x_1) (j, x) * T A B (k, x_1) (l, x)) / 2 -/ spin_sum
theorem D1_eq (a c : Fin nVi) (k i : Fin 14) : DD1 a k c i = ∑ σ, ∑ τ, ip (y (k, τ) (x (a, σ) Φ)) (y (i, τ) (x (c, σ) Φ)) := by
  simp only [yxyx, DD1]; /-> ⊢ 2 * ∑ b ∈ range nVi, ∑ j ∈ range 14, (tam (↑a) b j ↑k * tau (↑c) b j ↑i + tam (↑a) b (↑k) j * tau (↑c) b (↑i) j) = ∑ x, ∑ x_1, ∑ B, ∑ J, T (a, x) B J (k, x_1) * T (c, x) B J (i, x_1) -/ spin_sum
theorem D2_eq (a c : Fin nVi) (k i : Fin 14) : DD2 a k c i = ∑ σ, ∑ τ, ip (y (k, σ) (x (a, σ) Φ)) (y (i, τ) (x (c, τ) Φ)) := by
  simp only [yxyx, DD2]; /-> ⊢ 2 * ∑ b ∈ range nVi, ∑ j ∈ range 14, tau (↑a) b (↑k) j * tau (↑c) b (↑i) j = ∑ x, ∑ x_1, ∑ B, ∑ J, T (a, x) B J (k, x) * T (c, x_1) B J (i, x_1) -/ spin_sum
theorem gv_eq (a c : Fin nVi) : gvv a c = ∑ σ, ip (x (a, σ) Φ) (x (c, σ) Φ) := by
  simp only [gvv, sum_range, X4_eq]; rw [sum_comm]; refine sum_congr rfl fun σ _ => ?_
  --> σ : Fin 2;  x✝ : σ ∈ univ
  --> ⊢ ∑ x, ∑ τ, (ip ((C.x (x, τ)) ((C.x (a, σ)) Φ))) ((C.x (x, τ)) ((C.x (c, σ)) Φ)) = (ip ((x (a, σ)) Φ)) ((x (c, σ)) Φ)
  have := (secΦ.ax (a, σ)).ipx (x (c, σ) Φ)
  --> this : (2 - 1) * (ip ((x (a, σ)) Φ)) ((x (c, σ)) Φ) = ∑ A, (ip ((x A) ((x (a, σ)) Φ))) ((x A) ((x (c, σ)) Φ))
  rw [Fintype.sum_prod_type] at this; /-> this : … = ∑ x, ∑ y, (ip ((C.x (x, y)) ((C.x (a, σ)) Φ))) ((C.x (x, y)) ((C.x (c, σ)) Φ)) -/ linarith
theorem go_eq (a c : Fin 14) : goo a c = ∑ σ, ip (y (a, σ) Φ) (y (c, σ) Φ) := by
  simp only [goo, sum_range, Y4_eq]; rw [sum_comm]; refine sum_congr rfl fun σ _ => ?_
  --> σ : Fin 2;  x✝ : σ ∈ univ
  --> ⊢ ∑ x, ∑ τ, (ip ((y (x, τ)) ((y (a, σ)) Φ))) ((y (x, τ)) ((y (c, σ)) Φ)) = (ip ((y (a, σ)) Φ)) ((y (c, σ)) Φ)
  have := (secΦ.ay (a, σ)).ipy (y (c, σ) Φ)
  --> this : (2 - 1) * (ip ((y (a, σ)) Φ)) ((y (c, σ)) Φ) = ∑ A, (ip ((y A) ((y (a, σ)) Φ))) ((y A) ((y (c, σ)) Φ))
  rw [Fintype.sum_prod_type] at this; /-> this : … = ∑ x, ∑ y, (ip ((C.y (x, y)) ((C.y (a, σ)) Φ))) ((C.y (x, y)) ((C.y (c, σ)) Φ)) -/ linarith
theorem ΩΦ : ip Ω Φ = 0 := secΩ.orth secΦ (by norm_num)
theorem nrm_eq : ip Ψ Ψ = cnrm := by
  have := secΦ.ipx Φ
  --> this : 2 * (ip Φ) Φ = ∑ A, (ip ((x A) Φ)) ((x A) Φ)
  rw [Fintype.sum_prod_type] at this
  --> this : 2 * (ip Φ) Φ = ∑ x, ∑ y, (ip ((C.x (x, y)) Φ)) ((C.x (x, y)) Φ)
  simp only [cnrm, sum_range, gv_eq, Ψ, map_add, LinearMap.add_apply, ipΩ, ΩΦ, ip_comm Φ Ω]; /-> ⊢ 1 + 0 + (0 + (ip Φ) Φ) = 1 + (∑ x, ∑ σ, (ip ((C.x (x, σ)) Φ)) ((C.x (x, σ)) Φ)) / 2 -/ linarith
theorem xΨ (A) : x A Ψ = x A Φ := by simp [Ψ, xΩ]
theorem yΨ (A) : y A Ψ = y A Φ := by simp [Ψ, yΩ]
theorem ydyd (I K u w) : ip (yd I u) (yd K w) = (if I = K then 1 else 0) * ip u w - ip (y K u) (y I w) := by
  rw [ip_yd, y_yd, map_sub, map_smul, ip_yd']; /-> ⊢ (if I = K then 1 else 0) • (ip u) w - (ip ((y K) u)) ((y I) w) = … -/ rfl

def an (p : ℕ) (σ : Fin 2) := ann (2 * p + σ)
theorem an_v (a : Fin nVi) (σ) : an (14 + a) σ = x (a, σ) := rfl
theorem an_o (i : Fin 14) (σ) : an i σ = yd (i, σ) := rfl
def R2 (p q r s : ℕ) : ℝ := ∑ σ, ∑ τ, ip (an q τ (an p σ Ψ)) (an s τ (an r σ Ψ))
theorem R2_comm (p q r s) : R2 p q r s = R2 r s p q := by simp only [R2, ip_comm]
theorem R2_swap (p q r s) : R2 p q r s = R2 q p s r := by
  unfold R2; rw [sum_comm]; refine sum_congr rfl fun σ _ => sum_congr rfl fun τ _ => ?_
  --> σ : Fin 2;  x✝¹ : σ ∈ univ;  τ : Fin 2;  x✝ : τ ∈ univ
  --> ⊢ (ip ((an q σ) ((an p τ) Ψ))) ((an s σ) ((an r τ) Ψ)) = (ip ((an p τ) ((an q σ) Ψ))) ((an r τ) ((an s σ) Ψ))
  unfold an; rw [ann_ann (2 * q + _), ann_ann (2 * s + _)]; /-> ⊢ (ip (-(ann (2 * p + ↑τ)) ((ann (2 * q + ↑σ)) Ψ))) (-(ann (2 * r + ↑τ)) ((ann (2 * s + ↑σ)) Ψ)) = (ip ((ann (2 * p + ↑τ)) ((ann (2 * q + ↑σ)) Ψ))) ((ann (2 * r + ↑τ)) ((ann (2 * s + ↑σ)) Ψ)) -/ simp
theorem splt {p} (h : p < nMU) : (∃ i : Fin 14, p = i) ∨ ∃ a : Fin nVi, p = 14 + a := by
  unfold nMU at h
  --> h : p < 14 + nVi
  by_cases l : p < 14; /-> l : p < 14 -/ exacts [.inl ⟨⟨p, l⟩, rfl⟩, .inr ⟨⟨p - 14, by omega⟩, by simp only; /-> l : ¬p < 14  ⊢ p = 14 + (p - 14) -/ omega⟩]
theorem nlt (a : ℕ) : ¬14 + a < 14 := by omega

theorem R1_eq {p q} (hp : p < nMU) (hq : q < nMU) : RD1 p q = ∑ σ, ip (an p σ Ψ) (an q σ Ψ) := by
  have z (A I) : ip (x A Φ) (yd I Ψ) = 0 := by
    rw [Ψ, map_add, map_add, (secΦ.ax A).orth (secΩ.cy I) (by norm_num), (secΦ.ax A).orth (secΦ.cy I) (by norm_num), add_zero]
  rcases splt hp with ⟨p, rfl⟩ | ⟨p, rfl⟩ <;> rcases splt hq with ⟨q, rfl⟩ | ⟨q, rfl⟩ <;>
    simp only [RD1, Fin.is_lt, nlt, if_true, if_false, Nat.add_sub_cancel_left, an_v, an_o, xΨ, gv_eq, z, sum_const_zero,
      fun I A => ip_comm (yd I Ψ) (x A Φ)]
  --> p : Fin 14;  hp : ↑p < nMU;  q : Fin 14;  hq : ↑q < nMU
  --> ⊢ 2 * kd ↑p ↑q * cnrm - goo ↑q ↑p = ∑ σ, (ip ((yd (p, σ)) Ψ)) ((yd (q, σ)) Ψ)
  simp only [ydyd, yΨ, go_eq, nrm_eq, kd, Fin.val_inj, Prod.mk.injEq, and_true, Fin.sum_univ_two]; /-> ⊢ (2 * if p = q then 1 else 0) * cnrm - ((ip ((y (q, 0)) Φ)) ((y (p, 0)) Φ) + (ip ((y (q, 1)) Φ)) ((y (p, 1)) Φ)) = (if p = q then 1 else 0) * cnrm - (ip ((y (q, 0)) Φ)) ((y (p, 0)) Φ) + ((if p = q then 1 else 0) * cnrm - (ip ((y (q, 1)) Φ)) ((y (p, 1)) Φ)) -/ ring

theorem R2_eq {p q r s} (hp : p < nMU) (hq : q < nMU) (hr : r < nMU) (hs : s < nMU) : RD2 p q r s = R2 p q r s := by
  have z1 (a b c : Fin nVi) (i : Fin 14) : 0 = R2 (14 + a) (14 + b) (14 + c) i := by
    simp only [R2, an_v, an_o, xΨ]
    --> ⊢ 0 = ∑ x, ∑ x_1, (ip ((C.x (b, x_1)) ((C.x (a, x)) Φ))) ((yd (i, x_1)) ((C.x (c, x)) Φ))
    exact (sum_eq_zero fun _ _ => sum_eq_zero fun _ _ => ((secΦ.ax _).ax _).orth ((secΦ.ax _).cy _) (by norm_num)).symm
  have z2 (a : Fin nVi) (i j k : Fin 14) : 0 = R2 (14 + a) i j k := by
    simp only [R2, an_v, an_o, xΨ]
    --> ⊢ 0 = ∑ x, ∑ τ, (ip ((yd (i, τ)) ((C.x (a, x)) Φ))) ((yd (k, τ)) ((yd (j, x)) Ψ))
    refine (sum_eq_zero fun _ _ => sum_eq_zero fun _ _ => ?_).symm
    --> x✝³ : Fin 2;  x✝² : x✝³ ∈ univ;  x✝¹ : Fin 2;  x✝ : x✝¹ ∈ univ
    --> ⊢ (ip ((yd (i, x✝¹)) ((x (a, x✝³)) Φ))) ((yd (k, x✝¹)) ((yd (j, x✝³)) Ψ)) = 0
    simp only [Ψ, map_add]
    --> ⊢ … ((yd (k, x✝¹)) ((yd (j, x✝³)) Ω)) + (ip ((yd (i, x✝¹)) ((x (a, x✝³)) Φ))) ((yd (k, x✝¹)) ((yd (j, x✝³)) Φ)) = 0
    rw [((secΦ.ax _).cy _).orth ((secΩ.cy _).cy _) (by norm_num), ((secΦ.ax _).cy _).orth ((secΦ.cy _).cy _) (by norm_num), add_zero]
  have e1 (a b : Fin nVi) (i j : Fin 14) : 2 * tau a b i j = R2 (14 + a) (14 + b) i j := by
    simp only [R2, an_v, an_o, xΨ, ip_yd', ampl]
    --> ⊢ 2 * tau ↑a ↑b ↑i ↑j = ∑ x, ∑ τ, (ip (T (a, x) (b, τ) (i, x) (j, τ) • Ω)) Ψ
    simp [Ψ, ipΩ, ΩΦ, T, T0, tau]; /-> ⊢ 2 * (2 * tam ↑a ↑b ↑i ↑j - tam ↑a ↑b ↑j ↑i) = 2 * (2 * tam ↑a ↑b ↑i ↑j) - (tam ↑a ↑b ↑j ↑i + tam ↑a ↑b ↑j ↑i) -/ ring
  have e2 (a c : Fin nVi) (i k : Fin 14) : Gd1 a i c k = R2 (14 + a) i (14 + c) k := by
    simp only [R2, an_v, an_o, xΨ, ydyd, Gd1, D1_eq, gv_eq, Fin.val_inj, Prod.mk.injEq, and_true, Fin.sum_univ_two]
    split_ifs <;> ring
  have e3 (a c : Fin nVi) (i k : Fin 14) : Gd2 a i c k = R2 (14 + a) i k (14 + c) := by
    simp only [R2, an_v, an_o, x_yd, map_neg, xΨ, ydyd, Gd2, D2_eq, gv_eq, Fin.val_inj, Prod.mk.injEq, and_true, Fin.sum_univ_two,
      zero_ne_one, one_ne_zero, and_false, if_false]
    split_ifs <;> ring
  have e4 (i j k l : Fin 14) : Go4 i j k l = R2 i j k l := by
    have d (i k : Fin 14) (σ τ : Fin 2) : (if (i, σ) = (k, τ) then 1 else 0 : ℝ) = if σ = τ then kd i k else 0 := by
      simp only [kd, Fin.val_inj, Prod.mk.injEq, and_comm, ← ite_and]
    have c (i k) : kd i k = kd k i := by simp only [kd, eq_comm]
    simp only [R2, an_o, ydyd, y_yd, map_sub, map_smul, LinearMap.sub_apply, LinearMap.smul_apply, smul_eq_mul]
    simp only [ip_yd, ip_yd', yΨ, nrm_eq, d, Go4, go_eq, Y4_eq, Fin.sum_univ_two, zero_ne_one, one_ne_zero, if_true, if_false]
    simp only [c l i, fun σ τ => show y (k, σ) (y (l, τ) Φ) = -y (l, τ) (y (k, σ) Φ) from cre_cre ..,
      fun σ τ => show y (i, σ) (y (j, τ) Φ) = -y (j, τ) (y (i, σ) Φ) from cre_cre .., map_neg, LinearMap.neg_apply]
    ring
  rcases splt hp with ⟨p, rfl⟩ | ⟨p, rfl⟩ <;> rcases splt hq with ⟨q, rfl⟩ | ⟨q, rfl⟩ <;>
    rcases splt hr with ⟨r, rfl⟩ | ⟨r, rfl⟩ <;> rcases splt hs with ⟨s, rfl⟩ | ⟨s, rfl⟩ <;>
    simp only [RD2, Fin.is_lt, nlt, if_true, if_false, Nat.add_sub_cancel_left]
  --> p : Fin 14;  hp : ↑p < nMU;  q : Fin 14;  hq : ↑q < nMU;  r : Fin 14;  hr : ↑r < nMU;  s : Fin 14
  --> hs : ↑s < nMU  ⊢ Go4 ↑p ↑q ↑r ↑s = R2 ↑p ↑q ↑r ↑s
  · exact e4 ..
  --> p : Fin 14;  hp : ↑p < nMU;  q : Fin 14;  hq : ↑q < nMU;  r : Fin 14;  hr : ↑r < nMU;  s : Fin nVi
  --> hs : 14 + ↑s < nMU  ⊢ 0 = R2 (↑p) (↑q) (↑r) (14 + ↑s)
  · rw [R2_comm, R2_swap]; /-> ⊢ 0 = R2 (14 + ↑s) ↑r ↑q ↑p -/ exact z2 ..
  --> p : Fin 14;  hp : ↑p < nMU;  q : Fin 14;  hq : ↑q < nMU;  r : Fin nVi;  hr : 14 + ↑r < nMU
  --> s : Fin 14;  hs : ↑s < nMU  ⊢ 0 = R2 (↑p) (↑q) (14 + ↑r) ↑s
  · rw [R2_comm]; /-> ⊢ 0 = R2 (14 + ↑r) ↑s ↑p ↑q -/ exact z2 ..
  --> p : Fin 14;  hp : ↑p < nMU;  q : Fin 14;  hq : ↑q < nMU;  r : Fin nVi;  hr : 14 + ↑r < nMU
  --> s : Fin nVi;  hs : 14 + ↑s < nMU  ⊢ 2 * tau ↑r ↑s ↑p ↑q = R2 (↑p) (↑q) (14 + ↑r) (14 + ↑s)
  · rw [R2_comm]; /-> ⊢ 2 * tau ↑r ↑s ↑p ↑q = R2 (14 + ↑r) (14 + ↑s) ↑p ↑q -/ exact e1 ..
  --> p : Fin 14;  hp : ↑p < nMU;  q : Fin nVi;  hq : 14 + ↑q < nMU;  r : Fin 14;  hr : ↑r < nMU
  --> s : Fin 14;  hs : ↑s < nMU  ⊢ 0 = R2 (↑p) (14 + ↑q) ↑r ↑s
  · rw [R2_swap]; /-> ⊢ 0 = R2 (14 + ↑q) ↑p ↑s ↑r -/ exact z2 ..
  --> p : Fin 14;  hp : ↑p < nMU;  q : Fin nVi;  hq : 14 + ↑q < nMU;  r : Fin 14;  hr : ↑r < nMU
  --> s : Fin nVi;  hs : 14 + ↑s < nMU  ⊢ Gd1 ↑q ↑p ↑s ↑r = R2 (↑p) (14 + ↑q) (↑r) (14 + ↑s)
  · rw [R2_swap]; /-> ⊢ Gd1 ↑q ↑p ↑s ↑r = R2 (14 + ↑q) (↑p) (14 + ↑s) ↑r -/ exact e2 ..
  --> p : Fin 14;  hp : ↑p < nMU;  q : Fin nVi;  hq : 14 + ↑q < nMU;  r : Fin nVi;  hr : 14 + ↑r < nMU
  --> s : Fin 14;  hs : ↑s < nMU  ⊢ Gd2 ↑q ↑p ↑r ↑s = R2 (↑p) (14 + ↑q) (14 + ↑r) ↑s
  · rw [R2_swap]; /-> ⊢ Gd2 ↑q ↑p ↑r ↑s = R2 (14 + ↑q) (↑p) (↑s) (14 + ↑r) -/ exact e3 ..
  --> p : Fin 14;  hp : ↑p < nMU;  q : Fin nVi;  hq : 14 + ↑q < nMU;  r : Fin nVi;  hr : 14 + ↑r < nMU
  --> s : Fin nVi;  hs : 14 + ↑s < nMU  ⊢ 0 = R2 (↑p) (14 + ↑q) (14 + ↑r) (14 + ↑s)
  · rw [R2_comm, R2_swap]; /-> ⊢ 0 = R2 (14 + ↑s) (14 + ↑r) (14 + ↑q) ↑p -/ exact z1 ..
  --> p : Fin nVi;  hp : 14 + ↑p < nMU;  q : Fin 14;  hq : ↑q < nMU;  r : Fin 14;  hr : ↑r < nMU
  --> s : Fin 14;  hs : ↑s < nMU  ⊢ 0 = R2 (14 + ↑p) ↑q ↑r ↑s
  · exact z2 ..
  --> p : Fin nVi;  hp : 14 + ↑p < nMU;  q : Fin 14;  hq : ↑q < nMU;  r : Fin 14;  hr : ↑r < nMU
  --> s : Fin nVi;  hs : 14 + ↑s < nMU  ⊢ Gd2 ↑p ↑q ↑s ↑r = R2 (14 + ↑p) (↑q) (↑r) (14 + ↑s)
  · exact e3 ..
  --> p : Fin nVi;  hp : 14 + ↑p < nMU;  q : Fin 14;  hq : ↑q < nMU;  r : Fin nVi;  hr : 14 + ↑r < nMU
  --> s : Fin 14;  hs : ↑s < nMU  ⊢ Gd1 ↑p ↑q ↑r ↑s = R2 (14 + ↑p) (↑q) (14 + ↑r) ↑s
  · exact e2 ..
  --> p : Fin nVi;  hp : 14 + ↑p < nMU;  q : Fin 14;  hq : ↑q < nMU;  r : Fin nVi;  hr : 14 + ↑r < nMU
  --> s : Fin nVi;  hs : 14 + ↑s < nMU  ⊢ 0 = R2 (14 + ↑p) (↑q) (14 + ↑r) (14 + ↑s)
  · rw [R2_comm]; /-> ⊢ 0 = R2 (14 + ↑r) (14 + ↑s) (14 + ↑p) ↑q -/ exact z1 ..
  --> p : Fin nVi;  hp : 14 + ↑p < nMU;  q : Fin nVi;  hq : 14 + ↑q < nMU;  r : Fin 14;  hr : ↑r < nMU
  --> s : Fin 14;  hs : ↑s < nMU  ⊢ 2 * tau ↑p ↑q ↑r ↑s = R2 (14 + ↑p) (14 + ↑q) ↑r ↑s
  · exact e1 ..
  --> p : Fin nVi;  hp : 14 + ↑p < nMU;  q : Fin nVi;  hq : 14 + ↑q < nMU;  r : Fin 14;  hr : ↑r < nMU
  --> s : Fin nVi;  hs : 14 + ↑s < nMU  ⊢ 0 = R2 (14 + ↑p) (14 + ↑q) (↑r) (14 + ↑s)
  · rw [R2_swap]; /-> ⊢ 0 = R2 (14 + ↑q) (14 + ↑p) (14 + ↑s) ↑r -/ exact z1 ..
  --> p : Fin nVi;  hp : 14 + ↑p < nMU;  q : Fin nVi;  hq : 14 + ↑q < nMU;  r : Fin nVi;  hr : 14 + ↑r < nMU
  --> s : Fin 14;  hs : ↑s < nMU  ⊢ 0 = R2 (14 + ↑p) (14 + ↑q) (14 + ↑r) ↑s
  · exact z1 ..
  --> p : Fin nVi;  hp : 14 + ↑p < nMU;  q : Fin nVi;  hq : 14 + ↑q < nMU;  r : Fin nVi;  hr : 14 + ↑r < nMU
  --> s : Fin nVi;  hs : 14 + ↑s < nMU  ⊢ X4v ↑p ↑q ↑r ↑s = R2 (14 + ↑p) (14 + ↑q) (14 + ↑r) (14 + ↑s)
  · simp only [R2, an_v, xΨ, X4_eq]

theorem elem_eq (c : ℝ) (h : ℕ → ℕ → ℝ) (g : T4) :
    element (2 * nMU) (· % 2) c (fun p q => h (p / 2) (q / 2)) (fun p q r s => g (p / 2) (q / 2) (r / 2) (s / 2)) Ψ Ψ =
    c * cnrm + ∑ p ∈ range nMU, ∑ q ∈ range nMU, h p q * RD1 p q +
      (∑ p ∈ range nMU, ∑ q ∈ range nMU, ∑ r ∈ range nMU, ∑ s ∈ range nMU, g p q r s * RD2 p r q s) / 2 := by
  have s2 (n) (f : ℕ → ℝ) : ∑ p ∈ range (2 * n), f p = ∑ p ∈ range n, ∑ σ : Fin 2, f (2 * p + σ) := by
    induction n with
    --> ⊢ ∑ p ∈ range (2 * 0), f p = ∑ p ∈ range 0, ∑ σ, f (2 * p + ↑σ)
    | zero => simp
    --> ih : ∑ p ∈ range (2 * n), f p = ∑ p ∈ range n, ∑ σ, f (2 * p + ↑σ)
    --> ⊢ ∑ p ∈ range (2 * (n + 1)), f p = ∑ p ∈ range (n + 1), ∑ σ, f (2 * p + ↑σ)
    | succ n ih => rw [mul_add, sum_range_add, ih, sum_range_succ _ n, sum_range (n := 2 * 1)]
  have d (p : ℕ) (σ : Fin 2) : (2 * p + σ.val) / 2 = p ∧ (2 * p + σ.val) % 2 = σ.val := by omega
  unfold element; rw [← ip, nrm_eq]
  simp only [s2, d, Fin.val_inj, ← an.eq_1]
  --> ⊢ c * cnrm + ∑ x ∈ range nMU, ∑ x_1, ∑ x_2 ∈ range nMU, ∑ x_3, (if x_1 = x_3 then h x x_2 else 0) * (ip ((an x x_1) Ψ)) ((an x_2 x_3) Ψ) + (∑ x ∈ range nMU, ∑ x_1, ∑ x_2 ∈ range nMU, ∑ x_3, ∑ x_4 ∈ range nMU, ∑ x_5, ∑ x_6 ∈ range nMU, ∑ x_7, (if x_1 = x_3 ∧ x_5 = x_7 then g x x_2 x_4 x_6 else 0) * (ip ((an x_4 x_5) ((an x x_1) Ψ))) ((an x_6 x_7) ((an x_2 x_3) Ψ))) / 2 = …
  simp only [Fin.sum_univ_two, zero_ne_one, one_ne_zero, if_true, if_false, and_true, and_false, zero_mul, add_zero, zero_add, ← sum_add_distrib]
  congr 2
  --> ⊢ ∑ x ∈ range nMU, ∑ x_1 ∈ range nMU, (h x x_1 * (ip ((an x 0) Ψ)) ((an x_1 0) Ψ) + h x x_1 * (ip ((an x 1) Ψ)) ((an x_1 1) Ψ)) = …
  · exact sum_cg fun p hp => sum_cg fun q hq => by rw [R1_eq hp hq, Fin.sum_univ_two]; /-> p : ℕ;  hp : p < nMU;  q : ℕ;  hq : q < nMU  ⊢ h p q * (ip ((an p 0) Ψ)) ((an q 0) Ψ) + h p q * (ip ((an p 1) Ψ)) ((an q 1) Ψ) = h p q * ((ip ((an p 0) Ψ)) ((an q 0) Ψ) + (ip ((an p 1) Ψ)) ((an q 1) Ψ)) -/ ring
  --> ⊢ ∑ x ∈ range nMU, ∑ x_1 ∈ range nMU, ∑ x_2 ∈ range nMU, ∑ x_3 ∈ range nMU, (g x x_1 x_2 x_3 * (ip ((an x_2 0) ((an x 0) Ψ))) ((an x_3 0) ((an x_1 0) Ψ)) + g x x_1 x_2 x_3 * (ip ((an x_2 1) ((an x 0) Ψ))) ((an x_3 1) ((an x_1 0) Ψ)) + (g x x_1 x_2 x_3 * (ip ((an x_2 0) ((an x 1) Ψ))) ((an x_3 0) ((an x_1 1) Ψ)) + g x x_1 x_2 x_3 * (ip ((an x_2 1) ((an x 1) Ψ))) ((an x_3 1) ((an x_1 1) Ψ)))) = ∑ p ∈ range nMU, …
  · exact sum_cg fun p hp => sum_cg fun q hq => sum_cg fun r hr => sum_cg fun s hs => by
      --> p : ℕ;  hp : p < nMU;  q : ℕ;  hq : q < nMU;  r : ℕ;  hr : r < nMU;  s : ℕ;  hs : s < nMU
      --> ⊢ g p q r s * (ip ((an r 0) ((an p 0) Ψ))) ((an s 0) ((an q 0) Ψ)) + g p q r s * (ip ((an r 1) ((an p 0) Ψ))) ((an s 1) ((an q 0) Ψ)) + (g p q r s * (ip ((an r 0) ((an p 1) Ψ))) ((an s 0) ((an q 1) Ψ)) + g p q r s * (ip ((an r 1) ((an p 1) Ψ))) ((an s 1) ((an q 1) Ψ))) = g p q r s * RD2 p r q s
      simp only [R2_eq hp hr hq hs, R2, Fin.sum_univ_two]; /-> ⊢ … = g p q r s * ((ip ((an r 0) ((an p 0) Ψ))) ((an s 0) ((an q 0) Ψ)) + (ip ((an r 1) ((an p 0) Ψ))) ((an s 1) ((an q 0) Ψ)) + ((ip ((an r 0) ((an p 1) Ψ))) ((an s 0) ((an q 1) Ψ)) + (ip ((an r 1) ((an p 1) Ψ))) ((an s 1) ((an q 1) Ψ)))) -/ ring

theorem Ψ_mem : Ψ ∈ sector (2 * nMU) (· % 2) 14 14 := by
  have o : Ω ∈ sector (2 * nMU) (· % 2) 14 14 := basis_mem ⟨range_subset_range.2 (by unfold nMU; omega), by decide, by decide, by decide⟩
  refine add_mem o (sum_mem fun A _ => sum_mem fun B _ => sum_mem fun I _ => sum_mem fun J _ => ?_)
  --> A : VI;  x✝³ : A ∈ univ;  B : VI;  x✝² : B ∈ univ;  I : OI;  x✝¹ : I ∈ univ;  J : OI;  x✝ : J ∈ univ
  --> ⊢ (T0 A B I J / 2) • (xd A) ((xd B) ((yd J) ((yd I) Ω))) ∈ sector (2 * nMU) (fun x => x % 2) 14 14
  unfold T0; split_ifs with h
  --> h : A.2 = I.2 ∧ B.2 = J.2
  --> ⊢ (tam ↑A.1 ↑B.1 ↑I.1 ↑J.1 / 2) • (xd A) ((xd B) ((yd J) ((yd I) Ω))) ∈ sector (2 * nMU) (fun x => x % 2) 14 14
  · refine Submodule.smul_mem _ _ ?_
    --> ⊢ (xd A) ((xd B) ((yd J) ((yd I) Ω))) ∈ sector (2 * nMU) (fun x => x % 2) 14 14
    have e : xd B (yd J (yd I Ω)) = yd I (xd B (yd J Ω)) := by
      rw [yd_xd, show yd J (yd I Ω) = -yd I (yd J Ω) from ann_ann .., map_neg]
    rw [e]
    --> ⊢ (xd A) ((yd I) ((xd B) ((yd J) Ω))) ∈ sector (2 * nMU) (fun x => x % 2) 14 14
    exact excite_mem (excite_mem o (vi_lt B) (by simp only [vi, oi, h.2]; omega)) (vi_lt A) (by simp only [vi, oi, h.1]; /-> ⊢ (2 * (14 + ↑A.1) + ↑I.2) % 2 = (2 * ↑I.1 + ↑I.2) % 2 -/ omega)
  --> h : ¬(A.2 = I.2 ∧ B.2 = J.2)
  --> ⊢ (0 / 2) • (xd A) ((xd B) ((yd J) ((yd I) Ω))) ∈ sector (2 * nMU) (fun x => x % 2) 14 14
  · simp

end C
end W
end
end

-- Module Act
def Act.Facts : Prop :=
  ((∀ «k» : ℕ, «k» < (Numerics.«tri» Numerics.«nA») → (((Numerics.«tp» «k») < Numerics.«nA») ∧ ((Numerics.«tq» «k») < Numerics.«nA»))) ∧ (∀ «a» : ℕ, «a» < Numerics.«nA» → (∀ «b» : ℕ, «b» < Numerics.«nA» → (((Numerics.«tt» «a» «b») < (Numerics.«tri» Numerics.«nA»)) ∧ … (the rest restates the numerics in Lean)
section
open MeasureTheory Real Finset QM Numerics
noncomputable section
namespace W

def Aprim (a : ℕ) : Space → ℝ := Gt (Asa (Aps a)) (Asx (Aps a)) (Apl a)
theorem Asa_pos (s) : 0 < Asa s := Real.exp_pos _
theorem Atrial (a) : Trial (Aprim a) := trial_Gt (Asa_pos _) _ _
theorem Aov_eq (a b) : Aov a b = ov (Aprim a) (Aprim b) :=
  sym_tab' (g := fun a b => ov (Aprim a) (Aprim b)) (fun _ _ => (ov_Gt (add_pos (Asa_pos _) (Asa_pos _)) _ _ _ _).symm) (fun _ _ => ov_comm _ _) a b
theorem Ass_eq (a b) : Ass a b = SS Alam (Aprim a) (Aprim b) :=
  sym_tab' (g := fun a b => SS Alam (Aprim a) (Aprim b)) (fun _ _ => (SS_Gt (Asa_pos _) (Asa_pos _) _ _ _ _ _).symm) (fun _ _ => (bil_SS _).c (Atrial _) (Atrial _)) a b
def Acf (p : ℕ) : Space → ℝ := lc (Aln p) (Accf p) fun j => Aprim (Aix p j)
theorem Atrial_cf (p) : Trial (Acf p) := trial_lc fun _ => Atrial _
theorem AE1_ok (h : Act.Facts) : Eri (KR 0) nM Acf AE1 := by
  obtain ⟨t, cl, hi, t', hx, -⟩ := h
  --> t : (∀ k < tri nA, tp k < nA ∧ tq k < nA) ∧ ∀ a < nA, ∀ b < nA, tt a b < tri nA ∧ tt a b = tt b a ∧ (tp (tt a b) = a ∧ tq (tt a b) = b ∨ tp (tt a b) = b ∧ tq (tt a b) = a)
  --> cl : ∀ k < tri nA, tp (Acl k) = Aps (tp k) ∧ tq (Acl k) = Aps (tq k)
  --> hi : ∀ k < tri nA, ∀ t < AcL k 0 + 1, ∀ u < AcL k 1 + 1, ∀ v < AcL k 2 + 1, Ahi (Acl k) t u v < AnH ∧ Ahc (Ahi (Acl k) t u v) = Acl k ∧ Ahl (Ahi (Acl k) t u v) 0 = t ∧ Ahl (Ahi (Acl k) t u v) 1 = u ∧ Ahl (Ahi (Acl k) t u v) 2 = v
  --> t' : (∀ k < tri nM, tp k < nM ∧ tq k < nM) ∧ ∀ a < nM, ∀ b < nM, tt a b < tri nM ∧ tt a b = tt b a ∧ (tp (tt a b) = a ∧ tq (tt a b) = b ∨ tp (tt a b) = b ∧ tq (tt a b) = a)
  --> hx : ∀ p < nM, ∀ j < Aln p, Aix p j < nA
  let H h := hrm (Asa (tp (Ahc h)) + Asa (tq (Ahc h))) (AcP (Ahc h)) (Ahl h 0) (Ahl h 1) (Ahl h 2)
  have P (a b) := add_pos (Asa_pos a) (Asa_pos b)
  --> P : ∀ (a b : ℕ), 0 < Asa a + Asa b
  have tH (h) : Trial (H h) := trial_hrm (P _ _) _ _ _ _
  have R (i j) : AR1 i j = KR 0 (H i) (H j) := by
    refine sym_tab' (f := fun i j => (-1) ^ (Ahl j 0 + Ahl j 1 + Ahl j 2) * AR0 (Ahc i) (Ahc j) (Ahl i 0 + Ahl j 0) (Ahl i 1 + Ahl j 1) (Ahl i 2 + Ahl j 2)
      (AcP (Ahc i) 0 - AcP (Ahc j) 0) (AcP (Ahc i) 1 - AcP (Ahc j) 1) (AcP (Ahc i) 2 - AcP (Ahc j) 2)) (g := fun i j => KR 0 (H i) (H j))
      (fun i j => ?_) (fun i j => (bil_KR _).c (tH i) (tH j)) i j
    --> ⊢ (-1) ^ (Ahl j 0 + Ahl j 1 + Ahl j 2) * AR0 (Ahc i) (Ahc j) (Ahl i 0 + Ahl j 0) (Ahl i 1 + Ahl j 1) (Ahl i 2 + Ahl j 2) (AcP (Ahc i) 0 - AcP (Ahc j) 0) (AcP (Ahc i) 1 - AcP (Ahc j) 1) (AcP (Ahc i) 2 - AcP (Ahc j) 2) = KR 0 (H i) (H j)
    refine Eq.trans ?_ (KR_hrm _ (P _ _) (P _ _) _ _ (Ahl i) (Ahl j)).symm
    --> ⊢ … = (-1) ^ (Ahl j 0 + Ahl j 1 + Ahl j 2) * q3 (fun k => Ahl i k + Ahl j k) (fun k i_1 => qm_gauss_coefficient (Ahl i k + Ahl j k) i_1 (AcP (Ahc i) k - AcP (Ahc j) k)) (kF 0 (rn 0) (Asa (tp (Ahc i)) + Asa (tq (Ahc i))) (Asa (tp (Ahc j)) + Asa (tq (Ahc j))) (∑ k ∈ range 3, (AcP (Ahc i) k - AcP (Ahc j) k) ^ 2))
    simp only [AR0, AF2, AF1, memo, AF0, q3]
  have S {F} (hF : IsLin F) (X : ℕ → ℝ) (hX : ∀ h, X h = F (H h)) := hlf_eq Atrial t t' Aln Aix Accf hx hF
    (fun k => ∑ t ∈ range (AcL k 0 + 1), AcE k 0 t * ∑ u ∈ range (AcL k 1 + 1), AcE k 1 u * ∑ v ∈ range (AcL k 2 + 1), AcE k 2 v * X (Ahi (Acl k) t u v))
    fun k hk => by
      --> F : (Space → ℝ) → ℝ;  hF : IsLin F;  X : ℕ → ℝ;  hX : ∀ (h : ℕ), X h = F (H h);  k : ℕ
      --> hk : k < tri nA
      --> ⊢ ∑ t ∈ range (AcL k 0 + 1), AcE k 0 t * ∑ u ∈ range (AcL k 1 + 1), AcE k 1 u * ∑ v ∈ range (AcL k 2 + 1), AcE k 2 v * X (Ahi (Acl k) t u v) = F (Aprim (tp k) * Aprim (tq k))
      refine Eq.trans ?_ (hF.herm (P _ _) _ _ _ _).symm
      refine sum_cg fun t ht => congrArg _ (sum_cg fun u hu => congrArg _ (sum_cg fun v hv => congrArg _ ?_))
      --> t : ℕ;  ht : t < AcL k 0 + 1;  u : ℕ;  hu : u < AcL k 1 + 1;  v : ℕ;  hv : v < AcL k 2 + 1
      --> ⊢ X (Ahi (Acl k) t u v) = F (hrm (Asa (Aps (tp k)) + Asa (Aps (tq k))) (fun k_1 => qcen (Asa (Aps (tp k))) (Asx (Aps (tp k)) k_1) (Asa (Aps (tq k))) (Asx (Aps (tq k)) k_1)) t u v)
      rw [hX]; unfold H AcP; /-> ⊢ F (hrm (Asa (tp (Ahc (Ahi (Acl k) t u v))) + Asa (tq (Ahc (Ahi (Acl k) t u v)))) (fun k_1 => qcen (Asa (tp (Ahc (Ahi (Acl k) t u v)))) (Asx (tp (Ahc (Ahi (Acl k) t u v))) k_1) (Asa (tq (Ahc (Ahi (Acl k) t u v)))) (Asx (tq (Ahc (Ahi (Acl k) t u v))) k_1)) (Ahl (Ahi (Acl k) t u v) 0) (Ahl (Ahi (Acl k) t u v) 1) (Ahl (Ahi (Acl k) t u v) 2)) = … -/ simp only [hi k hk t ht u hu v hv, cl k hk]
  --> S : ∀ {F : (Space → ℝ) → ℝ}, IsLin F → ∀ (X : ℕ → ℝ), (∀ (h : ℕ), X h = F (H h)) → ∀ k < tri nM, hlf Aln Aix Accf (fun k => ∑ t ∈ range (AcL k 0 + 1), AcE k 0 t * ∑ u ∈ range (AcL k 1 + 1), AcE k 1 u * ∑ v ∈ range (AcL k 2 + 1), AcE k 2 v * X (Ahi (Acl k) t u v)) k = F ((lc (Aln (tp k)) (Accf (tp k)) fun j => Aprim (Aix (tp k) j)) * lc (Aln (tq k)) (Accf (tq k)) fun j => Aprim (Aix (tq k) j))
  refine sym_tab (f := fun i j => ∑ q ∈ range (Aln (tq j)), Accf (tq j) q * AE1c i (tp j) (Aix (tq j) q)) (fun k hk l hl => ?_)
    fun _ _ => (bil_KR _).c (trial_mul (Atrial_cf _) (Atrial_cf _)) (trial_mul (Atrial_cf _) (Atrial_cf _))
  --> k : ℕ;  hk : k < tri nM;  l : ℕ;  hl : l < tri nM
  --> ⊢ ∑ q ∈ range (Aln (tq l)), Accf (tq l) q * AE1c k (tp l) (Aix (tq l) q) = KR 0 (Acf (tp k) * Acf (tq k)) (Acf (tp l) * Acf (tq l))
  simp only [AE1c, AE1c1, memo]
  --> ⊢ ∑ x ∈ range (Aln (tq l)), Accf (tq l) x * AE1c0 k (tp l) (Aix (tq l) x) = …
  have T := trial_mul (Atrial_cf (tp k)) (Atrial_cf (tq k))
  --> T : Trial (Acf (tp k) * Acf (tq k))
  exact S ((bil_KR _).r T) (fun h => AE0 h k) (fun h => (S ((bil_KR _).r (tH h)) (AR1 h) (R h) k hk).trans ((bil_KR _).c (tH h) T)) l hl
theorem Attb {F} (hF : IsBil F) {S : ℕ → ℕ → ℝ} (hS : ∀ a b, S a b = F (Aprim a) (Aprim b)) (p q) :
    ∑ i ∈ range (Aln p), Accf p i * ∑ j ∈ range (Aln q), Accf q j * S (Aix p i) (Aix q j) = F (Acf p) (Acf q) := by
  rw [Acf, Acf, hF.ex _ _ _ _ (fun _ => Atrial _) fun _ => Atrial _]; /-> ⊢ … = ∑ i ∈ range (Aln p), Accf p i * ∑ j ∈ range (Aln q), Accf q j * F (Aprim (Aix p i)) (Aprim (Aix q j)) -/ simp only [hS]

def phi (p : ℕ) : Space → ℝ := lc nA (Agu p) Aprim
theorem phi_eq (h : Act.Facts) : phi = fun p => lc nM (AAgu p) Acf := by
  ext p x; simp only [phi, Acf, lc, Agu, mul_sum, sum_mul]; rw [sum_comm]
  --> p : ℕ;  x : Space
  --> ⊢ ∑ y ∈ range nM, ∑ x_1 ∈ range nA, ∑ i ∈ range (Aln y), (AAgu p y * if Aix y i = x_1 then Accf y i else 0) * Aprim x_1 x = ∑ x_1 ∈ range nM, ∑ i ∈ range (Aln x_1), AAgu p x_1 * (Accf x_1 i * Aprim (Aix x_1 i) x)
  refine sum_cg fun q hq => ?_
  --> q : ℕ;  hq : q < nM
  --> ⊢ ∑ x_1 ∈ range nA, ∑ i ∈ range (Aln q), (AAgu p q * if Aix q i = x_1 then Accf q i else 0) * Aprim x_1 x = ∑ i ∈ range (Aln q), AAgu p q * (Accf q i * Aprim (Aix q i) x)
  rw [sum_comm]
  --> ⊢ ∑ y ∈ range (Aln q), ∑ x_1 ∈ range nA, (AAgu p q * if Aix q y = x_1 then Accf q y else 0) * Aprim x_1 x = …
  exact sum_cg fun j hj => by simp [h.2.2.2.2.1 q hq j hj, mul_assoc]
theorem phi_on (h : Act.Facts) : ON nM phi := phi_eq h ▸
  ⟨fun _ => trial_lc Atrial_cf, (orbitals_of_gramSchmidt (M := nM) (n := nM) (b := Acf) (U := AAgu) (fun p _ => Atrial_cf p) As1 Aco AAgw (fun p _ q _ => (Attb bil_ov Aov_eq p q).symm)
    (fun j _ i _ => by rw [AAgw]; rfl) (fun i p => by rw [AAgu]) h.2.2.2.2.2.1).overlap⟩
theorem AEU_ok (h : Act.Facts) : Eri (KR 0) nM phi AEU := by
  refine sym_tab (f := fun i j => ∑ q ∈ range nM, AAgu (tq j) q * AEUc i (tp j) q) ?_
    fun _ _ => (bil_KR _).c (trial_mul (trial_lc Atrial) (trial_lc Atrial)) (trial_mul (trial_lc Atrial) (trial_lc Atrial))
  --> ⊢ ∀ i < tri nM, ∀ j < tri nM, ∑ q ∈ range nM, AAgu (tq j) q * AEUc i (tp j) q = KR 0 (phi (tp i) * phi (tq i)) (phi (tp j) * phi (tq j))
  simp only [AEUc, AEUc1, memo]; rw [phi_eq h]
  --> ⊢ ∀ i < tri nM, ∀ j < tri nM, ∑ x ∈ range nM, AAgu (tq j) x * AEUc0 i (tp j) x = KR 0 ((fun p => lc nM (AAgu p) Acf) (tp i) * (fun p => lc nM (AAgu p) Acf) (tq i)) ((fun p => lc nM (AAgu p) Acf) (tp j) * (fun p => lc nM (AAgu p) Acf) (tq j))
  exact (AE1_ok h).trans (bil_KR _) Atrial_cf h.2.2.2.1 h.2.2.2.1 (fun _ => nM) (fun _ j => j) AAgu fun _ _ _ h => h

end W
end
end

-- Module Rad
def Rad.Facts : Prop :=
  (((0 : ℕ) < Numerics.«nMesh») ∧ ((Numerics.«nV» ≤ Numerics.«nW») ∧ (((0 : ℝ) < Numerics.«Alam») ∧ ((∀ «g» : ℕ, «g» < Numerics.«nW» → ((Numerics.«wn» «g») < (5 : ℕ))) ∧ (∀ «A» : ℕ, «A» < (6 : ℕ) → ((0 : ℝ) < (Numerics.«eta» «A»))))))) ∧
  (∀ «A» : ℕ, «A» < (5 : ℕ) → (∀ «i» … (the rest restates the numerics in Lean)
section
open MeasureTheory Real Finset QM Numerics
noncomputable section
namespace W

theorem min_cg {r₀ n P} {f g : ℝ → ℝ} (h : Minorant r₀ n f P) (e : ∀ x, g x = f x) : Minorant r₀ n g P := funext e ▸ h

theorem minG {r₀ a : ℝ} (c : ℝ) (ha : 0 ≤ a) : Minorant r₀ 7 (fun x => c * Real.exp (-a * x ^ 2)) (belowG c a) := by
  unfold belowG
  --> ⊢ Minorant r₀ 7 (fun x => c * rexp (-a * x ^ 2)) fun r R k => if 0 < a then qm_below_gaussian c a 7 r R k else if k = 0 then c else 0
  rcases ha.eq_or_lt with rfl | h
  --> ha : 0 ≤ 0
  --> ⊢ Minorant r₀ 7 (fun x => c * rexp (-0 * x ^ 2)) fun r R k => if 0 < 0 then qm_below_gaussian c 0 7 r R k else if k = 0 then c else 0
  · intro r R x _ _ _ _ _
    --> r R x : ℝ;  a✝⁴ : 0 ≤ r₀;  a✝³ : r₀ ≤ r;  a✝² : 0 < x;  a✝¹ : r ≤ x;  a✝ : r < R → x ≤ R
    --> ⊢ ∑ k ∈ range (7 + 1), (fun r R k => …) r R k * (if r < R then (x ^ 2 - r ^ 2) / (R ^ 2 - r ^ 2) else 0) ^ k ≤ (fun x => c * rexp (-0 * x ^ 2)) x
    simp only [lt_irrefl, if_false, ite_mul, zero_mul, sum_ite_eq']; /-> ⊢ (if 0 ∈ range (7 + 1) then c * … ^ 0 else 0) ≤ c * rexp (-0 * x ^ 2) -/ simp
  --> h : 0 < a
  · simp only [h, if_true]; /-> ⊢ Minorant r₀ 7 (fun x => c * rexp (-a * x ^ 2)) fun r R k => qm_below_gaussian c a 7 r R k -/ exact minorant_gaussian c ha

theorem minC {r₀ : ℝ} (c : ℝ) : Minorant r₀ 7 (fun _ => c) (belowG c 0) := min_cg (minG c le_rfl) (by simp)

def rad (f : ℕ) : ℝ → ℝ := gsum (rn f) (rc f) (ra f)

theorem minR (f s) : Minorant 0 7 (fun x => s * rad f x) (belowR f s) :=
  min_cg (.sum (J := rn f) fun j _ => minG (s * rc f j) (ra0 f j)) fun x => by simp only [rad, gsum, mul_sum, mul_assoc]

theorem minK (q : ℝ) {s : ℝ} (h : 0 ≤ s) : Minorant 0 7 (fun x => q * Kf (x ^ 2) s) (belowK q s) :=
  min_cg (.sum (J := nK) fun j _ => minG (a := 1 / kwd j s) (q * kkq j ^ 2 / √(kwd j s) ^ 3) (by unfold kwd; positivity)) fun x => by
    --> ⊢ q * Kf (x ^ 2) s = ∑ j ∈ range nK, q * kkq j ^ 2 / √(kwd j s) ^ 3 * rexp (-(1 / kwd j s) * x ^ 2)
    simp only [Kf, mul_sum, show ∀ w, -(1 / w) * x ^ 2 = -x ^ 2 / w from fun w => by ring]; /-> ⊢ ∑ i ∈ range nK, q * (kkq i ^ 2 * (rexp (-x ^ 2 / kwd i s) / √(kwd i s) ^ 3)) = ∑ x_1 ∈ range nK, q * kkq x_1 ^ 2 / √(kwd x_1 s) ^ 3 * rexp (-x ^ 2 / kwd x_1 s) -/ sums

theorem wa0 (g) : 0 ≤ wa g := sq_nonneg _

def wrad (c : ℕ → ℝ) (A : ℕ) (x : ℝ) : ℝ := ∑ g ∈ range nW, if wn g = A then c g * Real.exp (-wa g * x ^ 2) else 0
def wfun (n : ℕ) (c : ℕ → ℝ) (x : Space) : ℝ := ∑ g ∈ range n, c g * sg (wa g) (wx g) x

theorem temp_wfun (n c) : Tempered (wfun n c) := by
  have this (g) := temp_sg (wa0 g) (wx g)
  --> this : ∀ (g : ℕ), Tempered (sg (wa g) (wx g))
  obtain ⟨F, hF⟩ : ∃ F : ℕ → Space → ℝ, ∀ g, sg (wa g) (wx g) = F g := ⟨_, fun _ => rfl⟩
  unfold wfun; simp only [hF] at this ⊢; /-> this : ∀ (g : ℕ), Tempered (F g)  ⊢ Tempered fun x => ∑ x_1 ∈ range n, c x_1 * F x_1 x -/ fun_prop

theorem minW (c : ℕ → ℝ) (A) : Minorant 0 7 (wrad c A) fun r R k => ∑ g ∈ range nW, if wn g = A then belowG (c g) (wa g) r R k else 0 := by
  refine Minorant.sum (f := fun g x => if wn g = A then c g * Real.exp (-wa g * x ^ 2) else 0) fun g _ => ?_
  --> g : ℕ;  x✝ : g < nW
  --> ⊢ Minorant 0 7 (fun x => if wn g = A then c g * rexp (-wa g * x ^ 2) else 0) fun r R k => …
  by_cases h : wn g = A <;> simp only [h, if_true, if_false]
  --> h : wn g = A
  --> ⊢ Minorant 0 7 (fun x => c g * rexp (-wa g * x ^ 2)) fun r R k => belowG (c g) (wa g) r R k
  · exact minG _ (wa0 g)
  --> h : ¬wn g = A  ⊢ Minorant 0 7 (fun x => 0) fun r R k => 0
  · intro r R x _ _ _ _ _; /-> r R x : ℝ;  a✝⁴ : 0 ≤ 0;  a✝³ : 0 ≤ r;  a✝² : 0 < x;  a✝¹ : r ≤ x;  a✝ : r < R → x ≤ R  ⊢ ∑ k ∈ range (7 + 1), (fun r R k => 0) r R k * (if r < R then (x ^ 2 - r ^ 2) / (R ^ 2 - r ^ 2) else 0) ^ k ≤ (fun x => 0) x -/ simp

theorem rad_le (h : Rad.Facts) {f P} {z : ℕ} (m : Minorant 0 7 f P)
    (c : ∀ i < nms z + 1, 0 ≤ P (msh z i) (msh z (i + 1)) 0 + ∑ k ∈ range 7, min 0 (P (msh z i) (msh z (i + 1)) (k + 1))) {x : ℝ} (hx : 0 < x) : 0 ≤ f x := by
  have e : msh z 0 = 0 := by simp [msh]
  exact Minorant.le (g := msh z) (by rwa [e]) c (Nat.succ_pos _) e.ge hx (e.le.trans hx.le) (.inl (by simp [msh]))

theorem wrad_sum (h : Rad.Facts) (c x) : ∑ A ∈ range 5, wrad c A ‖x - pt (Xn A)‖ = wfun nW c x := by
  unfold wrad; rw [sum_comm]
  --> ⊢ (∑ y ∈ range nW, ∑ x_1 ∈ range 5, if wn y = x_1 then c y * rexp (-wa y * ‖x - pt (Xn x_1)‖ ^ 2) else 0) = wfun nW c x
  exact sum_cg fun g hg => by rw [sum_ite_eq, if_pos (mem_range.2 (h.1.2.2.2.1 g hg))]; /-> g : ℕ;  hg : g < nW  ⊢ c g * rexp (-wa g * ‖x - pt (Xn (wn g))‖ ^ 2) = c g * sg (wa g) (wx g) x -/ rfl

theorem ae_nuc : ∀ᵐ x : Space, ∀ A, 0 < ‖x - pt (Xn A)‖ :=
  ae_all_iff.2 fun A => (volume.ae_ne (pt (Xn A))).mono fun _ h => norm_sub_pos_iff.2 h

def Vnuc (x : Space) : ℝ := ∑ A ∈ range 5, Zn A * vy ‖x - pt (Xn A)‖
def Vhar (x : Space) : ℝ := ∑ A ∈ range 5, ∑ j ∈ range 3, hq A j * Kf (‖x - pt (Xn A)‖ ^ 2) (hs A j ^ 2)

theorem pot_le (h : Rad.Facts) : ∀ᵐ x : Space,
    0 ≤ Vhar x - Vnuc x + TT * wfun nW wf x + 5 * cz0 + ∑ A ∈ range 5, eta A * (1 / ‖x - pt (Xn A)‖ ^ 2) := by
  filter_upwards [ae_nuc] with x hx
  --> x : Space;  hx : ∀ (A : ℕ), 0 < ‖x - pt (Xn A)‖
  have := sum_nonneg (s := range 5) fun A hA => rad_le h ((((minorant_yuk (eta A) (-Zn A)
    (.inl (h.1.2.2.2.2 A (by simp at hA; omega)))).add (minC cz0)).add (minW (fun g => TT * wf g) A)).add
    (.sum (J := 3) fun j _ => minK (hq A j) (sq_nonneg (hs A j)))) (h.2.1 A (mem_range.1 hA)) (hx A)
  --> this : 0 ≤ ∑ i ∈ range 5, (eta i / ‖x - pt (Xn i)‖ ^ 2 + -Zn i * vy ‖x - pt (Xn i)‖ + cz0 + wrad (fun g => TT * wf g) i ‖x - pt (Xn i)‖ + ∑ j ∈ range 3, hq i j * Kf (‖x - pt (Xn i)‖ ^ 2) (hs i j ^ 2))
  simp only [sum_add_distrib, wrad_sum h, neg_mul, sum_neg_distrib] at this
  --> this : 0 ≤ ∑ x_1 ∈ range 5, eta x_1 / ‖x - pt (Xn x_1)‖ ^ 2 + -∑ x_1 ∈ range 5, Zn x_1 * vy ‖x - pt (Xn x_1)‖ + ∑ x ∈ range 5, cz0 + wfun nW (fun g => TT * wf g) x + ∑ x_1 ∈ range 5, ∑ j ∈ range 3, hq x_1 j * Kf (‖x - pt (Xn x_1)‖ ^ 2) (hs x_1 j ^ 2)
  rw [sum_const, card_range, nsmul_eq_mul, Nat.cast_ofNat] at this
  --> this : 0 ≤ … + 5 * cz0 + wfun nW (fun g => TT * wf g) x + …
  simp only [Vhar, Vnuc, wfun, mul_one_div, mul_assoc, ← mul_sum] at this ⊢; /-> this : 0 ≤ … + TT * ∑ i ∈ range nW, wf i * sg (wa i) (wx i) x + …  ⊢ 0 ≤ ∑ A ∈ range 5, ∑ j ∈ range 3, hq A j * Kf (‖x - pt (Xn A)‖ ^ 2) (hs A j ^ 2) - ∑ A ∈ range 5, Zn A * vy ‖x - pt (Xn A)‖ + TT * ∑ g ∈ range nW, wf g * sg (wa g) (wx g) x + 5 * cz0 + ∑ x_1 ∈ range 5, eta x_1 / ‖x - pt (Xn x_1)‖ ^ 2 -/ linarith

theorem dw_le (h : Rad.Facts) : ∀ᵐ x : Space, |wfun nW wf x - wfun nV wc x| ≤ wfun nW (fun g => wdq g ^ 2) x := by
  filter_upwards [ae_nuc] with x hx
  --> x : Space;  hx : ∀ (A : ℕ), 0 < ‖x - pt (Xn A)‖
  have (s) (hs : s < 2) := sum_nonneg (s := range 5) fun A hA =>
    rad_le h (minW (fun g => wdq g ^ 2 + sgn s * (wf g - wcz g)) A) (h.2.2.1 A (mem_range.1 hA) s hs) (hx A)
  --> this : ∀ s < 2, 0 ≤ ∑ i ∈ range 5, wrad (fun g => wdq g ^ 2 + sgn s * (wf g - wcz g)) i ‖x - pt (Xn i)‖
  simp only [wrad_sum h, wfun, add_mul, mul_assoc, sub_mul, sum_add_distrib, ← mul_sum, sum_sub_distrib, wcz, ite_mul, zero_mul,
    sum_lt h.1.2.1] at this ⊢
  --> this : ∀ s < 2, 0 ≤ ∑ x_1 ∈ range nW, wdq x_1 ^ 2 * sg (wa x_1) (wx x_1) x + sgn s * (∑ x_1 ∈ range nW, wf x_1 * sg (wa x_1) (wx x_1) x - ∑ i ∈ range nV, wc i * sg (wa i) (wx i) x)
  --> ⊢ |∑ g ∈ range nW, wf g * sg (wa g) (wx g) x - ∑ g ∈ range nV, wc g * sg (wa g) (wx g) x| ≤ ∑ x_1 ∈ range nW, wdq x_1 ^ 2 * sg (wa x_1) (wx x_1) x
  have a := this 0 (by simp); have b := this 1 (by simp)
  --> a : 0 ≤ ∑ x_1 ∈ range nW, wdq x_1 ^ 2 * sg (wa x_1) (wx x_1) x + sgn 0 * (∑ x_1 ∈ range nW, wf x_1 * sg (wa x_1) (wx x_1) x - ∑ i ∈ range nV, wc i * sg (wa i) (wx i) x)
  --> b : 0 ≤ ∑ x_1 ∈ range nW, wdq x_1 ^ 2 * sg (wa x_1) (wx x_1) x + sgn 1 * (∑ x_1 ∈ range nW, wf x_1 * sg (wa x_1) (wx x_1) x - ∑ i ∈ range nV, wc i * sg (wa i) (wx i) x)
  simp only [sgn, if_true, one_ne_zero, if_false] at a b
  --> a : 0 ≤ ∑ x_1 ∈ range nW, wdq x_1 ^ 2 * sg (wa x_1) (wx x_1) x + 1 * (∑ x_1 ∈ range nW, wf x_1 * sg (wa x_1) (wx x_1) x - ∑ i ∈ range nV, wc i * sg (wa i) (wx i) x)
  --> b : 0 ≤ … + -1 * …
  exact abs_le.2 ⟨by linarith, by linarith⟩

theorem vlo_le (h : Rad.Facts) {x : ℝ} (hx : 0 < x) : rad 3 x ≤ vy x := by
  simpa using rad_le h ((minorant_yuk 0 1 (by simp)).add (minR 3 (-1))) h.2.2.2.1 hx

theorem vhi_le (h : Rad.Facts) {x : ℝ} (hx : 0 < x) : vy x ≤ rad 5 x + eta 5 * (1 / x ^ 2) := by
  have := rad_le h ((minorant_yuk (eta 5) (-1) (.inl (h.1.2.2.2.2 5 (by simp)))).add (minR 5 1)) h.2.2.2.2.2.2.2.1 hx
  --> this : 0 ≤ eta 5 / x ^ 2 + -1 * vy x + 1 * rad 5 x
  rw [mul_one_div]; /-> ⊢ vy x ≤ rad 5 x + eta 5 / x ^ 2 -/ linarith

def wshort (r : ℝ) : ℝ := vy r + delta - Kf (r ^ 2) 0

theorem w_inv (h : Rad.Facts) (x : ℝ) (hx : 0 < x) : 0 < wshort x ∧ 1 ≤ rad 0 x * wshort x := by
  have a := rad_le h ((((minorant_yuk 0 1 (by simp)).add (minC delta)).add (minK (-1) le_rfl)).add (minR 4 (-1))) h.2.2.2.2.1 hx
  --> a : 0 ≤ 0 / x ^ 2 + 1 * vy x + delta + -1 * Kf (x ^ 2) 0 + -1 * rad 4 x
  have b := rad_le h (minR 0 1) h.2.2.2.2.2.1 hx
  --> b : 0 ≤ 1 * rad 0 x
  have c := rad_le h ((Minorant.sum (J := rn 0) fun i _ => .sum (J := rn 4) fun j _ =>
    minG (rc 0 i * rc 4 j) (add_nonneg (ra0 0 i) (ra0 4 j))).add (minC (-1))) h.2.2.2.2.2.2.1 hx
  --> c : 0 ≤ ∑ j ∈ range (rn 0), ∑ j_1 ∈ range (rn 4), rc 0 j * rc 4 j_1 * rexp (-(ra 0 j + ra 4 j_1) * x ^ 2) + -1
  have e : ∑ i ∈ range (rn 0), ∑ j ∈ range (rn 4), rc 0 i * rc 4 j * Real.exp (-(ra 0 i + ra 4 j) * x ^ 2) = rad 0 x * rad 4 x := by
    simp only [rad, gsum, sum_mul_sum, neg_add, add_mul, Real.exp_add]; /-> ⊢ ∑ x_1 ∈ range (rn 0), ∑ x_2 ∈ range (rn 4), rc 0 x_1 * rc 4 x_2 * (rexp (-ra 0 x_1 * x ^ 2) * rexp (-ra 4 x_2 * x ^ 2)) = ∑ i ∈ range (rn 0), ∑ j ∈ range (rn 4), rc 0 i * rexp (-ra 0 i * x ^ 2) * (rc 4 j * rexp (-ra 4 j * x ^ 2)) -/ sums
  rw [e] at c; rw [one_mul] at b; rw [zero_div] at a
  --> a : 0 ≤ 0 + 1 * vy x + delta + -1 * Kf (x ^ 2) 0 + -1 * rad 4 x;  b : 0 ≤ rad 0 x
  --> c : 0 ≤ rad 0 x * rad 4 x + -1
  have d := mul_le_mul_of_nonneg_left (show rad 4 x ≤ wshort x by unfold wshort; linarith) b
  --> d : rad 0 x * rad 4 x ≤ rad 0 x * wshort x
  exact ⟨pos_of_mul_pos_right (by linarith : 0 < rad 0 x * wshort x) b, by linarith⟩

theorem green_KD (h : Rad.Facts) {f : ℕ} (hf : f = 1 ∨ f = 2) :
    0 < ra f (rn f) ∧ ∀ F u, Trial F → Trial u → 2 * ov F u ≤ SS Alam u u + KD f F F := by
  have L := h.1.2.2.1
  --> L : 0 < Alam
  obtain ⟨p, c⟩ : (∀ j < rn f + 1, 0 < ra f j) ∧ ∀ i < 7000, 0 ≤ rPG f (msg i) (msg (i + 1)) 0 +
      ∑ k ∈ range 7, min 0 (rPG f (msg i) (msg (i + 1)) (k + 1)) := by
    rcases hf with rfl | rfl; /-> ⊢ (∀ j < rn 1 + 1, 0 < ra 1 j) ∧ ∀ i < 7000, 0 ≤ rPG 1 (msg i) (msg (i + 1)) 0 + ∑ k ∈ range 7, min 0 (rPG 1 (msg i) (msg (i + 1)) (k + 1)) -/ exacts [h.2.2.2.2.2.2.2.2.1, h.2.2.2.2.2.2.2.2.2.1]
  refine ⟨p _ (by omega), fun F u hF hu => green L (fun j hj => p j (by omega)) (fun P hP => ?_) hF hu⟩
  --> F u : Space → ℝ;  hF : Trial F;  hu : Trial u;  P : ℝ;  hP : P ≥ 0
  --> ⊢ 1 / (P / 2 + Alam) ≤ rd f + ∑ j ∈ range (rn f), rc f j * (√(π / ra f j) ^ 3 * rexp (-(P / (4 * ra f j))))
  have e : msg 0 = √(2 * Alam) := by rw [msg, if_neg (by omega), pow_zero, mul_one]
  have g0 : 0 < msg 0 := by rw [e]; /-> ⊢ 0 < √(2 * Alam) -/ positivity
  have := Minorant.le (g := msg) (x := √(P + 2 * Alam)) (((minorant_power (-2) 2 g0).add (minC (rd f))).add (.sum (J := rn f) fun j _ =>
    minG (a := 1 / (4 * ra f j)) (rc f j * √(π / ra f j) ^ 3 * Real.exp (Alam / (2 * ra f j))) (by have := ra0 f j; /-> j : ℕ;  x✝ : j < rn f;  this : 0 ≤ ra f j  ⊢ 0 ≤ 1 / (4 * ra f j) -/ positivity)))
    c (by omega) g0.le (by positivity) (by rw [e]; exact Real.sqrt_le_sqrt (by linarith)) (.inl (by simp [msg]))
  --> this : 0 ≤ -2 / √(P + 2 * Alam) ^ 2 + rd f + ∑ j ∈ range (rn f), rc f j * √(π / ra f j) ^ 3 * rexp (Alam / (2 * ra f j)) * rexp (-(1 / (4 * ra f j)) * √(P + 2 * Alam) ^ 2)
  simp only [Real.sq_sqrt (show 0 ≤ P + 2 * Alam by positivity), mul_assoc, ← Real.exp_add,
    show ∀ t, Alam / (2 * t) + -(1 / (4 * t)) * (P + 2 * Alam) = -(P / (4 * t)) from fun t => by ring] at this
  --> this : 0 ≤ -2 / (P + 2 * Alam) + rd f + ∑ x ∈ range (rn f), rc f x * (√(π / ra f x) ^ 3 * rexp (-(P / (4 * ra f x))))
  rw [show -2 / (P + 2 * Alam) = -(1 / (P / 2 + Alam)) by field_simp] at this
  --> this : 0 ≤ -(1 / (P / 2 + Alam)) + rd f + …
  linarith

end W
end
end

-- Module Sys
section
open MeasureTheory Real Finset QM Numerics
noncomputable section
namespace W

theorem mild_vy {N} {A : Config N → Space} (h : Energy.Separation A) (m : Measurable A) : Mild fun x => vy ‖A x‖ :=
  (Mild.div_norm h 1).mono (Measurable.aestronglyMeasurable (by unfold vy; fun_prop)) fun x =>
    abs_le_abs_of_nonneg (by unfold vy; positivity) (vy_le (norm_nonneg _))

theorem weight_Vnuc : Weight Vnuc := by
  have this (A) : Weight fun x : Space => vy ‖x - pt (Xn A)‖ :=
    Weight.mono (g := fun x => 1 / ‖x - pt (Xn A)‖) (by fun_prop) (Measurable.aestronglyMeasurable (by unfold vy; fun_prop)) fun x =>
      (abs_of_nonneg (by unfold vy; positivity)).trans_le (vy_le (norm_nonneg _))
  exact Weight.sum _ fun A _ => (this A).const_mul _

def sys : Particles 28 := screened vy 28 14 nuclei

theorem nd2_eq (A B) : ‖pt (Xn A) - pt (Xn B)‖ ^ 2 = nd2 A B := by
  rw [norm_pt]; /-> ⊢ ((pt (Xn A)).ofLp 0 - Xn B 0) ^ 2 + ((pt (Xn A)).ofLp 1 - Xn B 1) ^ 2 + ((pt (Xn A)).ofLp 2 - Xn B 2) ^ 2 = nd2 A B -/ simp [nd2, sum_range_succ, pt_apply]

theorem nuclei_eq : nuclei = [0, 1, 2, 3, 4].map fun A => (Zn A, pt (Xn A)) := by
  have (A : ℕ → ℝ) : pt A = !₂[A 0, A 1, A 2] := by ext k; /-> k : Fin 3  ⊢ (pt A).ofLp k = !₂[A 0, A 1, A 2].ofLp k -/ fin_cases k <;> rfl
  simp [nuclei, this, Zn, Xn, xyz]

theorem sys_pot (x) : sys.potential x = Enuc + ∑ i, (∑ j ∈ Iio i, vy ‖x i - x j‖ - Vnuc (x i)) := by
  simp only [sys, screened, nuclei_eq, Enuc, Vnuc, ← nd2_eq, Real.sqrt_sq (norm_nonneg _), List.map, screenedRepulsion,
    List.sum_cons, List.sum_nil, sum_range_succ, sum_range_zero]
  congr 1
  · ring
  --> ⊢ ∑ x_1, (∑ j < x_1, vy ‖x x_1 - x j‖ - (Zn 0 * vy ‖x x_1 - pt (Xn 0)‖ + (Zn 1 * vy ‖x x_1 - pt (Xn 1)‖ + (Zn 2 * vy ‖x x_1 - pt (Xn 2)‖ + (Zn 3 * vy ‖x x_1 - pt (Xn 3)‖ + (Zn 4 * vy ‖x x_1 - pt (Xn 4)‖ + 0)))))) = ∑ x_1, (∑ j < x_1, vy ‖x x_1 - x j‖ - (0 + Zn 0 * vy ‖x x_1 - pt (Xn 0)‖ + Zn 1 * vy ‖x x_1 - pt (Xn 1)‖ + Zn 2 * vy ‖x x_1 - pt (Xn 2)‖ + Zn 3 * vy ‖x x_1 - pt (Xn 3)‖ + Zn 4 * vy ‖x x_1 - pt (Xn 4)‖))
  · exact sum_congr rfl fun i _ => by ring

theorem sys_regular : Regular sys := by
  refine Mild.regular ?_ (fun _ => one_pos) (sector_pauli 14)
  rw [funext sys_pot]
  exact (Mild.const _).add (.sum _ fun i => (Mild.sum _ fun j => mild_vy (Energy.pair i j) (by fun_prop)).sub
    (.sum _ fun A => (mild_vy (Energy.nucleus i _) (by fun_prop)).const_mul _))

variable {N : ℕ} {ψ V U : Config N → ℝ} {a b : ℝ}
def Mean (ψ V : Config N → ℝ) (c : ℝ) : Prop := (Integrable fun x => V x * ψ x ^ 2) ∧ ∫ x, V x * ψ x ^ 2 = c
theorem Mean.of (hψ : Test ψ) (hV : Weight V) : Mean ψ V (∫ x, V x * ψ x ^ 2) := ⟨by fun_prop, rfl⟩
theorem Mean.const (hψ : Test ψ) (c : ℝ) : Mean ψ (fun _ => c) (c * ∫ x, ψ x ^ 2) := ⟨by fun_prop, integral_const_mul _ _⟩
theorem Mean.add (h : Mean ψ V a) (k : Mean ψ U b) : Mean ψ (fun x => V x + U x) (a + b) := by
  simp only [Mean, add_mul]; exact ⟨h.1.add k.1, by rw [integral_add h.1 k.1, h.2, k.2]⟩
theorem Mean.mul (h : Mean ψ V a) (c : ℝ) : Mean ψ (fun x => c * V x) (c * a) := by
  simp only [Mean, mul_assoc]; /-> ⊢ Integrable (fun x => c * (V x * ψ x ^ 2)) volume ∧ ∫ (x : Config N), c * (V x * ψ x ^ 2) = c * a -/ exact ⟨h.1.const_mul c, by rw [integral_const_mul, h.2]⟩
theorem Mean.sum {ι : Type} (s : Finset ι) {V : ι → Config N → ℝ} {c : ι → ℝ} (h : ∀ i ∈ s, Mean ψ (V i) (c i)) :
    Mean ψ (fun x => ∑ i ∈ s, V i x) (∑ i ∈ s, c i) := by
  simp only [Mean, sum_mul]
  --> ⊢ Integrable (fun x => ∑ i ∈ s, V i x * ψ x ^ 2) volume ∧ ∫ (x : Config N), ∑ i ∈ s, V i x * ψ x ^ 2 = ∑ i ∈ s, c i
  exact ⟨integrable_finsetSum _ fun i hi => (h i hi).1, by
    --> ⊢ ∫ (x : Config N), ∑ i ∈ s, V i x * ψ x ^ 2 = ∑ i ∈ s, c i
    rw [integral_finsetSum _ fun i hi => (h i hi).1]; /-> ⊢ ∑ i ∈ s, ∫ (a : Config N), V i a * ψ a ^ 2 = ∑ i ∈ s, c i -/ exact sum_congr rfl fun i hi => (h i hi).2⟩
theorem Mean.le (h : Mean ψ V a) (k : Mean ψ U b) (l : ∀ᵐ x, V x ≤ U x) : a ≤ b := by
  rw [← h.2, ← k.2]; /-> ⊢ ∫ (x : Config N), V x * ψ x ^ 2 ≤ ∫ (x : Config N), U x * ψ x ^ 2 -/ exact integral_mono_ae h.1 k.1 (l.mono fun x hx => mul_le_mul_of_nonneg_right hx (sq_nonneg _))

end W
end
end

-- Module Up
def Up.Facts : Prop :=
  ((∀ «k» : ℕ, «k» < (Numerics.«tri» Numerics.«nU») → (((Numerics.«tp» «k») < Numerics.«nU») ∧ ((Numerics.«tq» «k») < Numerics.«nU»))) ∧ (∀ «a» : ℕ, «a» < Numerics.«nU» → (∀ «b» : ℕ, «b» < Numerics.«nU» → (((Numerics.«tt» «a» «b») < (Numerics.«tri» Numerics.«nU»)) ∧ … (the rest restates the numerics in Lean)
section
open MeasureTheory Real Finset QM Numerics
noncomputable section
namespace W

def Uprim (a : ℕ) : Space → ℝ := Gt (Usa (Ups a)) (Usx (Ups a)) (Upl a)
theorem Usa_pos (s) : 0 < Usa s := Real.exp_pos _
theorem Utrial (a) : Trial (Uprim a) := trial_Gt (Usa_pos _) _ _
theorem Uov_eq (a b) : Uov a b = ov (Uprim a) (Uprim b) :=
  sym_tab' (g := fun a b => ov (Uprim a) (Uprim b)) (fun _ _ => (ov_Gt (add_pos (Usa_pos _) (Usa_pos _)) _ _ _ _).symm) (fun _ _ => ov_comm _ _) a b
theorem Uss_eq (a b) : Uss a b = SS Ulam (Uprim a) (Uprim b) :=
  sym_tab' (g := fun a b => SS Ulam (Uprim a) (Uprim b)) (fun _ _ => (SS_Gt (Usa_pos _) (Usa_pos _) _ _ _ _ _).symm) (fun _ _ => (bil_SS _).c (Utrial _) (Utrial _)) a b
def Ucf (p : ℕ) : Space → ℝ := lc (Uln p) (Uccf p) fun j => Uprim (Uix p j)
theorem Utrial_cf (p) : Trial (Ucf p) := trial_lc fun _ => Utrial _
theorem UE1_ok (h : Up.Facts) : Eri (KR 5) nC Ucf UE1 := by
  obtain ⟨t, cl, hi, t', hx, -⟩ := h
  --> t : (∀ k < tri nU, tp k < nU ∧ tq k < nU) ∧ ∀ a < nU, ∀ b < nU, tt a b < tri nU ∧ tt a b = tt b a ∧ (tp (tt a b) = a ∧ tq (tt a b) = b ∨ tp (tt a b) = b ∧ tq (tt a b) = a)
  --> cl : ∀ k < tri nU, tp (Ucl k) = Ups (tp k) ∧ tq (Ucl k) = Ups (tq k)
  --> hi : ∀ k < tri nU, ∀ t < UcL k 0 + 1, ∀ u < UcL k 1 + 1, ∀ v < UcL k 2 + 1, Uhi (Ucl k) t u v < UnH ∧ Uhc (Uhi (Ucl k) t u v) = Ucl k ∧ Uhl (Uhi (Ucl k) t u v) 0 = t ∧ Uhl (Uhi (Ucl k) t u v) 1 = u ∧ Uhl (Uhi (Ucl k) t u v) 2 = v
  --> t' : (∀ k < tri nC, tp k < nC ∧ tq k < nC) ∧ ∀ a < nC, ∀ b < nC, tt a b < tri nC ∧ tt a b = tt b a ∧ (tp (tt a b) = a ∧ tq (tt a b) = b ∨ tp (tt a b) = b ∧ tq (tt a b) = a)
  --> hx : ∀ p < nC, ∀ j < Uln p, Uix p j < nU
  let H h := hrm (Usa (tp (Uhc h)) + Usa (tq (Uhc h))) (UcP (Uhc h)) (Uhl h 0) (Uhl h 1) (Uhl h 2)
  have P (a b) := add_pos (Usa_pos a) (Usa_pos b)
  --> P : ∀ (a b : ℕ), 0 < Usa a + Usa b
  have tH (h) : Trial (H h) := trial_hrm (P _ _) _ _ _ _
  have R (i j) : UR1 i j = KR 5 (H i) (H j) := by
    refine sym_tab' (f := fun i j => (-1) ^ (Uhl j 0 + Uhl j 1 + Uhl j 2) * UR0 (Uhc i) (Uhc j) (Uhl i 0 + Uhl j 0) (Uhl i 1 + Uhl j 1) (Uhl i 2 + Uhl j 2)
      (UcP (Uhc i) 0 - UcP (Uhc j) 0) (UcP (Uhc i) 1 - UcP (Uhc j) 1) (UcP (Uhc i) 2 - UcP (Uhc j) 2)) (g := fun i j => KR 5 (H i) (H j))
      (fun i j => ?_) (fun i j => (bil_KR _).c (tH i) (tH j)) i j
    --> ⊢ (-1) ^ (Uhl j 0 + Uhl j 1 + Uhl j 2) * UR0 (Uhc i) (Uhc j) (Uhl i 0 + Uhl j 0) (Uhl i 1 + Uhl j 1) (Uhl i 2 + Uhl j 2) (UcP (Uhc i) 0 - UcP (Uhc j) 0) (UcP (Uhc i) 1 - UcP (Uhc j) 1) (UcP (Uhc i) 2 - UcP (Uhc j) 2) = KR 5 (H i) (H j)
    refine Eq.trans ?_ (KR_hrm _ (P _ _) (P _ _) _ _ (Uhl i) (Uhl j)).symm
    --> ⊢ … = (-1) ^ (Uhl j 0 + Uhl j 1 + Uhl j 2) * q3 (fun k => Uhl i k + Uhl j k) (fun k i_1 => qm_gauss_coefficient (Uhl i k + Uhl j k) i_1 (UcP (Uhc i) k - UcP (Uhc j) k)) (kF 5 (rn 5) (Usa (tp (Uhc i)) + Usa (tq (Uhc i))) (Usa (tp (Uhc j)) + Usa (tq (Uhc j))) (∑ k ∈ range 3, (UcP (Uhc i) k - UcP (Uhc j) k) ^ 2))
    simp only [UR0, UF2, UF1, memo, UF0, q3]
  have S {F} (hF : IsLin F) (X : ℕ → ℝ) (hX : ∀ h, X h = F (H h)) := hlf_eq Utrial t t' Uln Uix Uccf hx hF
    (fun k => ∑ t ∈ range (UcL k 0 + 1), UcE k 0 t * ∑ u ∈ range (UcL k 1 + 1), UcE k 1 u * ∑ v ∈ range (UcL k 2 + 1), UcE k 2 v * X (Uhi (Ucl k) t u v))
    fun k hk => by
      --> F : (Space → ℝ) → ℝ;  hF : IsLin F;  X : ℕ → ℝ;  hX : ∀ (h : ℕ), X h = F (H h);  k : ℕ
      --> hk : k < tri nU
      --> ⊢ ∑ t ∈ range (UcL k 0 + 1), UcE k 0 t * ∑ u ∈ range (UcL k 1 + 1), UcE k 1 u * ∑ v ∈ range (UcL k 2 + 1), UcE k 2 v * X (Uhi (Ucl k) t u v) = F (Uprim (tp k) * Uprim (tq k))
      refine Eq.trans ?_ (hF.herm (P _ _) _ _ _ _).symm
      refine sum_cg fun t ht => congrArg _ (sum_cg fun u hu => congrArg _ (sum_cg fun v hv => congrArg _ ?_))
      --> t : ℕ;  ht : t < UcL k 0 + 1;  u : ℕ;  hu : u < UcL k 1 + 1;  v : ℕ;  hv : v < UcL k 2 + 1
      --> ⊢ X (Uhi (Ucl k) t u v) = F (hrm (Usa (Ups (tp k)) + Usa (Ups (tq k))) (fun k_1 => qcen (Usa (Ups (tp k))) (Usx (Ups (tp k)) k_1) (Usa (Ups (tq k))) (Usx (Ups (tq k)) k_1)) t u v)
      rw [hX]; unfold H UcP; /-> ⊢ F (hrm (Usa (tp (Uhc (Uhi (Ucl k) t u v))) + Usa (tq (Uhc (Uhi (Ucl k) t u v)))) (fun k_1 => qcen (Usa (tp (Uhc (Uhi (Ucl k) t u v)))) (Usx (tp (Uhc (Uhi (Ucl k) t u v))) k_1) (Usa (tq (Uhc (Uhi (Ucl k) t u v)))) (Usx (tq (Uhc (Uhi (Ucl k) t u v))) k_1)) (Uhl (Uhi (Ucl k) t u v) 0) (Uhl (Uhi (Ucl k) t u v) 1) (Uhl (Uhi (Ucl k) t u v) 2)) = … -/ simp only [hi k hk t ht u hu v hv, cl k hk]
  --> S : ∀ {F : (Space → ℝ) → ℝ}, IsLin F → ∀ (X : ℕ → ℝ), (∀ (h : ℕ), X h = F (H h)) → ∀ k < tri nC, hlf Uln Uix Uccf (fun k => ∑ t ∈ range (UcL k 0 + 1), UcE k 0 t * ∑ u ∈ range (UcL k 1 + 1), UcE k 1 u * ∑ v ∈ range (UcL k 2 + 1), UcE k 2 v * X (Uhi (Ucl k) t u v)) k = F ((lc (Uln (tp k)) (Uccf (tp k)) fun j => Uprim (Uix (tp k) j)) * lc (Uln (tq k)) (Uccf (tq k)) fun j => Uprim (Uix (tq k) j))
  refine sym_tab (f := fun i j => ∑ q ∈ range (Uln (tq j)), Uccf (tq j) q * UE1c i (tp j) (Uix (tq j) q)) (fun k hk l hl => ?_)
    fun _ _ => (bil_KR _).c (trial_mul (Utrial_cf _) (Utrial_cf _)) (trial_mul (Utrial_cf _) (Utrial_cf _))
  --> k : ℕ;  hk : k < tri nC;  l : ℕ;  hl : l < tri nC
  --> ⊢ ∑ q ∈ range (Uln (tq l)), Uccf (tq l) q * UE1c k (tp l) (Uix (tq l) q) = KR 5 (Ucf (tp k) * Ucf (tq k)) (Ucf (tp l) * Ucf (tq l))
  simp only [UE1c, UE1c1, memo]
  --> ⊢ ∑ x ∈ range (Uln (tq l)), Uccf (tq l) x * UE1c0 k (tp l) (Uix (tq l) x) = …
  have T := trial_mul (Utrial_cf (tp k)) (Utrial_cf (tq k))
  --> T : Trial (Ucf (tp k) * Ucf (tq k))
  exact S ((bil_KR _).r T) (fun h => UE0 h k) (fun h => (S ((bil_KR _).r (tH h)) (UR1 h) (R h) k hk).trans ((bil_KR _).c (tH h) T)) l hl
theorem Uttb {F} (hF : IsBil F) {S : ℕ → ℕ → ℝ} (hS : ∀ a b, S a b = F (Uprim a) (Uprim b)) (p q) :
    ∑ i ∈ range (Uln p), Uccf p i * ∑ j ∈ range (Uln q), Uccf q j * S (Uix p i) (Uix q j) = F (Ucf p) (Ucf q) := by
  rw [Ucf, Ucf, hF.ex _ _ _ _ (fun _ => Utrial _) fun _ => Utrial _]; /-> ⊢ … = ∑ i ∈ range (Uln p), Uccf p i * ∑ j ∈ range (Uln q), Uccf q j * F (Uprim (Uix p i)) (Uprim (Uix q j)) -/ simp only [hS]
def umo (p : ℕ) : Space → ℝ := lc nC (Ugu p) Ucf
theorem trial_umo (p) : Trial (umo p) := trial_lc Utrial_cf
def vup (x : Space) : ℝ := -(1 / Utt) * ∑ A ∈ range 5, Zn A * rad 3 ‖x - pt (Xn A)‖
def sysU : Particles 28 :=
  ⟨fun _ => 1, fun x => Enuc / Utt + ∑ i, vup (x i) + ∑ i, ∑ j ∈ Iio i, 1 / Utt * rad 5 ‖x i - x j‖, Pauli 14⟩

theorem Ueefast_eq : Ueefast 0 = Ueespec 0 := by
  rfl

theorem upper (hR : Rad.Facts) (h : Up.Facts) : quantity ≤ Eup := by
  have ⟨_, _, _, t2, _, t3, pos, n0, _⟩ := h
  --> left✝³ : (∀ k < tri nU, tp k < nU ∧ tq k < nU) ∧ ∀ a < nU, ∀ b < nU, tt a b < tri nU ∧ tt a b = tt b a ∧ (tp (tt a b) = a ∧ tq (tt a b) = b ∨ tp (tt a b) = b ∧ tq (tt a b) = a)
  --> left✝² : ∀ k < tri nU, tp (Ucl k) = Ups (tp k) ∧ tq (Ucl k) = Ups (tq k)
  --> left✝¹ : ∀ k < tri nU, ∀ t < UcL k 0 + 1, ∀ u < UcL k 1 + 1, ∀ v < UcL k 2 + 1, Uhi (Ucl k) t u v < UnH ∧ Uhc (Uhi (Ucl k) t u v) = Ucl k ∧ Uhl (Uhi (Ucl k) t u v) 0 = t ∧ Uhl (Uhi (Ucl k) t u v) 1 = u ∧ Uhl (Uhi (Ucl k) t u v) 2 = v
  --> t2 : (∀ k < tri nC, tp k < nC ∧ tq k < nC) ∧ ∀ a < nC, ∀ b < nC, tt a b < tri nC ∧ tt a b = tt b a ∧ (tp (tt a b) = a ∧ tq (tt a b) = b ∨ tp (tt a b) = b ∧ tq (tt a b) = a)
  --> left✝ : ∀ p < nC, ∀ j < Uln p, Uix p j < nU
  --> t3 : (∀ k < tri nMU, tp k < nMU ∧ tq k < nMU) ∧ ∀ a < nMU, ∀ b < nMU, tt a b < tri nMU ∧ tt a b = tt b a ∧ (tp (tt a b) = a ∧ tq (tt a b) = b ∨ tp (tt a b) = b ∧ tq (tt a b) = a)
  --> pos : ∀ i < nMU, 0 < Ugw i i;  n0 : 0 < cnrm ∧ Eup < 0;  right✝ : True
  have e5 := hR.1.2.2.2.2 5 (by simp)
  --> e5 : 0 < eta 5
  have u0 : 0 < Utt := by unfold Utt; /-> ⊢ 0 < 1 + 216 * eta 5 -/ positivity
  have wv : Weight vup := (Weight.sum _ fun A _ =>
    (slow_gsum (A := fun x : Space => ‖x - pt (Xn A)‖) (by fun_prop) _ _ (ra0 3)).weight.const_mul _).const_mul _
  have ww (n) (i j : Fin n) : Weight fun x : Config n => 1 / Utt * rad 5 ‖x i - x j‖ :=
    (slow_gsum (A := fun x : Config n => ‖x i - x j‖) (by fun_prop) _ _ (ra0 5)).weight.const_mul _
  have wU : Weight sysU.potential := ((Weight.const _).add (.sum _ fun i _ => Weight.comp (A := fun x : Config 28 => x i) wv (by fun_prop))).add
    (.sum _ fun i _ => .sum _ fun j _ => ww _ i j)
  have al : AtLeast sysU (quantity / Utt) := fun ψ hψ hP => by
    --> ψ : (Fin 28 → Space) → ℝ;  hψ : Test ψ;  hP : sysU.Allowed ψ
    --> ⊢ quantity / Utt * ∫ (x : Fin 28 → Space), ψ x ^ 2 ≤ sysU.energy ψ
    rw [div_mul_eq_mul_div, div_le_iff₀' u0]
    --> ⊢ quantity * ∫ (x : Fin 28 → Space), ψ x ^ 2 ≤ Utt * sysU.energy ψ
    refine (sys_regular.le_groundEnergy_iff.1 le_rfl ψ hψ hP).trans ?_
    --> ⊢ sys.energy ψ ≤ Utt * sysU.energy ψ
    have a := (Mean.of hψ sys_regular.weight).le (((Mean.of hψ wU).mul Utt).add ((Mean.sum univ fun i _ => .sum (Iio i) fun j _ =>
      .of (V := fun x => 1 / ‖x i - x j‖ ^ 2) hψ (by fun_prop)).mul (eta 5))) (by
        --> ⊢ ∀ᵐ (x : Config 28), sys.potential x ≤ Utt * sysU.potential x + eta 5 * ∑ i, ∑ i_1 < i, 1 / ‖x i - x i_1‖ ^ 2
        filter_upwards [ae_distinct (N := 28), ae_all_iff.2 fun i : Fin 28 => ae_particle ae_nuc i] with x h1 h2
        --> x : Config 28;  h1 : ∀ (i j : Fin 28), i ≠ j → x i ≠ x j
        --> h2 : ∀ (i : Fin 28) (A : ℕ), 0 < ‖x i - pt (Xn A)‖
        have a := sum_le_sum (s := univ) fun i _ => sum_le_sum (s := Iio i) fun j hj => vhi_le hR (norm_sub_pos_iff.2 (h1 i j (mem_Iio.1 hj).ne'))
        --> a : ∑ i, ∑ i_1 < i, vy ‖x i - x i_1‖ ≤ ∑ i, ∑ i_1 < i, (rad 5 ‖x i - x i_1‖ + eta 5 * (1 / ‖x i - x i_1‖ ^ 2))
        have b := sum_le_sum (s := univ) fun i _ => sum_le_sum (s := range 5) fun A _ =>
          mul_le_mul_of_nonneg_left (vlo_le hR (h2 i A)) (show 0 ≤ Zn A by unfold Zn; /-> ⊢ 0 ≤ if A = 0 then 8 else if A = 1 then 5 else if A = 2 then 13 else 1 -/ positivity)
        --> b : ∑ i, ∑ i_1 ∈ range 5, Zn i_1 * rad 3 ‖x i - pt (Xn i_1)‖ ≤ ∑ i, ∑ i_1 ∈ range 5, Zn i_1 * vy ‖x i - pt (Xn i_1)‖
        simp only [sys_pot, sysU, vup, Vnuc, sum_add_distrib, sum_sub_distrib, ← mul_sum] at a ⊢
        --> a : ∑ i, ∑ i_1 < i, vy ‖x i - x i_1‖ ≤ ∑ x_1, ∑ x_2 < x_1, rad 5 ‖x x_1 - x x_2‖ + eta 5 * ∑ i, ∑ i_1 < i, 1 / ‖x i - x i_1‖ ^ 2
        --> ⊢ Enuc + (∑ x_1, ∑ j < x_1, vy ‖x x_1 - x j‖ - ∑ x_1, ∑ A ∈ range 5, Zn A * vy ‖x x_1 - pt (Xn A)‖) ≤ Utt * (Enuc / Utt + -(1 / Utt) * ∑ i, ∑ A ∈ range 5, Zn A * rad 3 ‖x i - pt (Xn A)‖ + 1 / Utt * ∑ i, ∑ i_1 < i, rad 5 ‖x i - x i_1‖) + …
        rw [show ∀ a b c, Utt * (a / Utt + -(1 / Utt) * b + 1 / Utt * c) = a - b + c from fun _ _ _ => by field_simp; /-> x✝² x✝¹ x✝ : ℝ  ⊢ x✝² + -x✝¹ + x✝ = x✝² - x✝¹ + x✝ -/ ring]
        --> ⊢ … ≤ Enuc - … + ∑ i, ∑ i_1 < i, rad 5 ‖x i - x i_1‖ + …
        linarith)
    --> a : ∫ (x : Config 28), sys.potential x * ψ x ^ 2 ≤ (Utt * ∫ (x : Config 28), sysU.potential x * ψ x ^ 2) + eta 5 * ∑ i, ∑ i_1 < i, ∫ (x : Config 28), 1 / ‖x i - x i_1‖ ^ 2 * ψ x ^ 2
    have b : ∑ i : Fin 28, ∑ j ∈ Iio i, ∫ x : Config 28, 1 / ‖x i - x j‖ ^ 2 * ψ x ^ 2 ≤ 108 * ∑ i, ∫ x, gradSqOf i ψ x := by
      rw [mul_sum]; refine sum_le_sum fun i _ => (sum_le_sum fun j hj => hardy_pair hψ (mem_Iio.1 hj).ne').trans ?_
      --> i : Fin 28;  x✝ : i ∈ univ
      --> ⊢ ∑ i_1 < i, 4 * ∫ (x : Config 28), gradSqOf i ψ x ≤ 108 * ∫ (x : Config 28), gradSqOf i ψ x
      have p : 0 ≤ ∫ x, gradSqOf i ψ x := integral_nonneg fun x => by unfold gradSqOf; /-> x : Config 28  ⊢ 0 x ≤ ∑ k, pd (unitOf i k) ψ x ^ 2 -/ positivity
      rw [sum_const, Fin.card_Iio, nsmul_eq_mul]
      --> ⊢ ↑↑i * (4 * ∫ (x : Config 28), gradSqOf i ψ x) ≤ 108 * ∫ (x : Config 28), gradSqOf i ψ x
      linarith [mul_le_mul_of_nonneg_right (show ((i : ℕ) : ℝ) ≤ 27 by exact_mod_cast Nat.le_of_lt_succ i.2) p]
    rw [energy_eq sys_regular.weight hψ.trial, energy_eq wU hψ.trial, mul_add]
    --> ⊢ ∑ i, (∫ (x : Config 28), gradSqOf i ψ x) / (2 * sys.mass i) + ∫ (x : Fin 28 → Space), sys.potential x * ψ x ^ 2 ≤ Utt * ∑ i, (∫ (x : Config 28), gradSqOf i ψ x) / (2 * sysU.mass i) + Utt * ∫ (x : Fin 28 → Space), sysU.potential x * ψ x ^ 2
    simp only [show ∀ i, sys.mass i = 1 from fun _ => rfl, show ∀ i, sysU.mass i = 1 from fun _ => rfl, ← sum_div]
    --> ⊢ (∑ i, ∫ (x : Config 28), gradSqOf i ψ x) / (2 * 1) + … ≤ Utt * ((∑ i, ∫ (x : Config 28), gradSqOf i ψ x) / (2 * 1)) + …
    unfold Utt at a ⊢; /-> a : … ≤ ((1 + 216 * eta 5) * …) + …  ⊢ … ≤ (1 + 216 * eta 5) * … + (1 + 216 * eta 5) * … -/ linarith [mul_le_mul_of_nonneg_left b e5.le]
  have on : Orbitals nMU umo := orbitals_of_gramSchmidt (M := nC) (b := Ucf) (U := Ugu) (fun p _ => Utrial_cf p) Us1 Uco Ugw
    (fun p _ q _ => (Uttb bil_ov Uov_eq p q).symm) (fun j _ i _ => by rw [Ugw]; rfl) (fun i p => by rw [Ugu]) pos
  have so := CI.SpinOrbitals.interleave (φ := fun _ => umo) fun _ _ => on
  --> so : CI.SpinOrbitals (2 * nMU) (fun x => x % 2) fun p => umo (p / 2)
  have el := elements_form (S := sysU) (c := Enuc / Utt) (v := vup) (w := fun y z => 1 / Utt * rad 5 ‖y - z‖) (fun _ => rfl)
    ⟨fun _ => rfl, fun y z => by rw [norm_sub_rev], wv, ww⟩
  --> el : Elements (form sysU) (Enuc / Utt) (form₁ vup) fun ρ σ => ∫ (y : Space) (z : Space), ρ y * σ z * (1 / Utt * rad 5 ‖y - z‖)
  have a := al.admits wU ((smoothable_pauli 14).admits (CI.trial_wave (N := 28) (up := 14) (v := C.Ψ) so) CI.pauli_wave)
  --> a : quantity / Utt * ∫ (x : Config 28), CI.wave 28 14 (2 * nMU) (fun x => x % 2) (fun p => umo (p / 2)) C.Ψ x ^ 2 ≤ sysU.energy (CI.wave 28 14 (2 * nMU) (fun x => x % 2) (fun p => umo (p / 2)) C.Ψ)
  have eh (p q) : form₁ vup (umo p) (umo q) = Uh2 p q := by
    refine ((bil_form wv).tab (S := Uh1) Utrial_cf (Uttb (S := Uh0) (bil_form wv) fun a b => ?_) _ _ _).symm
    --> a b : ℕ  ⊢ Uh0 a b = form₁ vup (Uprim a) (Uprim b)
    have e : Uvn a b = ∫ x, (∑ A ∈ range 5, Zn A * rad 3 ‖x - pt (Xn A)‖) * (Uprim a x * Uprim b x) := by
      refine sym_tab' (f := fun i j => ∑ A ∈ range 5, Zn A * ∑ m ∈ range (rn 3), rc 3 m * ∏ k ∈ range 3,
        qm_triple (Usa (Ups i)) (Usx (Ups i) k) (Upl i k) (Usa (Ups j)) (Usx (Ups j) k) (Upl j k) (ra 3 m) (Xn A k) 0)
        (g := fun a b => ∫ x, (∑ A ∈ range 5, Zn A * rad 3 ‖x - pt (Xn A)‖) * (Uprim a x * Uprim b x)) (fun a b => ?_)
        (fun a b => by simp only [mul_comm (Uprim a _)]) a b
      --> ⊢ ∑ A ∈ range 5, Zn A * ∑ m ∈ range (rn 3), rc 3 m * ∏ k ∈ range 3, qm_triple (Usa (Ups a)) (Usx (Ups a) k) (Upl a k) (Usa (Ups b)) (Usx (Ups b) k) (Upl b k) (ra 3 m) (Xn A k) 0 = …
      have J := HI.sum (range 5) fun A _ => (HI.sum (range (rn 3)) fun m _ => HI.mul (F := fun x => sg (ra 3 m) (Xn A) x * (Uprim a x * Uprim b x))
        ⟨((trial_mul (Utrial a) (Utrial b)).tempered_mul (temp_sg (ra0 3 m) _)).integrable,
        triple_Gt (add_pos_of_pos_of_nonneg (add_pos (Usa_pos _) (Usa_pos _)) (ra0 3 m)) _ _ _ _ _⟩ (rc 3 m)).mul (Zn A)
      --> J : HI (fun p => ∑ i ∈ range 5, Zn i * ∑ i_1 ∈ range (rn 3), rc 3 i_1 * (sg (ra 3 i_1) (Xn i) p * (Uprim a p * Uprim b p))) (∑ i ∈ range 5, Zn i * ∑ i_1 ∈ range (rn 3), rc 3 i_1 * ∏ k ∈ range 3, qm_triple (Usa (Ups a)) (Usx (Ups a) k) (Upl a k) (Usa (Ups b)) (Usx (Ups b) k) (Upl b k) (ra 3 i_1) (Xn i k) 0)
      refine J.2.symm.trans ?_
      --> ⊢ ∫ (p : Space), (fun p => ∑ i ∈ range 5, Zn i * ∑ i_1 ∈ range (rn 3), rc 3 i_1 * (sg (ra 3 i_1) (Xn i) p * (Uprim a p * Uprim b p))) p = …
      simp only [rad, gsum, sg, sum_mul, mul_assoc]
    rw [Uh0, e, Uss_eq, SS, form₁_eq wv (Utrial a) (Utrial b), form₁_eq (by fun_prop) (Utrial a) (Utrial b)]
    --> ⊢ (∑ k, (∫ (x : Space), pd (unit k) (Uprim a) x * pd (unit k) (Uprim b) x) / 2 + ∫ (x : Space), Ulam * (Uprim a x * Uprim b x)) - 1 / Utt * ∫ (x : Space), (∑ A ∈ range 5, Zn A * rad 3 ‖x - pt (Xn A)‖) * (Uprim a x * Uprim b x) = ∑ k, (∫ (x : Space), pd (unit k) (Uprim a) x * pd (unit k) (Uprim b) x) / 2 + ∫ (x : Space), vup x * (Uprim a x * Uprim b x)
    simp only [vup, mul_assoc, integral_const_mul, Ulam]; /-> ⊢ (… + 0 * ∫ (a_1 : Space), Uprim a a_1 * Uprim b a_1) - … = … + -(1 / Utt) * ∫ (a_1 : Space), (∑ A ∈ range 5, Zn A * rad 3 ‖a_1 - pt (Xn A)‖) * (Uprim a a_1 * Uprim b a_1) -/ ring
  have eg {f g : Space → ℝ} (hf : Trial f) (hg : Trial g) : ∫ y, ∫ z, f y * g z * (1 / Utt * rad 5 ‖y - z‖) = 1 / Utt * KR 5 f g := by
    have I (j) := (pr_int (ra0 5 j) hf.integrable hg.integrable).const_mul (rc 5 j)
    --> I : ∀ (j : ℕ), Integrable (fun x => rc 5 j * (f x.1 * g x.2 * rexp (-ra 5 j * ‖x.1 - x.2‖ ^ 2))) (volume.prod volume)
    simp only [KR, KK, pr_eq (ra0 5 _) hf.integrable hg.integrable, ← integral_const_mul]
    --> ⊢ … = 1 / Utt * ∑ x ∈ range (rn 5), ∫ (a : Space × Space), rc 5 x * (f a.1 * g a.2 * rexp (-ra 5 x * ‖a.1 - a.2‖ ^ 2)) ∂volume.prod volume
    rw [← integral_finsetSum _ fun j _ => I j, ← integral_const_mul, integral_prod _ ((integrable_finsetSum _ fun j _ => I j).const_mul _)]
    --> ⊢ … = ∫ (x : Space) (y : Space), 1 / Utt * ∑ i ∈ range (rn 5), rc 5 i * (f (x, y).1 * g (x, y).2 * rexp (-ra 5 i * ‖(x, y).1 - (x, y).2‖ ^ 2))
    congr 1; ext y; congr 1; ext z; simp only [rad, gsum, mul_sum]; /-> y z : Space  ⊢ ∑ i ∈ range (rn 5), f y * g z * (1 / Utt * (rc 5 i * rexp (-ra 5 i * ‖y - z‖ ^ 2))) = ∑ i ∈ range (rn 5), 1 / Utt * (rc 5 i * (f y * g z * rexp (-ra 5 i * ‖y - z‖ ^ 2))) -/ sums
  simp only [sq] at a
  --> a : quantity / Utt * ∫ (x : Config 28), … * CI.wave 28 14 (2 * nMU) (fun x => x % 2) (fun p => umo (p / 2)) C.Ψ x ≤ …
  rw [CI.overlap_wave (N := 28) so (show 14 + 14 = 28 from rfl) C.Ψ_mem C.Ψ_mem, ← form_self, CI.element_wave (N := 28) el so (show 14 + 14 = 28 from rfl) C.Ψ_mem C.Ψ_mem, ← C.ip, C.nrm_eq] at a
  --> a : quantity / Utt * cnrm ≤ CI.element (2 * nMU) (fun x => x % 2) (Enuc / Utt) (fun p q => form₁ vup (umo (p / 2)) (umo (q / 2))) (fun p q r s => ∫ (y : Space) (z : Space), (umo (p / 2) * umo (q / 2)) y * (umo (r / 2) * umo (s / 2)) z * (1 / Utt * rad 5 ‖y - z‖)) C.Ψ C.Ψ
  simp only [eh, eg (trial_mul (trial_umo _) (trial_umo _)) (trial_mul (trial_umo _) (trial_umo _))] at a
  --> a : quantity / Utt * cnrm ≤ CI.element (2 * nMU) (fun x => x % 2) (Enuc / Utt) (fun p q => Uh2 (p / 2) (q / 2)) (fun p q r s => 1 / Utt * KR 5 (umo (p / 2) * umo (q / 2)) (umo (r / 2) * umo (s / 2))) C.Ψ C.Ψ
  rw [C.elem_eq _ Uh2 fun p q r s => 1 / Utt * KR 5 (umo p * umo q) (umo r * umo s), div_mul_eq_mul_div, div_le_iff₀' u0] at a
  --> a : quantity * cnrm ≤ Utt * (Enuc / Utt * cnrm + ∑ p ∈ range nMU, ∑ q ∈ range nMU, Uh2 p q * RD1 p q + (∑ p ∈ range nMU, ∑ q ∈ range nMU, ∑ r ∈ range nMU, ∑ s ∈ range nMU, 1 / Utt * KR 5 (umo p * umo q) (umo r * umo s) * RD2 p r q s) / 2)
  have E1 : Eri (KR 5) nC Ucf UE1 := UE1_ok h
  have E2 : Eri (KR 5) nMU umo UE2 := by
    refine sym_tab (f := fun i j => ∑ q ∈ range nC, Ugu (tq j) q * UE2c i (tp j) q) ?_
      fun _ _ => (bil_KR _).c (trial_mul (trial_umo _) (trial_umo _)) (trial_mul (trial_umo _) (trial_umo _))
    --> ⊢ ∀ i < tri nMU, ∀ j < tri nMU, ∑ q ∈ range nC, Ugu (tq j) q * UE2c i (tp j) q = KR 5 (umo (tp i) * umo (tq i)) (umo (tp j) * umo (tq j))
    simp only [UE2c, UE2c1, memo]
    --> ⊢ ∀ i < tri nMU, ∀ j < tri nMU, ∑ x ∈ range nC, Ugu (tq j) x * UE2c0 i (tp j) x = …
    exact E1.trans (bil_KR _) Utrial_cf t2 t3 (fun _ => nC) (fun _ j => j) Ugu fun _ _ _ h => h
  rw [Eup, le_div_iff₀ n0.1, Ueefast_eq, Ueespec]
  --> ⊢ quantity * cnrm ≤ Utt * (Enuc / Utt * cnrm + ∑ p ∈ range nMU, ∑ q ∈ range nMU, Uh2 p q * RD1 p q + (∑ p ∈ range nMU, ∑ q ∈ range nMU, ∑ r ∈ range nMU, ∑ s ∈ range nMU, 1 / Utt * UE2 (tt p q) (tt r s) * RD2 p r q s) / 2)
  refine a.trans_eq (congrArg _ (congrArg _ (congrArg (fun x : ℝ => x / 2) ?_)))
  --> ⊢ ∑ p ∈ range nMU, ∑ q ∈ range nMU, ∑ r ∈ range nMU, ∑ s ∈ range nMU, 1 / Utt * KR 5 (umo p * umo q) (umo r * umo s) * RD2 p r q s = ∑ p ∈ range nMU, …
  exact sum_cg fun p hp => sum_cg fun q hq => sum_cg fun r hr => sum_cg fun s hs => by rw [E2.get t3 hp hq hr hs]

end W
end
end

-- Module One
section
open MeasureTheory Real Finset QM
open Numerics (psd)
noncomputable section
namespace W

def GreenLE (L : ℝ) (n : ℕ) (F : ℕ → Space → ℝ) (G : ℕ → ℕ → ℝ) : Prop :=
  ∀ y u, Trial u → 2 * ov (lc n y F) u ≤ SS L u u + quad n G y

structure SB (L : ℝ) (nb : ℕ) (ξ : ℕ → Space → ℝ) : Prop where
  tr : ∀ a, Trial (ξ a)
  up : psd nb fun a b => (if a = b then 1 else 0) - SS L (ξ a) (ξ b)
  lo : psd nb fun a b => SS L (ξ a) (ξ b) - (if a = b then 1 / 2 else 0)

variable {L : ℝ} {nb : ℕ} {ξ : ℕ → Space → ℝ}

theorem SB.orth (hξ : SB L nb ξ) {r} (hr : Trial r) (ho : ∀ a < nb, SS L (ξ a) r = 0) (x) : SS L (lc nb x ξ) r = 0 :=
  ((bil_SS L).l hr nb x ξ hξ.tr).trans (sum_eq_zero fun a ha => by simp [ho a (mem_range.1 ha)])

theorem SB.galerkin (hξ : SB L nb ξ) {n F} {G : ℕ → ℕ → ℝ} (hF : ∀ a, Trial (F a))
    (h : GreenLE L n F fun i j => G i j + ∑ a ∈ range nb, ov (F i) (ξ a) * ov (F j) (ξ a))
    {r} (hr : Trial r) (ho : ∀ a < nb, SS L (ξ a) r = 0) {θ : ℝ} (hθ : 0 < θ) (y) :
    2 * ∑ i ∈ range n, y i * ov (F i) r ≤ θ * SS L r r + 1 / θ * quad n G y := by
  obtain ⟨x, hx⟩ : ∃ x : ℕ → ℝ, ∀ a, ∑ i ∈ range n, y i * ov (F i) (ξ a) = x a := ⟨_, fun _ => rfl⟩
  have t : Trial (lc nb x ξ) := trial_lc hξ.tr
  have h1 := h y (fun z => θ * r z + 1 * lc nb x ξ z) (by fun_prop)
  --> h1 : (2 * ov (lc n y F) fun z => θ * r z + 1 * lc nb x ξ z) ≤ (SS L (fun z => θ * r z + 1 * lc nb x ξ z) fun z => θ * r z + 1 * lc nb x ξ z) + quad n (fun i j => G i j + ∑ a ∈ range nb, ov (F i) (ξ a) * ov (F j) (ξ a)) y
  rw [(lin_ov' (trial_lc hF)).two _ _ hr t, (bil_SS L).sq _ _ hr t, hξ.orth hr ho, (bil_SS L).qd _ _ hξ.tr, quad_add,
    quad_gram n nb fun i a => ov (F i) (ξ a), lin_ov' (trial_lc hF) _ _ _ hξ.tr] at h1
  --> h1 : 2 * (θ * ov (lc n y F) r + 1 * ∑ a ∈ range nb, x a * ov (lc n y F) (ξ a)) ≤ θ ^ 2 * SS L r r + 2 * θ * 1 * 0 + 1 ^ 2 * quad nb (fun i j => SS L (ξ i) (ξ j)) x + (quad n G y + ∑ k ∈ range nb, (∑ i ∈ range n, y i * ov (F i) (ξ k)) ^ 2)
  have e {u} (hu : Trial u) : ov (lc n y F) u = _ := lin_ov hu n y F hF
  --> e : ∀ {u : Space → ℝ}, Trial u → ov (lc n y F) u = ∑ a ∈ range n, y a * (fun x => ov x u) (F a)
  simp only [e hr, e (hξ.tr _), hx, ← sq] at h1
  --> h1 : 2 * (θ * ∑ x ∈ range n, y x * ov (F x) r + 1 * ∑ x_1 ∈ range nb, x x_1 ^ 2) ≤ … + (quad n G y + ∑ x_1 ∈ range nb, x x_1 ^ 2)
  have h2 := quad_le hξ.up x
  --> h2 : quad nb (fun i j => SS L (ξ i) (ξ j)) x ≤ quad nb (fun i j => if i = j then 1 else 0) x
  rw [quad_diag nb fun _ => 1] at h2
  --> h2 : quad nb (fun i j => SS L (ξ i) (ξ j)) x ≤ ∑ i ∈ range nb, 1 * x i ^ 2
  simp only [one_mul] at h2
  --> h2 : quad nb (fun i j => SS L (ξ i) (ξ j)) x ≤ ∑ x_1 ∈ range nb, x x_1 ^ 2
  refine le_of_mul_le_mul_left ?_ hθ
  --> ⊢ θ * (2 * ∑ i ∈ range n, y i * ov (F i) r) ≤ θ * (θ * SS L r r + 1 / θ * quad n G y)
  rw [mul_add, ← mul_assoc θ (1 / θ), mul_one_div_cancel hθ.ne']; /-> ⊢ θ * (2 * ∑ i ∈ range n, y i * ov (F i) r) ≤ θ * (θ * SS L r r) + 1 * quad n G y -/ linarith

theorem SB.split (hξ : SB L nb ξ) {u} (hu : Trial u) :
    ∃ c r, Trial r ∧ (∀ a < nb, SS L (ξ a) r = 0) ∧ u = fun z => 1 * r z + 1 * lc nb c ξ z := by
  obtain ⟨B, hB⟩ := exists_inv nb (fun a b => SS L (ξ a) (ξ b)) fun x hx => by
    --> x : ℕ → ℝ;  hx : ∀ j < nb, ∑ i ∈ range nb, x i * SS L (ξ i) (ξ j) = 0  ⊢ ∑ i ∈ range nb, x i ^ 2 ≤ 0
    have h2 := quad_le hξ.lo x
    --> h2 : quad nb (fun i j => if i = j then 1 / 2 else 0) x ≤ quad nb (fun i j => SS L (ξ i) (ξ j)) x
    rw [quad_diag nb fun _ => 1 / 2, quad, sum_comm, ← mul_sum] at h2
    --> h2 : 1 / 2 * ∑ i ∈ range nb, x i ^ 2 ≤ ∑ y ∈ range nb, ∑ x_1 ∈ range nb, x x_1 * SS L (ξ x_1) (ξ y) * x y
    simp only [← sum_mul] at h2
    --> h2 : 1 / 2 * ∑ i ∈ range nb, x i ^ 2 ≤ ∑ x_1 ∈ range nb, (∑ i ∈ range nb, x i * SS L (ξ i) (ξ x_1)) * x x_1
    rw [sum_eq_zero (f := fun j => _ * x j) fun j hj => by rw [hx j (mem_range.1 hj), zero_mul]] at h2
    --> h2 : 1 / 2 * ∑ i ∈ range nb, x i ^ 2 ≤ 0
    linarith
  --> B : ℕ → ℕ → ℝ
  --> hB : ∀ i < nb, ∀ j < nb, (∑ k ∈ range nb, SS L (ξ i) (ξ k) * B k j = if i = j then 1 else 0) ∧ ∑ k ∈ range nb, B i k * SS L (ξ k) (ξ j) = if i = j then 1 else 0
  let c := fun k => ∑ j ∈ range nb, B k j * SS L (ξ j) u
  have t : Trial (lc nb c ξ) := trial_lc hξ.tr
  refine ⟨c, fun z => 1 * u z + -1 * lc nb c ξ z, by fun_prop, fun a ha => ?_, by ext; /-> x✝ : Space  ⊢ u x✝ = 1 * (fun z => 1 * u z + -1 * lc nb c ξ z) x✝ + 1 * lc nb c ξ x✝ -/ ring⟩
  --> a : ℕ;  ha : a < nb  ⊢ (SS L (ξ a) fun z => 1 * u z + -1 * lc nb c ξ z) = 0
  rw [((bil_SS L).r (hξ.tr a)).two _ _ hu t, (bil_SS L).r (hξ.tr a) _ _ _ hξ.tr]
  --> ⊢ 1 * SS L (ξ a) u + -1 * ∑ a_1 ∈ range nb, c a_1 * SS L (ξ a) (ξ a_1) = 0
  have := inv_apply (A := fun a b => SS L (ξ a) (ξ b)) ha (fun j hj => (hB a ha j hj).1) fun j => SS L (ξ j) u
  --> this : ∑ k ∈ range nb, SS L (ξ a) (ξ k) * ∑ j ∈ range nb, B k j * SS L (ξ j) u = SS L (ξ a) u
  simp only [mul_comm (c _)]; simp only [c]; /-> ⊢ 1 * SS L (ξ a) u + -1 * ∑ x ∈ range nb, SS L (ξ a) (ξ x) * ∑ j ∈ range nb, B x j * SS L (ξ j) u = 0 -/ linarith

def mv (n : ℕ) (A : ℕ → ℕ → ℝ) (v : ℕ → ℝ) (i : ℕ) : ℝ := ∑ j ∈ range n, v j * A j i

theorem quad_mv (n m) (A C : ℕ → ℕ → ℝ) (v) : quad n (fun i j => bil m A (C i) (C j)) v = quad m A (mv n C v) := by
  unfold mv; rw [quad_conj]
  --> ⊢ … = ∑ a ∈ range n, ∑ b ∈ range n, (v a * ∑ i ∈ range m, ∑ j ∈ range m, C a i * A i j * C b j) * v b
  refine sum_cg fun _ _ => sum_cg fun _ _ => ?_
  --> x✝² : x✝³ < n;  x✝ : x✝¹ < n
  --> ⊢ v x✝³ * (fun i j => bil m A (C i) (C j)) x✝³ x✝¹ * v x✝¹ = (v x✝³ * ∑ i ∈ range m, ∑ j ∈ range m, C x✝³ i * A i j * C x✝¹ j) * v x✝¹
  congr 2; simp only [bil, mul_sum]; /-> ⊢ ∑ x ∈ range m, ∑ i ∈ range m, C x✝³ x * (C x✝¹ i * A x i) = … -/ sums

theorem dot_mv (n m) (A C : ℕ → ℕ → ℝ) (v) :
    quad n (fun i j => ∑ k ∈ range m, A i k * C j k) v = ∑ k ∈ range m, mv n A v k * mv n C v k := by
  simp only [quad, mv, sum_mul_sum]; simp only [sum_mul, mul_sum]; rw [← sum_rot]; sums

theorem one_body (hξ : SB L nb ξ) {Q : (Space → ℝ) → ℝ} {Vm : ℕ → ℕ → ℝ} {M ng nz : ℕ} {F γ : ℕ → Space → ℝ}
    (hF : ∀ a, Trial (F a)) (hγ : ∀ a, Trial (γ a))
    {ε θ θ' : ℝ} (hθ : 0 < θ) (hθ' : 0 < θ') (hs : ε + θ + θ' = 1) {d : ℕ → ℝ} (hd : ∀ g < ng, d g ≠ 0)
    (hW : ∀ c r, Trial r → Q (fun z => 1 * r z + 1 * lc nb c ξ z) ≤ quad nb Vm c + 2 * ∑ a ∈ range nb, c a * ov (F a) r +
      (ε * SS L r r + ∑ g ∈ range ng, d g * ov (γ g) r ^ 2))
    {G1 G2 Ar E K B Y X : ℕ → ℕ → ℝ}
    (h1 : GreenLE L (nb + M) F fun i j => G1 i j + ∑ a ∈ range nb, ov (F i) (ξ a) * ov (F j) (ξ a))
    (h2 : GreenLE L (ng + nz) γ fun i j => G2 i j + ∑ a ∈ range nb, ov (γ i) (ξ a) * ov (γ j) (ξ a))
    (p2 : psd (ng + nz) fun i j => (if i < ng then (if i = j then 1 / d i else 0) else if j < ng then 0 else Ar (i - ng) (j - ng)) - 1 / θ' * G2 i j)
    (pE : psd (nb + nb) fun i j => if i < nb then (if j < nb then E i j else if i = j - nb then 1 else 0)
      else (if j < nb then (if j = i - nb then 1 else 0) else K (i - nb) (j - nb)))
    (p1 : psd (nb + M) fun i j =>
      (if i < nb then (if j < nb then SS L (ξ i) (ξ j) - Vm i j else 0) else if j < nb then 0 else B (i - nb) (j - nb)) +
      2 * (∑ k ∈ range M, Y i k * (if j < nb then -ov (F (nb + k)) (ξ j) else if j - nb = k then 1 else 0)) -
      1 / θ * bil (nb + M) G1 (fun k => if k < nb then (if i = k then 1 else 0) else Y i (k - nb))
        (fun k => if k < nb then (if j = k then 1 else 0) else Y j (k - nb)) -
      bil nb E (fun k => if i < nb then (if i = k then 1 else 0) else -X (i - nb) k)
        (fun k => if j < nb then (if j = k then 1 else 0) else -X (j - nb) k))
    {u} (hu : Trial u) (y : ℕ → ℝ) :
    2 * ∑ n ∈ range nz, y n * (ov (γ (ng + n)) u - ∑ p ∈ range M, (∑ a ∈ range nb, ov (γ (ng + n)) (ξ a) * X p a) * ov (F (nb + p)) u) -
      quad nz (fun i j => Ar i j + bil nb K (fun a => ov (γ (ng + i)) (ξ a)) fun a => ov (γ (ng + j)) (ξ a)) y ≤
    SS L u u - Q u + quad M B fun p => ov (F (nb + p)) u := by
  obtain ⟨c, r, hr, ho, eu⟩ := hξ.split hu
  --> c : ℕ → ℝ;  r : Space → ℝ;  hr : Trial r;  ho : ∀ a < nb, SS L (ξ a) r = 0
  --> eu : u = fun z => 1 * r z + 1 * lc nb c ξ z
  have t : Trial (lc nb c ξ) := trial_lc hξ.tr
  have nl (a b : ℕ) : ¬ a + b < a := by omega
  have ne (a b i : ℕ) (h : i < a) : ¬ i = a + b ∧ ¬ a + b = i := by omega
  have eo {f} (hf : Trial f) : ov f u = ov f r + ∑ a ∈ range nb, c a * ov f (ξ a) := by
    rw [eu, (lin_ov' hf).two _ _ hr t, lin_ov' hf _ _ _ hξ.tr]; /-> ⊢ 1 * ov f r + 1 * ∑ a ∈ range nb, c a * ov f (ξ a) = ov f r + ∑ a ∈ range nb, c a * ov f (ξ a) -/ ring
  have e1 : SS L u u = SS L r r + quad nb (fun a b => SS L (ξ a) (ξ b)) c := by
    rw [eu, (bil_SS L).sq _ _ hr t, hξ.orth hr ho, (bil_SS L).qd _ _ hξ.tr]; /-> ⊢ 1 ^ 2 * SS L r r + 2 * 1 * 1 * 0 + 1 ^ 2 * quad nb (fun i j => SS L (ξ i) (ξ j)) c = … -/ ring
  obtain ⟨z, hz⟩ : ∃ z : ℕ → ℝ, ∀ p, ov (F (nb + p)) u = z p := ⟨_, fun _ => rfl⟩
  let v := fun i => if i < nb then c i else z (i - nb)
  let w := fun a => c a - ∑ p ∈ range M, z p * X p a
  have q1 : 0 ≤ quad _ _ v := p1 v
  rw [quad_sub, quad_sub, quad_add, quad_mul, quad_mul, dot_mv,
    quad_mv _ _ G1 fun i k => if k < nb then (if i = k then 1 else 0) else Y i (k - nb),
    quad_mv _ _ E fun i k => if i < nb then (if i = k then 1 else 0) else -X (i - nb) k,
    quad_cg' (A := E) (y := w) (fun a ha => by
      --> a : ℕ;  ha : a < nb
      --> ⊢ mv (nb + M) (fun i k => if i < nb then if i = k then 1 else 0 else -X (i - nb) k) v a = w a
      simp +contextual [mv, sum_range_add, v, w, nl, ha, sub_eq_add_neg, ← mem_range]
      --> ⊢ ((if a ∈ range nb then c a else 0) + ∑ x ∈ range M, if nb + x ∈ range nb then if nb + x = a then c a else 0 else -(z x * X x a)) = c a + -∑ p ∈ range M, z p * X p a
      simp [ha]),
    quad_cg' (A := G1) (y := fun k => if k < nb then c k else mv (nb + M) Y v (k - nb)) (fun a ha => by
      --> q1 : 0 ≤ quad (nb + M) (fun i j => if i < nb then if j < nb then SS L (ξ i) (ξ j) - Vm i j else 0 else if j < nb then 0 else B (i - nb) (j - nb)) v + 2 * ∑ k ∈ range M, mv (nb + M) Y v k * mv (nb + M) (fun j k => if j < nb then -ov (F (nb + k)) (ξ j) else if j - nb = k then 1 else 0) v k - 1 / θ * quad (nb + M) G1 (mv (nb + M) (fun i k => if k < nb then if i = k then 1 else 0 else Y i (k - nb)) v) - quad nb E w
      --> a : ℕ;  ha : a < nb + M
      --> ⊢ mv (nb + M) (fun i k => if k < nb then if i = k then 1 else 0 else Y i (k - nb)) v a = if a < nb then c a else mv (nb + M) Y v (a - nb)
      by_cases h : a < nb <;> simp [mv, h, ha, v])] at q1
  --> q1 : 0 ≤ (quad (nb + M) (fun i j => if i < nb then if j < nb then SS L (ξ i) (ξ j) - Vm i j else 0 else if j < nb then 0 else B (i - nb) (j - nb)) v + 2 * ∑ k ∈ range M, mv (nb + M) Y v k * mv (nb + M) (fun j k => if j < nb then -ov (F (nb + k)) (ξ j) else if j - nb = k then 1 else 0) v k - 1 / θ * quad (nb + M) G1 fun k => if k < nb then c k else mv (nb + M) Y v (k - nb)) - quad nb E w
  have m1 : ∑ k ∈ range M, mv (nb + M) Y v k * mv (nb + M) (fun j k => if j < nb then -ov (F (nb + k)) (ξ j) else if j - nb = k then 1 else 0) v k =
      ∑ k ∈ range M, mv (nb + M) Y v k * ov (F (nb + k)) r := by
    refine sum_cg fun k hk => congrArg _ ?_
    --> k : ℕ;  hk : k < M  ⊢ … = ov (F (nb + k)) r
    rw [mv, sum_range_add, sum_cg (n := nb) (g := fun j => -(c j * ov (F (nb + k)) (ξ j))) fun j hj => by simp [v, hj]]
    --> ⊢ (∑ i ∈ range nb, -(c i * ov (F (nb + k)) (ξ i)) + ∑ x ∈ range M, v (nb + x) * if nb + x < nb then -ov (F (nb + k)) (ξ (nb + x)) else if nb + x - nb = k then 1 else 0) = ov (F (nb + k)) r
    simp [v, hk, ← hz, eo (hF _)]
  have blk (n m : ℕ) (A B : ℕ → ℕ → ℝ) (x y : ℕ → ℝ) : quad (n + m) (fun i j => if i < n then (if j < n then A i j else 0)
      else if j < n then 0 else B (i - n) (j - n)) (fun i => if i < n then x i else y (i - n)) = quad n A x + quad m B y := by
    simp only [quad, sum_range_add]
    congr 1 <;> refine sum_cg fun i hi => ?_
    --> i : ℕ;  hi : i < n  ⊢ (long)
    · simp [hi]; /-> ⊢ (∑ x_1 ∈ range n, if x_1 < n then if x_1 < n then x i * A i x_1 * x x_1 else 0 else if x_1 < n then x i * A i x_1 * y (x_1 - n) else 0) = ∑ j ∈ range n, x i * A i j * x j -/ exact sum_cg fun j hj => by simp [hj]
    --> i : ℕ;  hi : i < m  ⊢ (long)
    · simp; /-> ⊢ (∑ x_1 ∈ range n, if x_1 < n then if x_1 < n then 0 else y i * B i (x_1 - n) * x x_1 else if x_1 < n then 0 else y i * B i (x_1 - n) * y (x_1 - n)) = 0 -/ exact sum_eq_zero fun j hj => by simp [mem_range.1 hj]
  rw [m1, blk, quad_sub] at q1
  --> q1 : 0 ≤ (quad nb (fun i j => SS L (ξ i) (ξ j)) c - quad nb Vm c + quad M B z + 2 * ∑ k ∈ range M, mv (nb + M) Y v k * ov (F (nb + k)) r - …) - quad nb E w
  have g1 := hξ.galerkin hF h1 hr ho hθ fun k => if k < nb then c k else mv (nb + M) Y v (k - nb)
  --> g1 : 2 * ∑ i ∈ range (nb + M), (if i < nb then c i else mv (nb + M) Y v (i - nb)) * ov (F i) r ≤ θ * SS L r r + 1 / θ * quad (nb + M) G1 fun k => if k < nb then c k else mv (nb + M) Y v (k - nb)
  rw [sum_range_add, sum_cg (n := nb) fun k hk => by rw [if_pos hk]] at g1
  --> g1 : 2 * (∑ i ∈ range nb, c i * ov (F i) r + ∑ x ∈ range M, (if nb + x < nb then c (nb + x) else mv (nb + M) Y v (nb + x - nb)) * ov (F (nb + x)) r) ≤ …
  simp only [nl, if_false, Nat.add_sub_cancel_left] at g1
  --> g1 : 2 * (∑ i ∈ range nb, c i * ov (F i) r + ∑ x ∈ range M, mv (nb + M) Y v x * ov (F (nb + x)) r) ≤ …
  have g2 := hξ.galerkin hγ h2 hr ho hθ' fun k => if k < ng then d k * ov (γ k) r else y (k - ng)
  --> g2 : 2 * ∑ i ∈ range (ng + nz), (if i < ng then d i * ov (γ i) r else y (i - ng)) * ov (γ i) r ≤ θ' * SS L r r + 1 / θ' * quad (ng + nz) G2 fun k => if k < ng then d k * ov (γ k) r else y (k - ng)
  rw [sum_range_add, sum_cg (n := ng) (g := fun g => d g * ov (γ g) r ^ 2) fun k hk => by rw [if_pos hk]; ring] at g2
  --> g2 : 2 * (∑ i ∈ range ng, d i * ov (γ i) r ^ 2 + ∑ x ∈ range nz, (if ng + x < ng then d (ng + x) * ov (γ (ng + x)) r else y (ng + x - ng)) * ov (γ (ng + x)) r) ≤ …
  simp only [nl, if_false, Nat.add_sub_cancel_left] at g2
  --> g2 : 2 * (… + ∑ x ∈ range nz, y x * ov (γ (ng + x)) r) ≤ …
  have q2 := quad_le p2 fun k => if k < ng then d k * ov (γ k) r else y (k - ng)
  --> q2 : (quad (ng + nz) (fun i j => 1 / θ' * G2 i j) fun k => if k < ng then d k * ov (γ k) r else y (k - ng)) ≤ quad (ng + nz) (fun i j => if i < ng then if i = j then 1 / d i else 0 else if j < ng then 0 else Ar (i - ng) (j - ng)) fun k => if k < ng then d k * ov (γ k) r else y (k - ng)
  rw [quad_mul] at q2
  --> q2 : (1 / θ' * quad (ng + nz) G2 …) ≤ …
  replace q2 := q2.trans_eq ((quad_cg (fun i _ j _ => by split_ifs <;> first | rfl | omega) _).trans
    (blk ng nz (fun i j => if i = j then 1 / d i else 0) Ar (fun k => d k * ov (γ k) r) y))
  --> q2 : … ≤ (quad ng (fun i j => if i = j then 1 / d i else 0) fun k => d k * ov (γ k) r) + quad nz Ar y
  rw [quad_diag, sum_cg (n := ng) (g := fun g => d g * ov (γ g) r ^ 2) fun k hk => by have := hd k hk; field_simp] at q2
  --> q2 : … ≤ ∑ i ∈ range ng, d i * ov (γ i) r ^ 2 + quad nz Ar y
  have qE := psd_schur (C := fun i j => if i = j then 1 else 0) pE w (mv nz (fun i a => ov (γ (ng + i)) (ξ a)) y)
  --> qE : 2 * ∑ i ∈ range nb, ∑ j ∈ range nb, (w i * if i = j then 1 else 0) * mv nz (fun i a => ov (γ (ng + i)) (ξ a)) y j ≤ quad nb E w + quad nb K (mv nz (fun i a => ov (γ (ng + i)) (ξ a)) y)
  rw [sum_cg (n := nb) (g := fun a => w a * mv nz (fun i a => ov (γ (ng + i)) (ξ a)) y a) fun a ha => by simp [ha]] at qE
  --> qE : 2 * ∑ i ∈ range nb, w i * mv nz (fun i a => ov (γ (ng + i)) (ξ a)) y i ≤ …
  have fin : ∑ n ∈ range nz, y n * (ov (γ (ng + n)) u - ∑ p ∈ range M, (∑ a ∈ range nb, ov (γ (ng + n)) (ξ a) * X p a) * z p) =
      ∑ n ∈ range nz, y n * ov (γ (ng + n)) r + ∑ a ∈ range nb, w a * mv nz (fun i a => ov (γ (ng + i)) (ξ a)) y a := by
    simp only [mv, mul_sum]; rw [sum_comm, ← sum_add_distrib]
    --> ⊢ … = ∑ x ∈ range nz, (y x * ov (γ (ng + x)) r + ∑ x_1 ∈ range nb, w x_1 * (y x * ov (γ (ng + x)) (ξ x_1)))
    refine sum_cg fun n _ => ?_
    --> n : ℕ;  x✝ : n < nz
    --> ⊢ … = y n * ov (γ (ng + n)) r + ∑ x ∈ range nb, w x * (y n * ov (γ (ng + n)) (ξ x))
    simp only [eo (hγ _), sum_mul]; rw [sum_comm, add_sub_assoc, ← sum_sub_distrib, mul_add, mul_sum]
    --> ⊢ y n * ov (γ (ng + n)) r + ∑ i ∈ range nb, y n * (c i * ov (γ (ng + n)) (ξ i) - ∑ x ∈ range M, ov (γ (ng + n)) (ξ i) * X x i * z x) = …
    congr 1; refine sum_cg fun a _ => ?_
    --> a : ℕ;  x✝ : a < nb
    --> ⊢ y n * (c a * ov (γ (ng + n)) (ξ a) - ∑ x ∈ range M, ov (γ (ng + n)) (ξ a) * X x a * z x) = w a * (y n * ov (γ (ng + n)) (ξ a))
    simp only [w, mul_sub, sub_mul, mul_sum, sum_mul]; /-> ⊢ y n * (c a * ov (γ (ng + n)) (ξ a)) - ∑ i ∈ range M, y n * (ov (γ (ng + n)) (ξ a) * X i a * z i) = c a * (y n * ov (γ (ng + n)) (ξ a)) - ∑ i ∈ range M, z i * X i a * (y n * ov (γ (ng + n)) (ξ a)) -/ congr 1 <;> sums
  simp only [hz]
  --> ⊢ 2 * ∑ x ∈ range nz, y x * (ov (γ (ng + x)) u - ∑ x_1 ∈ range M, (∑ a ∈ range nb, ov (γ (ng + x)) (ξ a) * X x_1 a) * z x_1) - … ≤ SS L u u - Q u + quad M B fun p => z p
  rw [fin, quad_add, quad_mv nz nb K fun i a => ov (γ (ng + i)) (ξ a)]
  --> ⊢ 2 * (∑ n ∈ range nz, y n * ov (γ (ng + n)) r + ∑ a ∈ range nb, w a * mv nz (fun i a => ov (γ (ng + i)) (ξ a)) y a) - (quad nz Ar y + quad nb K (mv nz (fun i a => ov (γ (ng + i)) (ξ a)) y)) ≤ …
  have := hW c r hr
  --> this : (Q fun z => 1 * r z + 1 * lc nb c ξ z) ≤ quad nb Vm c + 2 * ∑ a ∈ range nb, c a * ov (F a) r + (ε * SS L r r + ∑ g ∈ range ng, d g * ov (γ g) r ^ 2)
  rw [← eu] at this
  --> this : Q u ≤ quad nb Vm c + 2 * ∑ a ∈ range nb, c a * ov (F a) r + (ε * SS L r r + ∑ g ∈ range ng, d g * ov (γ g) r ^ 2)
  have hs' : SS L r r = (ε + θ + θ') * SS L r r := by rw [hs, one_mul]
  linarith

theorem modes {n : ℕ} {A : ℕ → ℕ → ℝ} (hA : ∀ i < n, ∀ j < n, A i j = A j i) {δ : ℝ} (hδ : 0 < δ)
    {γ : ℕ → Space → ℝ} (hγ : ∀ a, Trial (γ a)) {q : (Space → ℝ) → ℝ} (q0 : q (fun _ => 0) = 0)
    (h : ∀ u, Test u → ∀ y : ℕ → ℝ, 2 * ∑ i ∈ range n, y i * ov (γ i) u - quad n A y + δ * ∑ i ∈ range n, y i ^ 2 ≤ q u) :
    ∃ (L : ℕ → ℕ → ℝ) (e : ℕ → Space → ℝ), (∀ m, Trial (e m)) ∧ (∀ i < n, γ i = lc n (L i) e) ∧
      (∀ i < n, ∀ j < n, A i j = ∑ m ∈ range n, L i m * L j m) ∧ ∀ u, Test u → ∑ m ∈ range n, ov (e m) u * ov (e m) u ≤ q u := by
  have h0 (y : ℕ → ℝ) : δ * ∑ i ∈ range n, y i ^ 2 ≤ quad n A y := by
    have := h (fun _ => 0) (by fun_prop) y
    --> this : (2 * ∑ i ∈ range n, y i * ov (γ i) fun x => 0) - quad n A y + δ * ∑ i ∈ range n, y i ^ 2 ≤ q fun x => 0
    simpa [q0, ov] using this
  obtain ⟨L, hL⟩ : ∃ L : ℕ → ℕ → ℝ, ∀ i < n, ∀ j < n, A i j = ∑ m ∈ range n, L i m * L j m := by
    obtain ⟨L, hL⟩ := psd_factor (fun y => le_trans (by positivity) (h0 y)) hA
    --> L : ℕ → Fin n → ℝ;  hL : ∀ i < n, ∀ j < n, A i j = ∑ a, L i a * L j a
    exact ⟨fun i m => if h : m < n then L i ⟨m, h⟩ else 0, fun i hi j hj => by simp [sum_range, hL i hi j hj]⟩
  obtain ⟨B, hB⟩ := exists_inv n L fun x hx => by
    --> x : ℕ → ℝ;  hx : ∀ j < n, ∑ i ∈ range n, x i * L i j = 0  ⊢ ∑ i ∈ range n, x i ^ 2 ≤ 0
    have := h0 x
    --> this : δ * ∑ i ∈ range n, x i ^ 2 ≤ quad n A x
    rw [quad_cg hL, quad_gram, sum_eq_zero (f := fun k => (∑ i ∈ range n, x i * L i k) ^ 2)
      fun j hj => by simp [hx j (mem_range.1 hj)]] at this
    --> this : δ * ∑ i ∈ range n, x i ^ 2 ≤ 0
    exact nonpos_of_mul_nonpos_right this hδ
  --> B : ℕ → ℕ → ℝ
  --> hB : ∀ i < n, ∀ j < n, (∑ k ∈ range n, L i k * B k j = if i = j then 1 else 0) ∧ ∑ k ∈ range n, B i k * L k j = if i = j then 1 else 0
  refine ⟨L, fun m => lc n (B m) γ, fun _ => trial_lc hγ, fun i hi => funext fun x =>
    (inv_apply hi (fun j hj => (hB i hi j hj).1) fun j => γ j x).symm, hL, fun u hu => ?_⟩
  --> u : Space → ℝ;  hu : Test u
  --> ⊢ ∑ m ∈ range n, ov ((fun m => lc n (B m) γ) m) u * ov ((fun m => lc n (B m) γ) m) u ≤ q u
  have e (m) : ov (lc n (B m) γ) u = _ := lin_ov hu.trial n (B m) γ hγ
  --> e : ∀ (m : ℕ), ov (lc n (B m) γ) u = ∑ a ∈ range n, B m a * (fun x => ov x u) (γ a)
  obtain ⟨w, hw⟩ : ∃ w : ℕ → ℝ, ∀ m, ov (lc n (B m) γ) u = w m := ⟨_, fun _ => rfl⟩
  simp only [hw] at e ⊢
  --> e : ∀ (m : ℕ), w m = ∑ x ∈ range n, B m x * ov (γ x) u  ⊢ ∑ x ∈ range n, w x * w x ≤ q u
  have h1 := h u hu fun i => ∑ m ∈ range n, B m i * w m
  --> h1 : (2 * ∑ i ∈ range n, (∑ m ∈ range n, B m i * w m) * ov (γ i) u - quad n A fun i => ∑ m ∈ range n, B m i * w m) + δ * ∑ i ∈ range n, (∑ m ∈ range n, B m i * w m) ^ 2 ≤ q u
  have h2 : ∑ i ∈ range n, (∑ m ∈ range n, B m i * w m) * ov (γ i) u = ∑ m ∈ range n, w m * w m := by
    simp only [sum_mul]; rw [sum_comm]; refine sum_cg fun m _ => ?_
    --> m : ℕ;  x✝ : m < n  ⊢ ∑ x ∈ range n, B m x * w m * ov (γ x) u = w m * w m
    conv_rhs => arg 1; rw [e]
    --> ⊢ ∑ x ∈ range n, B m x * w m * ov (γ x) u = (∑ x ∈ range n, B m x * ov (γ x) u) * w m
    rw [sum_mul]; /-> ⊢ ∑ x ∈ range n, B m x * w m * ov (γ x) u = ∑ i ∈ range n, B m i * ov (γ i) u * w m -/ sums
  have h3 : quad n A (fun i => ∑ m ∈ range n, B m i * w m) = ∑ m ∈ range n, w m * w m := by
    rw [quad_cg hL, quad_gram]; refine sum_cg fun m hm => ?_
    --> m : ℕ;  hm : m < n  ⊢ (∑ i ∈ range n, (∑ m ∈ range n, B m i * w m) * L i m) ^ 2 = w m * w m
    rw [← sq, ← inv_apply (A := fun a b => L b a) (B := fun a b => B b a) hm
      (fun j hj => by simpa only [mul_comm, eq_comm] using (hB j hj m hm).2) w]
    --> ⊢ … = (∑ k ∈ range n, L k m * ∑ j ∈ range n, B j k * w j) ^ 2
    simp only [mul_comm]
  rw [h2, h3] at h1
  --> h1 : 2 * ∑ m ∈ range n, w m * w m - ∑ m ∈ range n, w m * w m + … ≤ q u
  have : 0 ≤ δ * ∑ i ∈ range n, (∑ m ∈ range n, B m i * w m) ^ 2 := by positivity
  linarith

end W
end
end

-- Module Ob
def Ob.Facts : Prop :=
  (((0 : ℝ) < Numerics.«thr») ∧ (((0 : ℝ) < Numerics.«thp») ∧ ((Numerics.«nA» ≤ Numerics.«nP») ∧ (((0 : ℝ) ≤ Numerics.«geps») ∧ ((∀ «g» : ℕ, «g» < Numerics.«nG» → ((0 : ℝ) < (Numerics.«gn» «g»))) ∧ (∀ «a» : ℕ, «a» < Numerics.«nP» → (((0 : ℝ) < (Numerics.«Gpw» «a»)) ∧ … (the rest restates the numerics in Lean)
section
open MeasureTheory Real Finset QM Numerics
noncomputable section
namespace W

theorem ga_pos (n) : 0 < ga n := Real.exp_pos _
def gam (n : ℕ) : Space → ℝ := fun x => gn n * sg (ga n) (gx n) x
theorem trial_gam (n) : Trial (gam n) := (trial_sg (ga_pos n) _).const_mul _
def xi (a : ℕ) : Space → ℝ := lc nX (Xco a) fun b => Aprim (nA + b)
theorem trial_xi (a) : Trial (xi a) := trial_lc fun _ => Atrial _
def src (a : ℕ) : Space → ℝ := lc (vnv (Aps a)) (vco (Aps a)) fun g => Aprim a * Gt (vex (Aps a) g) (wx g) fun _ => 0
theorem vex0 (S g) : 0 ≤ vex S g := by unfold vex; split_ifs; /-> h✝ : S < nsA  ⊢ 0 ≤ 0 -/ exacts [le_rfl, wa0 g]
theorem trial_src0 (a g) : Trial (Aprim a * Gt (vex (Aps a) g) (wx g) fun _ => 0) := by
  rw [Gt_zero]; /-> ⊢ Trial (Aprim a * sg (vex (Aps a) g) (wx g)) -/ exact (Atrial a).mul_tempered (temp_sg (vex0 _ _) _)
theorem trial_src (a) : Trial (src a) := trial_lc (trial_src0 a)
def Fs (j : ℕ) : Space → ℝ := if j < nB then fun x => wfun nV wc x * xi j x else phi (j - nB)
theorem trial_phi (p) : Trial (phi p) := trial_lc Atrial
theorem trial_Fs (j) : Trial (Fs j) := by
  unfold Fs; split_ifs; /-> h✝ : j < nB  ⊢ Trial fun x => wfun nV wc x * xi j x -/ exacts [(trial_xi j).tempered_mul (temp_wfun _ _), trial_phi _]
theorem Fs_phi (p) : Fs (nB + p) = phi p := by simp [Fs]

theorem IsLin.smul {F} (h : IsLin F) (c : ℝ) {f} (hf : Trial f) : F (fun x => c * f x) = c * F f := by
  simpa using h.two c 0 hf hf

def pot (V f g : Space → ℝ) : ℝ := ∫ x, V x * (f x * g x)
theorem pot_ov (V f g) : pot V f g = ov (fun x => V x * f x) g := by simp only [pot, ov, mul_assoc]
theorem bil_pot {V : Space → ℝ} (hV : Tempered V) : IsBil (pot V) := by
  have e (f g) : pot V f g = pot V g f := by simp only [pot, mul_comm]
  exact ⟨fun {g} hg => by simpa only [e _ g, pot_ov V g] using lin_ov' (u := fun x => V x * g x) (by fun_prop), fun _ _ => e _ _⟩

theorem int_sum {n : ℕ} {c : ℕ → ℝ} {F : ℕ → Space → ℝ} {f : Space → ℝ} (hF : ∀ g, Tempered (F g)) (hf : Rapid f) :
    ∫ x, (∑ g ∈ range n, c g * F g x) * f x = ∑ g ∈ range n, c g * ∫ x, F g x * f x := by
  simp (disch := fun_prop) only [sum_mul, mul_assoc, integral_finsetSum, integral_const_mul]

theorem pot_tab (h : ∀ a < nP, ∀ k < 3, t1s (t1i a k) = Aps a ∧ t1l (t1i a k) = Apl a k) (n c a b) :
    bil nX (fun i j => if max i j < min i j then 0 else ∑ g ∈ range n, c g * ∏ k ∈ range 3, tr2 (t1i (nA + max i j) k) (t1i (nA + min i j) k) g k)
      (Xco a) (Xco b) = pot (wfun n c) (xi a) (xi b) := by
  rw [xi, xi, (bil_pot (temp_wfun n c)).ex _ _ _ _ (fun _ => Atrial _) fun _ => Atrial _]
  --> ⊢ … = ∑ i ∈ range nX, Xco a i * ∑ j ∈ range nX, Xco b j * pot (wfun n c) (Aprim (nA + i)) (Aprim (nA + j))
  refine sum_cg fun i hi => congrArg _ (sum_cg fun j hj => congrArg _ ?_)
  --> i : ℕ;  hi : i < nX;  j : ℕ;  hj : j < nX
  --> ⊢ (fun i j => if max i j < min i j then 0 else ∑ g ∈ range n, c g * ∏ k ∈ range 3, tr2 (t1i (nA + max i j) k) (t1i (nA + min i j) k) g k) i j = pot (wfun n c) (Aprim (nA + i)) (Aprim (nA + j))
  refine sym_tab (n := nX) (f := fun i j => ∑ g ∈ range n, c g * ∏ k ∈ range 3, tr2 (t1i (nA + i) k) (t1i (nA + j) k) g k)
    (g := fun i j => pot (wfun n c) (Aprim (nA + i)) (Aprim (nA + j))) (fun i hi j hj => ?_) (fun _ _ => by simp only [pot, mul_comm]) i hi j hj
  --> hi✝ : i✝ < nX;  hj✝ : j✝ < nX
  --> ⊢ ∑ g ∈ range n, c g * ∏ k ∈ range 3, tr2 (t1i (nA + i) k) (t1i (nA + j) k) g k = …
  unfold nX at hi hj
  --> hi : i < nP - nA;  hj : j < nP - nA
  refine ((int_sum (fun g => temp_sg (wa0 g) (wx g)) (trial_mul (Atrial _) (Atrial _)).rapid).trans (sum_cg fun g _ => congrArg _ ?_)).symm
  --> g : ℕ;  x✝ : g < n  ⊢ ∫ (x : Space), sg (wa g) (wx g) x * (Aprim (nA + i) * Aprim (nA + j)) x = …
  refine (triple_Gt (add_pos_of_pos_of_nonneg (add_pos (Asa_pos _) (Asa_pos _)) (wa0 g)) _ _ _ _ _).trans (prod_congr rfl fun k hk => ?_)
  --> k : ℕ;  hk : k ∈ range 3
  --> ⊢ qm_triple (Asa (Aps (nA + i))) (Asx (Aps (nA + i)) k) (Apl (nA + i) k) (Asa (Aps (nA + j))) (Asx (Aps (nA + j)) k) (Apl (nA + j) k) (wa g) (wx g k) 0 = …
  simp only [tr2, tr1, memo, tr0, h (nA + i) (by omega) k (mem_range.1 hk), h (nA + j) (by omega) k (mem_range.1 hk)]

theorem gov_eq (n a) : gov n a = ov (gam n) (Aprim a) := by
  refine (((lin_ov (Atrial a)).smul _ (trial_sg (ga_pos n) _)).trans (congrArg _ ?_)).symm
  --> ⊢ ov (sg (ga n) (gx n)) (Aprim a) = ∏ k ∈ range 3, qm_overlap (ga n) (gx n k) 0 (Asa (Aps a)) (Asx (Aps a) k) (Apl a k)
  rw [← Gt_zero]; /-> ⊢ ov (Gt (ga n) (gx n) fun x => 0) (Aprim a) = … -/ exact ov_Gt (add_pos (ga_pos n) (Asa_pos _)) _ _ _ _
theorem og_eq (n a) : ov (gam n) (xi a) = og n a := by
  rw [xi, lin_ov' (trial_gam n) _ _ _ fun _ => Atrial _]; /-> ⊢ ∑ a_1 ∈ range nX, Xco a a_1 * ov (gam n) (Aprim (nA + a_1)) = og n a -/ simp only [og, gov_eq]
theorem Sx_eq (a b) : SS Alam (xi a) (xi b) = Sx a b :=
  ((bil_SS Alam).tab (S := Ssp) (fun _ => Atrial _) (fun _ _ => Ass_eq _ _) _ _ _).symm

theorem gerr_eq (hf : 0 < ra 1 (rn 1)) (S T) : gerr S T = ∑ a ∈ range nP, if Aps a = S then ∑ b ∈ range nP,
    if Aps b = T then |Gpw a * (Gdat a b - KD 1 (src a) (src b)) * Gpw b| else 0 else 0 := by
  simp only [gerr]
  refine sum_cg fun a _ => ite_congr rfl (fun ha => sum_cg fun b _ => ite_congr rfl (fun hb => ?_) fun _ => rfl) fun _ => rfl
  --> a : ℕ;  x✝¹ : a < nP;  ha : Aps a = S;  b : ℕ;  x✝ : b < nP;  hb : Aps b = T  ⊢ (long)
  subst ha hb
  refine congrArg (fun x => |Gpw a * (Gdat a b - x) * Gpw b|) ?_
  rw [src, src, (bil_KD 1).ex _ _ _ _ (trial_src0 a) (trial_src0 b)]
  refine sum_cg fun g _ => congrArg _ (sum_cg fun h _ => congrArg _ ?_)
  --> g : ℕ;  x✝¹ : g < vnv (Aps a);  h : ℕ;  x✝ : h < vnv (Aps b)  ⊢ (long)
  rw [Aprim, Aprim, KD_Gt _ _ _ _ _ _ _ _ hf (add_pos_of_pos_of_nonneg (Asa_pos _) (vex0 _ _)) (add_pos_of_pos_of_nonneg (Asa_pos _) (vex0 _ _))]
  simp only [quart, q3, qX, kF, ksum, kterm_eq, Nat.add_zero]

theorem w_count (h : Ob.Facts) {r} (hr : Trial r) :
    ∫ x, wfun nW w2c x * r x ^ 2 ≤ eps1 * SS Alam r r + ∑ g ∈ range nG, gdd g * ov (gam g) r ^ 2 := by
  obtain ⟨⟨-, -, -, -, hn, -⟩, a, b, -⟩ := h
  --> hn : ∀ g < nG, 0 < gn g
  have A := box_ok (n := nG + nW) (c := BAc) (a := BAa) (z := BAz) (ax := BAax) (B := BAB) (far := BAfar) (cn := BAcn) (cl := BAcl)
    (fun g => by unfold BAa; split_ifs; exacts [(ga_pos g).le, wa0 _]) a.1 a.2.1 a.2.2.1 a.2.2.2.1 (fun _ _ _ => rfl) (fun _ _ => rfl) a.2.2.2.2.1 a.2.2.2.2.2
  --> A : ∀ (x : Space), 0 ≤ eps1 * Alam + ∑ g ∈ range (nG + nW), BAc g * sg (BAa g) (BAz g) x
  have B := box_ok (n := nG) (c := BEc) (a := BEa) (z := BEz) (ax := BEax) (B := BEB) (far := BEfar) (cn := BEcn) (cl := BEcl)
    (fun g => (ga_pos g).le) b.1 b.2.1 b.2.2.1 b.2.2.2.1 (fun _ _ _ => rfl) (fun _ _ => rfl) b.2.2.2.2.1 b.2.2.2.2.2
  --> B : ∀ (x : Space), 0 ≤ eps1 + ∑ g ∈ range nG, BEc g * sg (BEa g) (BEz g) x
  clear a b
  have P (g) := mul_le_mul_of_nonneg_left (poincare (ga_pos g) (gx g) hr) (show 0 ≤ gm g from (Real.exp_pos _).le)
  --> P : ∀ (g : ℕ), gm g * ∫ (x : Space), sg (ga g) (gx g) x * r x ^ 2 ≤ gm g * ((1 / (2 * ga g) * ∫ (x : Space), sg (ga g) (gx g) x * gradSq r x) + √(ga g / π) ^ 3 * ov (sg (ga g) (gx g)) r ^ 2)
  have D : ∑ g ∈ range nG, gdd g * ov (gam g) r ^ 2 = ∑ g ∈ range nG, gm g * (√(ga g / π) ^ 3 * ov (sg (ga g) (gx g)) r ^ 2) :=
    sum_cg fun g hg => by
      --> g : ℕ;  hg : g < nG
      --> ⊢ gdd g * ov (gam g) r ^ 2 = gm g * (√(ga g / π) ^ 3 * ov (sg (ga g) (gx g)) r ^ 2)
      have e : ov (gam g) r = _ := (lin_ov hr).smul _ (trial_sg (ga_pos g) _)
      --> e : ov (gam g) r = gn g * ov (sg (ga g) (gx g)) r
      have := hn g hg
      --> this : 0 < gn g
      rw [e, gdd]; /-> ⊢ gm g * √(ga g / π) ^ 3 / gn g ^ 2 * (gn g * ov (sg (ga g) (gx g)) r) ^ 2 = … -/ field_simp
  replace A (x) : wfun nW w2c x ≤ eps1 * Alam + ∑ g ∈ range nG, gm g * sg (ga g) (gx g) x := by
    have := A x
    --> this : 0 ≤ eps1 * Alam + ∑ g ∈ range (nG + nW), BAc g * sg (BAa g) (BAz g) x
    unfold BAc BAa BAz at this
    --> this : 0 ≤ eps1 * Alam + ∑ g ∈ range (nG + nW), (if g < nG then gm g else -w2c (g - nG)) * sg (if g < nG then ga g else wa (g - nG)) (fun k => if g < nG then gx g k else wx (g - nG) k) x
    rw [sum_range_add, sum_cg (n := nG) (g := fun g => gm g * sg (ga g) (gx g) x) fun g hg => by simp only [hg, if_true]] at this
    --> this : 0 ≤ eps1 * Alam + (∑ i ∈ range nG, gm i * sg (ga i) (gx i) x + ∑ x_1 ∈ range nW, (if nG + x_1 < nG then gm (nG + x_1) else -w2c (nG + x_1 - nG)) * sg (if nG + x_1 < nG then ga (nG + x_1) else wa (nG + x_1 - nG)) (fun k => if nG + x_1 < nG then gx (nG + x_1) k else wx (nG + x_1 - nG) k) x)
    simp only [show ∀ g, ¬nG + g < nG from fun g => by omega, if_false, Nat.add_sub_cancel_left, neg_mul, sum_neg_distrib] at this
    --> this : 0 ≤ eps1 * Alam + (… + -∑ x_1 ∈ range nW, w2c x_1 * sg (wa x_1) (fun k => wx x_1 k) x)
    unfold wfun; /-> ⊢ ∑ g ∈ range nW, w2c g * sg (wa g) (wx g) x ≤ eps1 * Alam + ∑ g ∈ range nG, gm g * sg (ga g) (gx g) x -/ linarith
  replace B (x) : ∑ g ∈ range nG, gm g / ga g * sg (ga g) (gx g) x ≤ eps1 := by
    have := B x
    --> this : 0 ≤ eps1 + ∑ g ∈ range nG, BEc g * sg (BEa g) (BEz g) x
    unfold BEc BEa BEz at this
    --> this : 0 ≤ eps1 + ∑ g ∈ range nG, -(gm g / ga g) * sg (ga g) (fun k => gx g k) x
    simp only [neg_mul, sum_neg_distrib] at this; /-> this : 0 ≤ eps1 + -∑ x_1 ∈ range nG, gm x_1 / ga x_1 * sg (ga x_1) (fun k => gx x_1 k) x -/ linarith
  have T (g) := temp_sg (ga_pos g).le (gx g)
  --> T : ∀ (g : ℕ), Tempered (sg (ga g) (gx g))
  obtain ⟨F, hF⟩ : ∃ F : ℕ → Space → ℝ, ∀ g, sg (ga g) (gx g) = F g := ⟨_, fun _ => rfl⟩
  simp only [hF] at A B P D T
  --> A : ∀ (x : Space), wfun nW w2c x ≤ eps1 * Alam + ∑ x_1 ∈ range nG, gm x_1 * F x_1 x
  --> B : ∀ (x : Space), ∑ x_1 ∈ range nG, gm x_1 / ga x_1 * F x_1 x ≤ eps1
  --> P : ∀ (g : ℕ), gm g * ∫ (x : Space), F g x * r x ^ 2 ≤ gm g * ((1 / (2 * ga g) * ∫ (x : Space), F g x * gradSq r x) + √(ga g / π) ^ 3 * ov (F g) r ^ 2)
  --> D : ∑ g ∈ range nG, gdd g * ov (gam g) r ^ 2 = ∑ x ∈ range nG, gm x * (√(ga x / π) ^ 3 * ov (F x) r ^ 2)
  --> T : ∀ (g : ℕ), Tempered (F g)
  have tw := temp_wfun nW w2c
  --> tw : Tempered (wfun nW w2c)
  generalize wfun nW w2c = V at *
  --> V : Space → ℝ;  A : ∀ (x : Space), V x ≤ eps1 * Alam + ∑ x_1 ∈ range nG, gm x_1 * F x_1 x
  --> tw : Tempered V
  --> ⊢ ∫ (x : Space), V x * r x ^ 2 ≤ eps1 * SS Alam r r + ∑ g ∈ range nG, gdd g * ov (gam g) r ^ 2
  have i1 := integral_mono (μ := volume) (f := fun x => V x * r x ^ 2) (g := fun x => eps1 * Alam * r x ^ 2 + (∑ g ∈ range nG, gm g * F g x) * r x ^ 2)
    (by fun_prop) (by fun_prop) fun x => by simpa only [add_mul] using mul_le_mul_of_nonneg_right (A x) (sq_nonneg (r x))
  --> i1 : ∫ (x : Space), V x * r x ^ 2 ≤ ∫ (x : Space), eps1 * Alam * r x ^ 2 + (∑ g ∈ range nG, gm g * F g x) * r x ^ 2
  have i2 := integral_mono (μ := volume) (f := fun x => (∑ g ∈ range nG, gm g / ga g * F g x) * gradSq r x) (g := fun x => eps1 * gradSq r x)
    (by fun_prop) (by fun_prop) fun x => mul_le_mul_of_nonneg_right (B x) (by unfold gradSq; /-> x : Space  ⊢ 0 ≤ ∑ k, pd (unit k) r x ^ 2 -/ positivity)
  --> i2 : ∫ (x : Space), (∑ g ∈ range nG, gm g / ga g * F g x) * gradSq r x ≤ ∫ (x : Space), eps1 * gradSq r x
  rw [integral_add (by fun_prop) (by fun_prop)] at i1
  --> i1 : ∫ (x : Space), V x * r x ^ 2 ≤ (∫ (a : Space), eps1 * Alam * r a ^ 2) + ∫ (a : Space), (∑ g ∈ range nG, gm g * F g a) * r a ^ 2
  rw [int_sum T (by fun_prop), integral_const_mul] at i1 i2
  --> i1 : ∫ (x : Space), V x * r x ^ 2 ≤ (eps1 * Alam * ∫ (a : Space), r a ^ 2) + ∑ g ∈ range nG, gm g * ∫ (x : Space), F g x * r x ^ 2
  --> i2 : ∑ g ∈ range nG, gm g / ga g * ∫ (x : Space), F g x * gradSq r x ≤ eps1 * ∫ (a : Space), gradSq r a
  have i3 := sum_le_sum (s := range nG) fun g _ => P g
  --> i3 : ∑ i ∈ range nG, gm i * ∫ (x : Space), F i x * r x ^ 2 ≤ ∑ i ∈ range nG, gm i * ((1 / (2 * ga i) * ∫ (x : Space), F i x * gradSq r x) + √(ga i / π) ^ 3 * ov (F i) r ^ 2)
  simp only [mul_add, sum_add_distrib, show ∀ m a I : ℝ, m * (1 / (2 * a) * I) = m / a * I / 2 from fun _ _ _ => by ring, ← sum_div] at i3
  --> i3 : … ≤ (∑ i ∈ range nG, gm i / ga i * ∫ (x : Space), F i x * gradSq r x) / 2 + ∑ x ∈ range nG, gm x * (√(ga x / π) ^ 3 * ov (F x) r ^ 2)
  rw [D, SS, form₁_self (by fun_prop) hr, integral_const_mul]; /-> ⊢ ∫ (x : Space), V x * r x ^ 2 ≤ eps1 * ((∫ (x : Space), gradSq r x) / 2 + Alam * ∫ (a : Space), r a ^ 2) + ∑ x ∈ range nG, gm x * (√(ga x / π) ^ 3 * ov (F x) r ^ 2) -/ linarith

theorem A1m_eq (i j) : A1m i j = 1 / TT * (Arm i j + bil nB Ksym (og (nG + i)) (og (nG + j))) := by
  refine sym_tab' (f := fun i j => 1 / TT * (Arm i j + bil nB Ksym (og (nG + i)) (og (nG + j)))) (fun _ _ => rfl) (fun i j => ?_) i j
  --> ⊢ … = 1 / TT * (Arm j i + bil nB Ksym (og (nG + j)) (og (nG + i)))
  congr 2
  --> ⊢ Arm i j = Arm j i
  · rw [Arm, Arm, max_comm, min_comm]
  --> ⊢ bil nB Ksym (og (nG + i)) (og (nG + j)) = bil nB Ksym (og (nG + j)) (og (nG + i))
  · simp only [bil, mul_sum]; rw [sum_comm]
    --> ⊢ ∑ y ∈ range nB, ∑ x ∈ range nB, og (nG + i) x * (og (nG + j) y * Ksym x y) = ∑ x ∈ range nB, ∑ i_1 ∈ range nB, og (nG + j) x * (og (nG + i) i_1 * Ksym x i_1)
    exact sum_cg fun a _ => sum_cg fun b _ => by rw [Ksym, Ksym, max_comm, min_comm]; /-> a : ℕ;  x✝¹ : a < nB;  b : ℕ;  x✝ : b < nB  ⊢ og (nG + i) b * (og (nG + j) a * Kdat (max a b) (min a b)) = og (nG + j) a * (og (nG + i) b * Kdat (max a b) (min a b)) -/ ring

theorem ob_main (hR : Rad.Facts) (h : Ob.Facts) {u} (hu : Trial u) (y : ℕ → ℝ) :
    2 * ∑ n ∈ range nZ, y n * (ov (gam (nG + n)) u - ∑ p ∈ range nM, Ox0 n p * ov (phi p) u) -
      quad nZ (fun i j => Arm i j + bil nB Ksym (og (nG + i)) (og (nG + j))) y ≤
    SS Alam u u - (∫ x, wfun nW wf x * u x ^ 2) + quad nM Bdat fun p => ov (phi p) u := by
  have ⟨⟨t1, t2, hA, _, hn, hs⟩, _, _, gs, tr, ge, ht, s1, s2, pE, p1, fO, p2, _⟩ := h
  --> t1 : 0 < thr;  t2 : 0 < thp;  hA : nA ≤ nP;  left✝² : 0 ≤ geps;  hn : ∀ g < nG, 0 < gn g
  --> hs : ∀ a < nP, 0 < Gpw a ∧ Aps a < Ansh ∧ if a < nA then Aps a < nsA else nsA ≤ Aps a
  --> gs : ∀ a < nP, ∀ b < nP, Gdat a b = Gdat b a
  --> tr : (∀ k < tri Ansh, tp k < Ansh ∧ tq k < Ansh) ∧ ∀ a < Ansh, ∀ b < Ansh, tt a b < tri Ansh ∧ tt a b = tt b a ∧ (tp (tt a b) = a ∧ tq (tt a b) = b ∨ tp (tt a b) = b ∧ tq (tt a b) = a)
  --> ge : ∀ k < tri Ansh, gerr (tp k) (tq k) ≤ geps
  --> ht : ∀ a < nP, ∀ k < 3, t1s (t1i a k) = Aps a ∧ t1l (t1i a k) = Apl a k
  --> s1 : psd nB fun a b => (if a = b then 1 else 0) - Sx a b
  --> s2 : psd nB fun a b => Sx a b - if a = b then 1 / 2 else 0
  --> pE : psd (nB + nB) fun i j => if i < nB then if j < nB then Edat i j else if i = j - nB then 1 else 0 else if j < nB then if j = i - nB then 1 else 0 else Ksym (i - nB) (j - nB)
  --> p1 : psd (nB + nM) fun i j => ((if i < nB then if j < nB then Sx i j - V1x i j else 0 else if j < nB then 0 else Bdat (i - nB) (j - nB)) + 2 * ∑ k ∈ range nM, Y2d i k * if j < nB then -OF (nB + k) j else if j - nB = k then 1 else 0) - 1 / thr * YGY i j - WEW i j
  --> fO : ∀ i < nG + nZ, ∀ k < nB, 0 < xOb i ∧ xOn i k ≤ 1125899906842624 ∧ |qsc (og i k) (xOb i) - ↑(xOn i k)| ≤ 1
  --> p2 : psd (nG + nZ) fun i j => (if i < nG then if i = j then 1 / gdd i else 0 else if j < nG then 0 else Arm (i - nG) (j - nG)) - 1 / thp * G2m i j
  --> right✝ : True
  have eP : nP = nA + nX := by unfold nX; /-> ⊢ nP = nA + (nP - nA) -/ omega
  have nl (g) : ¬nA + g < nA := by omega
  have eOF (i j) : ov (Fs i) (xi j) = OF i j := by
    unfold Fs OF; split_ifs
    --> h✝ : i < nB  ⊢ ov (fun x => wfun nV wc x * xi i x) (xi j) = Vcx i j
    · rw [← pot_ov]; /-> ⊢ pot (wfun nV wc) (xi i) (xi j) = Vcx i j -/ exact (pot_tab ht nV wc i j).symm
    --> h✝ : ¬i < nB  ⊢ ov (phi (i - nB)) (xi j) = ∑ a ∈ range nA, Agu (i - nB) a * Oph j a
    · rw [phi, xi, bil_ov.ex _ _ _ _ Atrial fun _ => Atrial _]; /-> ⊢ ∑ i_1 ∈ range nA, Agu (i - nB) i_1 * ∑ j_1 ∈ range nX, Xco j j_1 * ov (Aprim i_1) (Aprim (nA + j_1)) = … -/ simp only [Oph, Aov_eq]
  have eF (j) : Fs j = lc nP (Cf j) src := by
    ext x
    --> x : Space  ⊢ Fs j x = lc nP (Cf j) src x
    rw [lc, eP, sum_range_add]; unfold Fs Cf
    --> ⊢ (if j < nB then fun x => wfun nV wc x * xi j x else phi (j - nB)) x = ∑ x_1 ∈ range nA, (if j < nB then if x_1 < nA then 0 else Xco j (x_1 - nA) else if x_1 < nA then Agu (j - nB) x_1 else 0) * src x_1 x + ∑ x_1 ∈ range nX, (if j < nB then if nA + x_1 < nA then 0 else Xco j (nA + x_1 - nA) else if nA + x_1 < nA then Agu (j - nB) (nA + x_1) else 0) * src (nA + x_1) x
    by_cases hj : j < nB <;> simp only [hj, nl, if_true, if_false, Nat.add_sub_cancel_left, zero_mul, sum_const_zero, add_zero]
    --> hj : j < nB
    --> ⊢ wfun nV wc x * xi j x = ∑ x_1 ∈ range nA, (if x_1 < nA then 0 else Xco j (x_1 - nA)) * src x_1 x + ∑ x_1 ∈ range nX, Xco j x_1 * src (nA + x_1) x
    · rw [sum_eq_zero fun a ha => by simp [mem_range.1 ha], zero_add, xi, lc, mul_sum]
      --> ⊢ ∑ i ∈ range nX, wfun nV wc x * (Xco j i * Aprim (nA + i) x) = ∑ x_1 ∈ range nX, Xco j x_1 * src (nA + x_1) x
      refine sum_cg fun a ha => ?_
      --> a : ℕ;  ha : a < nX  ⊢ wfun nV wc x * (Xco j a * Aprim (nA + a) x) = Xco j a * src (nA + a) x
      have := (hs (nA + a) (by omega)).2.2
      --> this : if nA + a < nA then Aps (nA + a) < nsA else nsA ≤ Aps (nA + a)
      rw [if_neg (nl a), ← not_lt] at this
      --> this : ¬Aps (nA + a) < nsA
      simp only [src, lc, vnv, vco, vex, this, if_false, Gt_zero, wfun, Pi.mul_apply, sum_mul, mul_sum]; /-> ⊢ ∑ i ∈ range nV, wc i * sg (wa i) (wx i) x * (Xco j a * Aprim (nA + a) x) = ∑ i ∈ range nV, Xco j a * (wc i * (Aprim (nA + a) x * sg (wa i) (wx i) x)) -/ sums
    --> hj : ¬j < nB
    --> ⊢ phi (j - nB) x = ∑ x_1 ∈ range nA, (if x_1 < nA then Agu (j - nB) x_1 else 0) * src x_1 x
    · refine sum_cg fun a ha => ?_
      --> a : ℕ;  ha : a < nA  ⊢ Agu (j - nB) a * Aprim a x = (if a < nA then Agu (j - nB) a else 0) * src a x
      have := (hs a (by omega)).2.2
      --> this : if a < nA then Aps a < nsA else nsA ≤ Aps a
      rw [if_pos ha] at this
      --> this : Aps a < nsA
      simp [src, lc, vnv, vco, vex, this, ha, Gt_zero, sg]
  obtain ⟨r1, gr1⟩ := green_KD hR (.inl rfl)
  --> r1 : 0 < ra 1 (rn 1)
  --> gr1 : ∀ (F u : Space → ℝ), Trial F → Trial u → 2 * ov F u ≤ SS Alam u u + KD 1 F F
  obtain ⟨r2, gr2⟩ := green_KD hR (.inr rfl)
  --> r2 : 0 < ra 2 (rn 2)
  --> gr2 : ∀ (F u : Space → ℝ), Trial F → Trial u → 2 * ov F u ≤ SS Alam u u + KD 2 F F
  have err : ∀ a < nP, ∀ b < nP, |Gpw a * (Gdat a b - KD 1 (src a) (src b)) * Gpw b| ≤ geps := by
    have k : ∀ a < nP, ∀ b < nP, |Gpw a * (Gdat a b - KD 1 (src a) (src b)) * Gpw b| ≤ gerr (Aps a) (Aps b) := by
      intro a ha b hb
      --> a : ℕ;  ha : a < nP;  b : ℕ;  hb : b < nP
      rw [gerr_eq r1]
      --> ⊢ … ≤ ∑ a_1 ∈ range nP, if Aps a_1 = Aps a then ∑ b_1 ∈ range nP, if Aps b_1 = Aps b then |Gpw a_1 * (Gdat a_1 b_1 - KD 1 (src a_1) (src b_1)) * Gpw b_1| else 0 else 0
      refine le_trans ?_ (single_le_sum (fun _ _ => by positivity) (mem_range.2 ha))
      --> ⊢ … ≤ if Aps a = Aps a then ∑ b_1 ∈ range nP, if Aps b_1 = Aps b then |Gpw a * (Gdat a b_1 - KD 1 (src a) (src b_1)) * Gpw b_1| else 0 else 0
      rw [if_pos rfl]
      --> ⊢ |Gpw a * (Gdat a b - KD 1 (src a) (src b)) * Gpw b| ≤ ∑ b_1 ∈ range nP, if Aps b_1 = Aps b then |Gpw a * (Gdat a b_1 - KD 1 (src a) (src b_1)) * Gpw b_1| else 0
      refine le_trans ?_ (single_le_sum (fun _ _ => by positivity) (mem_range.2 hb))
      --> ⊢ … ≤ if Aps b = Aps b then |Gpw a * (Gdat a b - KD 1 (src a) (src b)) * Gpw b| else 0
      rw [if_pos rfl]
    intro a ha b hb
    --> a : ℕ;  ha : a < nP;  b : ℕ;  hb : b < nP
    obtain ⟨l, -, e⟩ := tr.2 _ (hs a ha).2.1 _ (hs b hb).2.1
    --> l : tt (Aps a) (Aps b) < tri Ansh
    --> e : tp (tt (Aps a) (Aps b)) = Aps a ∧ tq (tt (Aps a) (Aps b)) = Aps b ∨ tp (tt (Aps a) (Aps b)) = Aps b ∧ tq (tt (Aps a) (Aps b)) = Aps a
    have := ge _ l
    --> this : gerr (tp (tt (Aps a) (Aps b))) (tq (tt (Aps a) (Aps b))) ≤ geps
    rcases e with e | e <;> rw [e.1, e.2] at this
    --> this : gerr (Aps a) (Aps b) ≤ geps
    --> e : tp (tt (Aps a) (Aps b)) = Aps a ∧ tq (tt (Aps a) (Aps b)) = Aps b
    · exact (k a ha b hb).trans this
    --> this : gerr (Aps b) (Aps a) ≤ geps
    --> e : tp (tt (Aps a) (Aps b)) = Aps b ∧ tq (tt (Aps a) (Aps b)) = Aps a
    · refine le_of_eq_of_le ?_ ((k b hb a ha).trans this)
      --> ⊢ |Gpw a * (Gdat a b - KD 1 (src a) (src b)) * Gpw b| = |Gpw b * (Gdat b a - KD 1 (src b) (src a)) * Gpw a|
      rw [gs a ha b hb, (bil_KD 1).c (trial_src a) (trial_src b)]; congr 1; /-> ⊢ Gpw a * (Gdat b a - KD 1 (src b) (src a)) * Gpw b = Gpw b * (Gdat b a - KD 1 (src b) (src a)) * Gpw a -/ ring
  have up (x) : KD 1 (lc nP x src) (lc nP x src) ≤ quad nP Gup x := by
    have : 0 ≤ quad _ _ _ := psd_near (n := nP) (a := fun _ => geps) (b := fun _ => 1) (A := fun a b => if a = b then nP * geps else 0)
      (B := fun a b => Gpw a * (Gdat a b - KD 1 (src a) (src b)) * Gpw b + if a = b then nP * geps else 0)
      (fun a ha b hb => by simpa only [add_sub_cancel_right, mul_one] using err a ha b hb)
      (fun x => le_of_eq (sum_eq_zero fun _ _ => sum_eq_zero fun _ _ => by
        --> x✝³ : ℕ;  x✝² : x✝³ ∈ range nP;  x✝¹ : ℕ;  x✝ : x✝¹ ∈ range nP
        --> ⊢ x x✝³ * (fun i j => (if i = j then ↑nP * geps else 0) - if i = j then (geps * ∑ k ∈ range nP, 1 + 1 * ∑ k ∈ range nP, geps) / 2 else 0) x✝³ x✝¹ * x x✝¹ = 0
        simp only [sum_const, card_range, nsmul_eq_mul]; split_ifs <;> ring).symm) fun a => x a / Gpw a
    --> this : 0 ≤ quad nP (fun a b => Gpw a * (Gdat a b - KD 1 (src a) (src b)) * Gpw b + if a = b then ↑nP * geps else 0) fun i => x i / Gpw i
    rw [(bil_KD 1).qd _ _ trial_src, ← sub_nonneg, ← quad_sub]
    --> ⊢ 0 ≤ quad nP (fun i j => Gup i j - KD 1 (src i) (src j)) x
    refine this.trans_eq (sum_cg fun a ha => sum_cg fun b hb => ?_)
    --> a : ℕ;  ha : a < nP;  b : ℕ;  hb : b < nP
    --> ⊢ (fun i => x i / Gpw i) a * (fun a b => Gpw a * (Gdat a b - KD 1 (src a) (src b)) * Gpw b + if a = b then ↑nP * geps else 0) a b * (fun i => x i / Gpw i) b = x a * … a b * x b
    have := (hs a ha).1; have := (hs b hb).1
    --> this✝ : 0 < Gpw a;  this : 0 < Gpw b
    simp only [Gup]; split_ifs with e
    --> e : a = b
    --> ⊢ x a / Gpw a * (… + ↑nP * geps) * (x b / Gpw b) = x a * (Gdat a b + ↑nP * geps / Gpw a ^ 2 - KD 1 (src a) (src b)) * x b
    · subst e; field_simp; /-> hb : a < nP;  this : 0 < Gpw a  ⊢ x a ^ 2 * (Gpw a ^ 2 * (Gdat a a - KD 1 (src a) (src a)) + ↑nP * geps) = x a ^ 2 * (Gpw a ^ 2 * Gdat a a + ↑nP * geps - Gpw a ^ 2 * KD 1 (src a) (src a)) -/ ring
    --> e : ¬a = b
    --> ⊢ x a / Gpw a * (… + 0) * (x b / Gpw b) = x a * (Gdat a b + 0 - KD 1 (src a) (src b)) * x b
    · field_simp; /-> ⊢ x a * … * x b = x a * Gpw a * Gpw b * x b * … -/ ring
  have h1 : GreenLE Alam (nB + nM) Fs fun i j => G1m i j + ∑ a ∈ range nB, ov (Fs i) (xi a) * ov (Fs j) (xi a) := by
    intro y u hu
    --> hu✝ : Trial u✝  ⊢ 2 * ov (lc (nB + nM) y Fs) u ≤ SS Alam u u + quad (nB + nM) (fun i j => …) y
    refine (gr1 _ u (trial_lc trial_Fs) hu).trans (add_le_add le_rfl ?_)
    --> ⊢ KD 1 (lc (nB + nM) y Fs) (lc (nB + nM) y Fs) ≤ …
    simp only [eOF, G1m, sub_add_cancel]
    --> ⊢ KD 1 (lc (nB + nM) y Fs) (lc (nB + nM) y Fs) ≤ quad (nB + nM) (fun i j => G1f i j) y
    rw [show lc (nB + nM) y Fs = lc nP (mv (nB + nM) Cf y) src by
      ext x; simp only [lc, eF, mv, mul_sum, sum_mul]; rw [sum_comm]; /-> x : Space  ⊢ ∑ y_1 ∈ range nP, ∑ x_1 ∈ range (nB + nM), y x_1 * (Cf x_1 y_1 * src y_1 x) = ∑ a ∈ range nP, ∑ i ∈ range (nB + nM), y i * Cf i a * src a x -/ sums]
    --> ⊢ KD 1 (lc nP (mv (nB + nM) Cf y) src) (lc nP (mv (nB + nM) Cf y) src) ≤ quad (nB + nM) (fun i j => G1f i j) y
    exact (up _).trans_eq (quad_mv _ _ Gup Cf y).symm
  have eG (i j) : gn i * (gn j * kF 2 (rn 2 + 1) (ga i) (ga j) (gd2 i j) 0) = KD 2 (gam i) (gam j) := by
    have e1 : KD 2 (gam i) (gam j) = _ := ((bil_KD 2).l (trial_gam j)).smul _ (trial_sg (ga_pos i) _)
    --> e1 : KD 2 (gam i) (gam j) = gn i * KD 2 (sg (ga i) (gx i)) (gam j)
    have e2 : KD 2 _ (gam j) = _ := ((bil_KD 2).r (trial_sg (ga_pos i) (gx i))).smul _ (trial_sg (ga_pos j) _)
    --> e2 : KD 2 (sg (ga i) (gx i)) (gam j) = gn j * KD 2 (sg (ga i) (gx i)) (sg (ga j) (gx j))
    have e3 (n) : sg (ga n) (gx n) = Gt (ga n) (gx n) (fun _ => 0) * Gt 0 (gx n) fun _ => 0 := by ext x; /-> x : Space  ⊢ sg (ga n) (gx n) x = ((Gt (ga n) (gx n) fun x => 0) * Gt 0 (gx n) fun x => 0) x -/ simp [Gt_zero, sg]
    --> e3 : ∀ (n : ℕ), sg (ga n) (gx n) = (Gt (ga n) (gx n) fun x => 0) * Gt 0 (gx n) fun x => 0
    rw [e1, e2, e3, e3, KD_Gt _ _ _ _ _ _ _ _ r2 (by simpa using ga_pos i) (by simpa using ga_pos j), quart_s]
    --> ⊢ … = gn i * (gn j * (rexp (-(ga i * 0 / (ga i + 0)) * ∑ k ∈ range 3, (gx i k - gx i k) ^ 2) * rexp (-(ga j * 0 / (ga j + 0)) * ∑ k ∈ range 3, (gx j k - gx j k) ^ 2) * kF 2 (rn 2 + 1) (ga i + 0) (ga j + 0) (∑ k ∈ range 3, (qcen (ga i) (gx i k) 0 (gx i k) - qcen (ga j) (gx j k) 0 (gx j k)) ^ 2) 0))
    simp [qcen, (ga_pos _).ne', gd2]
  have h2 : GreenLE Alam (nG + nZ) gam fun i j => G2m i j + ∑ a ∈ range nB, ov (gam i) (xi a) * ov (gam j) (xi a) := by
    intro y u hu
    --> hu✝ : Trial u✝  ⊢ 2 * ov (lc (nG + nZ) y gam) u ≤ SS Alam u u + quad (nG + nZ) (fun i j => …) y
    refine (gr2 _ u (trial_lc trial_gam) hu).trans (add_le_add le_rfl ?_)
    --> ⊢ KD 2 (lc (nG + nZ) y gam) (lc (nG + nZ) y gam) ≤ …
    rw [(bil_KD 2).qd _ _ trial_gam]
    --> ⊢ quad (nG + nZ) (fun i j => KD 2 (gam i) (gam j)) y ≤ …
    have er (i) (hi : i < nG + nZ) (j) (hj : j < nG + nZ) :
        |G2f i j + ∑ a ∈ range nB, og i a * og j a - KD 2 (gam i) (gam j)| ≤ nB / 70368744177664 * xOb i * xOb j := by
      refine le_of_eq_of_le (congrArg _ ?_) ((fx_dot (fO i hi) (fO j hj)).trans_eq (by ring))
      --> ⊢ … = ∑ i_1 ∈ range nB, og i i_1 * og j i_1 - xOb i * xOb j * qdot nB (∑ i_1 ∈ range nB, mulhi (xOn i i_1) (xOn j i_1)) (∑ i_1 ∈ range nB, xOn i i_1) (∑ i ∈ range nB, xOn j i)
      rw [G2f, eG, xOs, xOs]; /-> ⊢ KD 2 (gam i) (gam j) - xOb i * xOb j * qdot nB (∑ k ∈ range nB, mulhi (xOn i k) (xOn j k)) (∑ k ∈ range nB, xOn i k) (∑ k ∈ range nB, xOn j k) + ∑ a ∈ range nB, og i a * og j a - KD 2 (gam i) (gam j) = … -/ ring
    refine quad_le (psd_near (a := fun i => nB / 70368744177664 * xOb i) (b := xOb)
      (A := fun i j => if i = j then nB / 70368744177664 * xOb i * xOS else 0) (fun i hi j hj => ?_)
      fun x => le_of_eq (sum_eq_zero fun _ _ => sum_eq_zero fun _ _ => by
        --> x : ℕ → ℝ;  x✝³ : ℕ;  x✝² : x✝³ ∈ range (nG + nZ);  x✝¹ : ℕ;  x✝ : x✝¹ ∈ range (nG + nZ)
        --> ⊢ x x✝³ * (fun i j => (if i = j then ↑nB / 70368744177664 * xOb i * xOS else 0) - if i = j then (↑nB / 70368744177664 * xOb i * ∑ k ∈ range (nG + nZ), xOb k + xOb i * ∑ k ∈ range (nG + nZ), ↑nB / 70368744177664 * xOb k) / 2 else 0) x✝³ x✝¹ * x x✝¹ = 0
        simp only [← mul_sum, xOS]; split_ifs <;> ring).symm) y
    --> i : ℕ;  hi : i < nG + nZ;  j : ℕ;  hj : j < nG + nZ
    --> ⊢ |… - KD 2 (gam i) (gam j) - if i = j then ↑nB / 70368744177664 * xOb i * xOS else 0| ≤ ↑nB / 70368744177664 * xOb i * xOb j
    simp only [G2m, og_eq, G2a, G2aL]; rw [if_neg (by omega)]
    --> ⊢ |(G2f (max i j) (min i j) + …) + ∑ x ∈ range nB, og i x * og j x - KD 2 (gam i) (gam j) - if i = j then ↑nB / 70368744177664 * xOb i * xOS else 0| ≤ …
    rcases le_total j i with l | l
    --> l : j ≤ i
    · exact le_of_eq_of_le (congrArg _ (by rw [max_eq_left l, min_eq_right l]; ring)) (er i hi j hj)
    --> l : i ≤ j
    · refine le_of_eq_of_le (congrArg _ ?_) ((er j hj i hi).trans_eq (by ring))
      --> ⊢ (… - …) = G2f j i + ∑ a ∈ range nB, og j a * og i a - KD 2 (gam j) (gam i)
      rw [max_eq_right l, min_eq_left l, (bil_KD 2).c (trial_gam i) (trial_gam j), sum_cg fun a _ => mul_comm (og i a) (og j a)]; /-> ⊢ ((G2f j i + …) + ∑ i_1 ∈ range nB, og j i_1 * og i i_1 - KD 2 (gam j) (gam i) - …) = … -/ ring
  have := one_body (L := Alam) (nb := nB) (ξ := xi) ⟨trial_xi, by simpa only [Sx_eq] using s1, by simpa only [Sx_eq] using s2⟩
    (Q := fun u => ∫ x, wfun nW wf x * u x ^ 2) (Vm := V1x) trial_Fs trial_gam (ε := eps1) t1 t2 (by unfold thp; ring) (d := gdd)
    (fun g hg => by have := hn g hg; have := ga_pos g; unfold gdd gm; positivity) (fun c r hr => by
      --> c : ℕ → ℝ;  r : Space → ℝ;  hr : Trial r
      --> ⊢ ∫ (x : Space), wfun nW wf x * (fun z => 1 * r z + 1 * lc nB c xi z) x ^ 2 ≤ quad nB V1x c + 2 * ∑ a ∈ range nB, c a * ov (Fs a) r + (eps1 * SS Alam r r + ∑ g ∈ range nG, gdd g * ov (gam g) r ^ 2)
      refine le_trans ?_ (add_le_add le_rfl (w_count h hr))
      --> ⊢ … ≤ … + ∫ (x : Space), wfun nW w2c x * r x ^ 2
      have e1 : quad nB V1x c = pot (wfun nW w1c) (lc nB c xi) (lc nB c xi) := by
        rw [(bil_pot (temp_wfun _ _)).qd _ _ trial_xi]; /-> ⊢ quad nB V1x c = quad nB (fun i j => pot (wfun nW w1c) (xi i) (xi j)) c -/ exact quad_cg (fun a _ b _ => pot_tab ht nW w1c a b) c
      have e2 : ∑ a ∈ range nB, c a * ov (Fs a) r = pot (wfun nV wc) (lc nB c xi) r :=
        (((bil_pot (temp_wfun _ _)).l hr _ _ _ trial_xi).trans (sum_cg fun a ha => by simp only [Fs, ha, if_true, pot_ov])).symm
      have t : Trial (lc nB c xi) := trial_lc trial_xi
      rw [e1, e2]; generalize lc nB c xi = f at t ⊢
      --> f : Space → ℝ;  t : Trial f
      --> ⊢ ∫ (x : Space), wfun nW wf x * (fun z => 1 * r z + 1 * f z) x ^ 2 ≤ pot (wfun nW w1c) f f + 2 * pot (wfun nV wc) f r + …
      have I (n c) {g : Space → ℝ} (hg : Rapid g) : Integrable fun x => wfun n c x * g x := ((temp_wfun n c).weight.mul_rapid hg).integrable
      have J := (HI.add ⟨I nW w1c (g := fun x => f x * f x) (by fun_prop), rfl⟩ (HI.mul ⟨I nV wc (g := fun x => f x * r x) (by fun_prop), rfl⟩ 2)).add
        ⟨I nW w2c (g := fun x => r x ^ 2) (by fun_prop), rfl⟩
      --> J : HI (fun p => wfun nW w1c p * (f p * f p) + 2 * (wfun nV wc p * (f p * r p)) + wfun nW w2c p * r p ^ 2) (((∫ (p : Space), wfun nW w1c p * (f p * f p)) + 2 * ∫ (p : Space), wfun nV wc p * (f p * r p)) + ∫ (p : Space), wfun nW w2c p * r p ^ 2)
      refine (integral_mono_ae (I _ _ (by fun_prop)) J.1 ?_).trans_eq J.2
      --> ⊢ (fun x => …) ≤ᵐ[volume] fun p => wfun nW w1c p * (f p * f p) + 2 * (wfun nV wc p * (f p * r p)) + wfun nW w2c p * r p ^ 2
      filter_upwards [dw_le hR] with x hx
      --> x : Space;  hx : |wfun nW wf x - wfun nV wc x| ≤ wfun nW (fun g => wdq g ^ 2) x
      --> ⊢ wfun nW wf x * (1 * r x + 1 * f x) ^ 2 ≤ wfun nW w1c x * (f x * f x) + 2 * (wfun nV wc x * (f x * r x)) + wfun nW w2c x * r x ^ 2
      have k (s : ℝ) (hs : s ^ 2 = 1) : wfun nW wf x * f x ^ 2 + wfun nW wcz x * r x ^ 2 + wfun nW (fun g => wdq g ^ 2) x * (r x ^ 2 + 2 * s * f x * r x) ≤
          wfun nW w1c x * f x ^ 2 + wfun nW w2c x * r x ^ 2 := by
        simp only [wfun, sum_mul, ← sum_add_distrib]
        --> ⊢ ∑ x_1 ∈ range nW, (wf x_1 * sg (wa x_1) (wx x_1) x * f x ^ 2 + wcz x_1 * sg (wa x_1) (wx x_1) x * r x ^ 2 + wdq x_1 ^ 2 * sg (wa x_1) (wx x_1) x * (r x ^ 2 + 2 * s * f x * r x)) ≤ ∑ x_1 ∈ range nW, (w1c x_1 * sg (wa x_1) (wx x_1) x * f x ^ 2 + w2c x_1 * sg (wa x_1) (wx x_1) x * r x ^ 2)
        refine sum_le_sum fun g _ => sub_nonneg.1 ?_
        --> g : ℕ;  x✝ : g ∈ range nW
        --> ⊢ 0 ≤ w1c g * sg (wa g) (wx g) x * f x ^ 2 + w2c g * sg (wa g) (wx g) x * r x ^ 2 - (wf g * sg (wa g) (wx g) x * f x ^ 2 + wcz g * sg (wa g) (wx g) x * r x ^ 2 + wdq g ^ 2 * sg (wa g) (wx g) x * (r x ^ 2 + 2 * s * f x * r x))
        refine le_of_le_of_eq (b := wdq g ^ 2 * sg (wa g) (wx g) x / Real.exp (wkl g) * (f x - s * (Real.exp (wkl g) * r x)) ^ 2) (by unfold sg; positivity) ?_
        --> ⊢ wdq g ^ 2 * sg (wa g) (wx g) x / rexp (wkl g) * (f x - s * (rexp (wkl g) * r x)) ^ 2 = …
        rw [sub_sq, mul_pow s, hs]; unfold w1c w2c; field_simp; /-> ⊢ wdq g ^ 2 * sg (wa g) (wx g) x * (f x * (f x - rexp (wkl g) * 2 * s * r x) + rexp (wkl g) ^ 2 * r x ^ 2) = sg (wa g) (wx g) x * (f x ^ 2 * (rexp (wkl g) * wf g + wdq g ^ 2) + rexp (wkl g) * r x ^ 2 * (wcz g + wdq g ^ 2 * (1 + rexp (wkl g))) - rexp (wkl g) * (f x ^ 2 * wf g + r x ^ 2 * wcz g + wdq g ^ 2 * r x * (r x + f x * 2 * s))) -/ ring
      have e : wfun nW wcz x = wfun nV wc x := by simp only [wfun, wcz, ite_mul, zero_mul, sum_lt hR.1.2.1]
      rw [e] at k
      --> k : ∀ (s : ℝ), s ^ 2 = 1 → wfun nW wf x * f x ^ 2 + wfun nV wc x * r x ^ 2 + … ≤ …
      obtain ⟨a, b⟩ := abs_le.1 hx
      --> a : -wfun nW (fun g => wdq g ^ 2) x ≤ wfun nW wf x - wfun nV wc x
      --> b : wfun nW wf x - wfun nV wc x ≤ wfun nW (fun g => wdq g ^ 2) x
      have c := mul_le_mul_of_nonneg_right b (sq_nonneg (r x))
      --> e1 : quad nB V1x c✝ = pot (wfun nW w1c) (lc nB c✝ xi) (lc nB c✝ xi)
      --> e2 : ∑ a ∈ range nB, c✝ a * ov (Fs a) r = pot (wfun nV wc) (lc nB c✝ xi) r
      --> c : (wfun nW wf x - wfun nV wc x) * r x ^ 2 ≤ wfun nW (fun g => wdq g ^ 2) x * r x ^ 2
      rcases le_total 0 (f x * r x) with p | p
      --> p : 0 ≤ f x * r x
      · linarith [k 1 (by simp), mul_le_mul_of_nonneg_right b p]
      --> p : f x * r x ≤ 0
      · linarith [k (-1) (by simp), mul_le_mul_of_nonpos_right a p])
    (Ar := Arm) (E := Edat) (K := Ksym) (B := Bdat) (Y := Y2d) (X := Xid) h1 h2 p2 pE (by simp only [Sx_eq, eOF]; exact p1) hu y
  --> this : 2 * ∑ n ∈ range nZ, y n * (ov (gam (nG + n)) u - ∑ p ∈ range nM, (∑ a ∈ range nB, ov (gam (nG + n)) (xi a) * Xid p a) * ov (Fs (nB + p)) u) - quad nZ (fun i j => Arm i j + bil nB Ksym (fun a => ov (gam (nG + i)) (xi a)) fun a => ov (gam (nG + j)) (xi a)) y ≤ (SS Alam u u - ∫ (x : Space), wfun nW wf x * u x ^ 2) + quad nM Bdat fun p => ov (Fs (nB + p)) u
  simp only [og_eq, Fs_phi] at this
  --> this : 2 * ∑ x ∈ range nZ, y x * (ov (gam (nG + x)) u - ∑ x_1 ∈ range nM, (∑ x_2 ∈ range nB, og (nG + x) x_2 * Xid x_1 x_2) * ov (phi x_1) u) - quad nZ (fun i j => Arm i j + bil nB Ksym (fun a => og (nG + i) a) fun a => og (nG + j) a) y ≤ … + quad nM Bdat fun p => ov (phi p) u
  exact this

end W
end
end

-- Module Ext
section
open MeasureTheory Real Finset QM QM.Fock
noncomputable section
namespace W

theorem amgm {w : ℝ} (hw : 0 < w) (X a : ℝ) : 2 * X * a ≤ w * a ^ 2 + 1 / w * X ^ 2 := by
  have : w * a ^ 2 + 1 / w * X ^ 2 - 2 * X * a = (w * a - X) ^ 2 / w := by field_simp; /-> ⊢ w ^ 2 * a ^ 2 + X ^ 2 - w * a * X * 2 = (w * a - X) ^ 2 -/ ring
  have h : 0 ≤ (w * a - X) ^ 2 / w := by positivity
  linarith

def Wts (o : ℕ) (w1 w2 : ℕ → ℝ) : Prop := (∀ j < o, 0 < w1 j ∧ 0 < w2 j) ∧ ∑ j ∈ range o, (1 / w1 j + 1 / w2 j) ≤ 1

theorem Wts.cs {o w1 w2} (h : Wts o w1 w2) (a b : ℕ → Fock) :
    ‖∑ j ∈ range o, (a j + b j)‖ ^ 2 ≤ ∑ j ∈ range o, (w1 j * ‖a j‖ ^ 2 + w2 j * ‖b j‖ ^ 2) := by
  set X := ‖∑ j ∈ range o, (a j + b j)‖
  --> ⊢ X ^ 2 ≤ ∑ j ∈ range o, (w1 j * ‖a j‖ ^ 2 + w2 j * ‖b j‖ ^ 2)
  have h1 : X ≤ ∑ j ∈ range o, (‖a j‖ + ‖b j‖) := norm_sum_le_of_le _ fun j _ => norm_add_le _ _
  have h2 : 2 * X * ∑ j ∈ range o, (‖a j‖ + ‖b j‖) ≤ ∑ j ∈ range o, (w1 j * ‖a j‖ ^ 2 + w2 j * ‖b j‖ ^ 2) +
      (∑ j ∈ range o, (1 / w1 j + 1 / w2 j)) * X ^ 2 := by
    rw [mul_sum, sum_mul, ← sum_add_distrib]
    --> ⊢ ∑ i ∈ range o, 2 * X * (‖a i‖ + ‖b i‖) ≤ ∑ x ∈ range o, (w1 x * ‖a x‖ ^ 2 + w2 x * ‖b x‖ ^ 2 + (1 / w1 x + 1 / w2 x) * X ^ 2)
    exact sum_le_sum fun j hj => by
      --> j : ℕ;  hj : j ∈ range o
      --> ⊢ 2 * X * (‖a j‖ + ‖b j‖) ≤ w1 j * ‖a j‖ ^ 2 + w2 j * ‖b j‖ ^ 2 + (1 / w1 j + 1 / w2 j) * X ^ 2
      linarith [amgm (h.1 j (mem_range.1 hj)).1 X ‖a j‖, amgm (h.1 j (mem_range.1 hj)).2 X ‖b j‖]
  have h3 := mul_le_mul_of_nonneg_left h1 (norm_nonneg _ : 0 ≤ X)
  --> h3 : ‖∑ j ∈ range o, (a j + b j)‖ * X ≤ ‖∑ j ∈ range o, (a j + b j)‖ * ∑ j ∈ range o, (‖a j‖ + ‖b j‖)
  have h4 := mul_le_mul_of_nonneg_right h.2 (sq_nonneg X)
  --> h4 : (∑ j ∈ range o, (1 / w1 j + 1 / w2 j)) * X ^ 2 ≤ 1 * X ^ 2
  linarith

def K2 (a b : ℝ) : Prop := 0 < a ∧ 0 < b ∧ 1 / a + 1 / b ≤ 1

theorem K2.cs {k1 k2} (h : K2 k1 k2) {a b c : Fock} (e : c = a + b) : ‖c‖ ^ 2 ≤ k1 * ‖a‖ ^ 2 + k2 * ‖b‖ ^ 2 := by
  have h1 : ‖c‖ ≤ ‖a‖ + ‖b‖ := e ▸ norm_add_le _ _
  linarith [amgm h.1 ‖c‖ ‖a‖, amgm h.2.1 ‖c‖ ‖b‖, mul_le_mul_of_nonneg_left h1 (norm_nonneg c), mul_le_mul_of_nonneg_right h.2.2 (sq_nonneg ‖c‖)]

theorem norm_cd (s : ℕ) {f} (hf : Trial f) (v : Fock) : ‖create s f v‖ ^ 2 = ov f f * ‖v‖ ^ 2 - ‖destroy s f v‖ ^ 2 := by
  simp only [← real_inner_self_eq_norm_sq, inner_cc _ _ hf hf, if_true]

variable {o n : ℕ} {φ : ℕ → Space → ℝ} {k1 k2 : ℝ} {Ψ : Fock}

theorem ON.ov_lc (hφ : ON o φ) (x y : ℕ → ℝ) : ov (lc o x φ) (lc o y φ) = ∑ k ∈ range o, x k * y k := by
  rw [bil_ov.ex _ _ _ _ hφ.tr hφ.tr]
  --> ⊢ ∑ i ∈ range o, x i * ∑ j ∈ range o, y j * ov (φ i) (φ j) = ∑ k ∈ range o, x k * y k
  refine sum_cg fun i hi => congrArg _ ?_
  --> i : ℕ;  hi : i < o  ⊢ ∑ j ∈ range o, y j * ov (φ i) (φ j) = y i
  rw [sum_cg fun j hj => by rw [hφ.on i hi j hj]]; /-> ⊢ (∑ i_1 ∈ range o, y i_1 * if i = i_1 then 1 else 0) = y i -/ simp [hi]

def Adds (T P Q : Space → ℝ) : Prop := ∀ s Ψ, destroy s T Ψ = destroy s P Ψ + destroy s Q Ψ

theorem adds {T P Q : Space → ℝ} (hP : Trial P) (hQ : Trial Q) (h : ∀ x, T x = P x + Q x) : Adds T P Q := fun s Ψ => by
  --> ⊢ (destroy s T) Ψ = (destroy s P) Ψ + (destroy s Q) Ψ
  rw [show T = fun x => 1 * P x + 1 * Q x by ext; simp [h], two_lc, destroy_lc _ _ _ fun i => by split_ifs <;> assumption]
  --> ⊢ ∑ a ∈ range 2, (if a = 0 then 1 else 1) • (destroy s (if a = 0 then P else Q)) Ψ = (destroy s P) Ψ + (destroy s Q) Ψ
  simp [sum_range_succ]

theorem g1_self (f) : g1 Ψ f f = ‖destroy 0 f Ψ‖ ^ 2 + ‖destroy 1 f Ψ‖ ^ 2 := by
  simp only [g1, sum_range_succ _ 1, sum_range_one, real_inner_self_eq_norm_sq]

theorem g1_diff (f g) : g1 Ψ f f + g1 Ψ g g - g1 Ψ f g - g1 Ψ g f =
    ‖destroy 0 f Ψ - destroy 0 g Ψ‖ ^ 2 + ‖destroy 1 f Ψ - destroy 1 g Ψ‖ ^ 2 := by
  rw [g1_comm Ψ g f, g1_self, g1_self]; simp only [g1, sum_range_succ _ 1, sum_range_one, norm_sub_sq_real]; ring

theorem K2.g1 (h : K2 k1 k2) {T P Q} (e : Adds T P Q) : g1 Ψ T T ≤ k1 * g1 Ψ P P + k2 * g1 Ψ Q Q := by
  simp only [g1_self]; /-> ⊢ ‖(destroy 0 T) Ψ‖ ^ 2 + ‖(destroy 1 T) Ψ‖ ^ 2 ≤ k1 * (‖(destroy 0 P) Ψ‖ ^ 2 + ‖(destroy 1 P) Ψ‖ ^ 2) + k2 * (‖(destroy 0 Q) Ψ‖ ^ 2 + ‖(destroy 1 Q) Ψ‖ ^ 2) -/ linarith [h.cs (e 0 Ψ), h.cs (e 1 Ψ)]

theorem K2.bb (h : K2 k1 k2) {T P Q T' P' Q' : ℕ → Space → ℝ} (e : ∀ j, Adds (T j) (Q j) (P j)) (e' : ∀ j, Adds (T' j) (Q' j) (P' j)) (f) :
    BB o φ Ψ T T' f ≤ k1 * BB o φ Ψ Q Q' 0 + k2 * BB o φ Ψ P P' f := by
  have E {T P Q : ℕ → Space → ℝ} (e : ∀ j, Adds (T j) (Q j) (P j)) (s t) : EE o φ Ψ s t T = EE o φ Ψ s t Q + EE o φ Ψ s t P := by
    simp only [EE, e _ t Ψ, map_add, sum_add_distrib]
  have a (s t) := h.cs (c := EE o φ Ψ t t T + (EE o φ Ψ s s T - EE o φ Ψ s s T') - f • Ψ)
    (a := EE o φ Ψ t t Q + (EE o φ Ψ s s Q - EE o φ Ψ s s Q') - (0 : ℝ) • Ψ) (b := EE o φ Ψ t t P + (EE o φ Ψ s s P - EE o φ Ψ s s P') - f • Ψ)
    (by simp only [E e, E e', zero_smul]; /-> s t : ℕ  ⊢ EE o φ Ψ t t Q + EE o φ Ψ t t P + (EE o φ Ψ s s Q + EE o φ Ψ s s P - (EE o φ Ψ s s Q' + EE o φ Ψ s s P')) - f • Ψ = EE o φ Ψ t t Q + (EE o φ Ψ s s Q - EE o φ Ψ s s Q') - 0 + (EE o φ Ψ t t P + (EE o φ Ψ s s P - EE o φ Ψ s s P') - f • Ψ) -/ abel)
  --> a : ∀ (s t : ℕ), ‖EE o φ Ψ t t T + (EE o φ Ψ s s T - EE o φ Ψ s s T') - f • Ψ‖ ^ 2 ≤ k1 * ‖EE o φ Ψ t t Q + (EE o φ Ψ s s Q - EE o φ Ψ s s Q') - 0 • Ψ‖ ^ 2 + k2 * ‖EE o φ Ψ t t P + (EE o φ Ψ s s P - EE o φ Ψ s s P') - f • Ψ‖ ^ 2
  unfold BB; linarith [a 0 1, a 1 0, h.cs (E e' 0 1), h.cs (E e' 1 0)]

theorem Wts.bb {w1 w2} (hw : Wts o w1 w2) (hφ : ON o φ) (T T' : ℕ → Space → ℝ) : BB o φ Ψ T T' 0 ≤
    ∑ j ∈ range o, (((w1 j + w2 j) * g1 Ψ (T j) (T j) - w2 j * g1 Ψ (T j) (T' j)) + ((w1 j + w2 j) * g1 Ψ (T' j) (T' j) - w2 j * g1 Ψ (T' j) (T j))) := by
  have e1 (s t) : EE o φ Ψ t t T + (EE o φ Ψ s s T - EE o φ Ψ s s T') - (0 : ℝ) • Ψ =
      ∑ j ∈ range o, (create t (φ j) (destroy t (T j) Ψ) + create s (φ j) (destroy s (T j) Ψ - destroy s (T' j) Ψ)) := by
    simp only [EE, map_sub, sum_add_distrib, sum_sub_distrib, zero_smul, sub_zero]
  have e2 (s t) : EE o φ Ψ s t T' = ∑ j ∈ range o, (create s (φ j) (destroy t (T' j) Ψ) + 0) := by simp only [EE, add_zero]
  rw [BB, e1, e1, e2, e2]
  --> ⊢ ‖∑ j ∈ range o, ((create 1 (φ j)) ((destroy 1 (T j)) Ψ) + (create 0 (φ j)) ((destroy 0 (T j)) Ψ - (destroy 0 (T' j)) Ψ))‖ ^ 2 + ‖∑ j ∈ range o, ((create 0 (φ j)) ((destroy 1 (T' j)) Ψ) + 0)‖ ^ 2 + (‖∑ j ∈ range o, ((create 0 (φ j)) ((destroy 0 (T j)) Ψ) + (create 1 (φ j)) ((destroy 1 (T j)) Ψ - (destroy 1 (T' j)) Ψ))‖ ^ 2 + ‖∑ j ∈ range o, ((create 1 (φ j)) ((destroy 0 (T' j)) Ψ) + 0)‖ ^ 2) ≤ …
  refine (add_le_add (add_le_add (hw.cs _ _) (hw.cs _ _)) (add_le_add (hw.cs _ _) (hw.cs _ _))).trans ?_
  --> ⊢ ∑ j ∈ range o, (w1 j * ‖…‖ ^ 2 + w2 j * ‖…‖ ^ 2) + ∑ j ∈ range o, (w1 j * ‖…‖ ^ 2 + w2 j * ‖0‖ ^ 2) + (∑ j ∈ range o, (w1 j * ‖…‖ ^ 2 + w2 j * ‖…‖ ^ 2) + ∑ j ∈ range o, (w1 j * ‖…‖ ^ 2 + w2 j * ‖0‖ ^ 2)) ≤ …
  simp only [← sum_add_distrib, norm_zero]
  refine sum_le_sum fun j hj => ?_
  --> j : ℕ;  hj : j ∈ range o  ⊢ … + … + (… + w2 j * 0 ^ 2) + (… + … + (… + w2 j * 0 ^ 2)) ≤ … + …
  rw [mem_range] at hj
  --> hj : j < o
  have c {w : ℝ} (hw : 0 < w) (s v) : w * ‖create s (φ j) v‖ ^ 2 ≤ w * ‖v‖ ^ 2 :=
    mul_le_mul_of_nonneg_left (by simp [norm_cd s (hφ.tr j), hφ.on j hj j hj]) hw.le
  obtain ⟨p, q⟩ := hw.1 j hj
  --> p : 0 < w1 j;  q : 0 < w2 j
  linarith [c p 0 (destroy 0 (T j) Ψ), c p 1 (destroy 1 (T j) Ψ), c p 0 (destroy 1 (T' j) Ψ), c p 1 (destroy 0 (T' j) Ψ),
    c q 0 (destroy 0 (T j) Ψ - destroy 0 (T' j) Ψ), c q 1 (destroy 1 (T j) Ψ - destroy 1 (T' j) Ψ),
    congrArg (w1 j * ·) (g1_self (Ψ := Ψ) (T j)), congrArg (w1 j * ·) (g1_self (Ψ := Ψ) (T' j)), congrArg (w2 j * ·) (g1_diff (Ψ := Ψ) (T j) (T' j))]

def NN (o : ℕ) (Ψ : Fock) (T : ℕ → ℕ → Space → ℝ) : ℝ := ∑ i ∈ range o, ∑ j ∈ range o, (2 * g1 Ψ (T i j) (T i j) - g1 Ψ (T i j) (T j i))

theorem K2.nn (h : K2 k1 k2) {T P Q : ℕ → ℕ → Space → ℝ} (e : ∀ i j, Adds (T i j) (Q i j) (P i j)) : NN o Ψ P ≤ k1 * NN o Ψ T + k2 * NN o Ψ Q := by
  have E (T) : 2 * NN o Ψ T = ∑ i ∈ range o, ∑ j ∈ range o, (W.g1 Ψ (T i j) (T i j) + W.g1 Ψ (T j i) (T j i) +
      (‖destroy 0 (T i j) Ψ - destroy 0 (T j i) Ψ‖ ^ 2 + ‖destroy 1 (T i j) Ψ - destroy 1 (T j i) Ψ‖ ^ 2)) := by
    rw [two_mul, NN]; nth_rw 2 [sum_comm]; simp only [← sum_add_distrib, ← g1_diff]; /-> ⊢ ∑ x ∈ range o, ∑ x_1 ∈ range o, (2 * W.g1 Ψ (T x x_1) (T x x_1) - W.g1 Ψ (T x x_1) (T x_1 x) + (2 * W.g1 Ψ (T x_1 x) (T x_1 x) - W.g1 Ψ (T x_1 x) (T x x_1))) = ∑ x ∈ range o, ∑ x_1 ∈ range o, (W.g1 Ψ (T x x_1) (T x x_1) + W.g1 Ψ (T x_1 x) (T x_1 x) + (W.g1 Ψ (T x x_1) (T x x_1) + W.g1 Ψ (T x_1 x) (T x_1 x) - W.g1 Ψ (T x x_1) (T x_1 x) - W.g1 Ψ (T x_1 x) (T x x_1))) -/ sums
  suffices 2 * NN o Ψ P ≤ k1 * (2 * NN o Ψ T) + k2 * (2 * NN o Ψ Q) by linarith
  simp only [E, mul_sum, ← sum_add_distrib, g1_self]
  refine sum_le_sum fun i _ => sum_le_sum fun j _ => ?_
  --> i : ℕ;  x✝¹ : i ∈ range o;  j : ℕ;  x✝ : j ∈ range o  ⊢ (long)
  have c {a b c : Fock} (e : a = b + c) : ‖c‖ ^ 2 ≤ k1 * ‖a‖ ^ 2 + k2 * ‖b‖ ^ 2 := by rw [← norm_neg b]; /-> ⊢ ‖c‖ ^ 2 ≤ k1 * ‖a‖ ^ 2 + k2 * ‖-b‖ ^ 2 -/ exact h.cs (by rw [e]; /-> ⊢ c = b + c + -b -/ abel)
  have d (s) := c (a := destroy s (T i j) Ψ - destroy s (T j i) Ψ) (b := destroy s (Q i j) Ψ - destroy s (Q j i) Ψ)
    (c := destroy s (P i j) Ψ - destroy s (P j i) Ψ) (by rw [e i j, e j i]; /-> s : ℕ  ⊢ (destroy s (Q i j)) Ψ + (destroy s (P i j)) Ψ - ((destroy s (Q j i)) Ψ + (destroy s (P j i)) Ψ) = (destroy s (Q i j)) Ψ - (destroy s (Q j i)) Ψ + ((destroy s (P i j)) Ψ - (destroy s (P j i)) Ψ) -/ abel)
  --> d : ∀ (s : ℕ), ‖(destroy s (P i j)) Ψ - (destroy s (P j i)) Ψ‖ ^ 2 ≤ k1 * ‖(destroy s (T i j)) Ψ - (destroy s (T j i)) Ψ‖ ^ 2 + k2 * ‖(destroy s (Q i j)) Ψ - (destroy s (Q j i)) Ψ‖ ^ 2
  --> ⊢ (long)
  linarith [d 0, d 1, c (e i j 0 Ψ), c (e i j 1 Ψ), c (e j i 0 Ψ), c (e j i 1 Ψ)]

theorem BB_f (hΨ : ‖Ψ‖ = 1) (T T' : ℕ → Space → ℝ) (f) :
    BB o φ Ψ T T' f = BB o φ Ψ T T' 0 - 2 * (f * ∑ j ∈ range o, (2 * g1 Ψ (φ j) (T j) - g1 Ψ (φ j) (T' j))) + 2 * (f * f) := by
  have e (v : Fock) : ‖v - f • Ψ‖ ^ 2 = ‖v‖ ^ 2 - 2 * f * inner ℝ Ψ v + f * f := by
    rw [norm_sub_sq_real, real_inner_smul_right, norm_smul, hΨ, real_inner_comm, mul_one, Real.norm_eq_abs, sq_abs]; /-> ⊢ ‖v‖ ^ 2 - 2 * (f * inner ℝ Ψ v) + f ^ 2 = ‖v‖ ^ 2 - 2 * f * inner ℝ Ψ v + f * f -/ ring
  simp only [BB, e, zero_smul, sub_zero]
  simp only [inner_add_right, inner_sub_right, EE, inner_sum, ← inner_dc, g1, sum_range_succ _ 1, sum_range_one, sum_sub_distrib, ← mul_sum, sum_add_distrib]
  ring

theorem hs_bound {n : ℕ} {A L Mx : ℕ → ℕ → ℝ} (hA : ∀ i < n, ∀ j < n, A i j = ∑ m ∈ range n, L i m * L j m)
    (hM : ∀ i < n, ∀ j < n, Mx i j = Mx j i) {lam : ℝ} (hl : 0 ≤ lam)
    (h : ∑ i ∈ range n, ∑ j ∈ range n, (∑ k ∈ range n, Mx i k * A j k) * (∑ k ∈ range n, Mx j k * A i k) ≤ lam ^ 2) (w : ℕ → ℝ) :
    quad n Mx (fun i => ∑ m ∈ range n, w m * L i m) ≤ lam * ∑ m ∈ range n, w m ^ 2 := by
  rw [quad_conj (range n) fun m i => L i m]
  --> ⊢ ∑ a ∈ range n, ∑ b ∈ range n, (w a * ∑ i ∈ range n, ∑ j ∈ range n, L i a * Mx i j * L j b) * w b ≤ lam * ∑ m ∈ range n, w m ^ 2
  refine (abs_le_of_sq_le_sq' ((quad_sq_le w).trans ?_) (by positivity)).2
  --> ⊢ (∑ i ∈ range n, ∑ j ∈ range n, (∑ i_1 ∈ range n, ∑ j_1 ∈ range n, L i_1 i * Mx i_1 j_1 * L j_1 j) ^ 2) * (∑ i ∈ range n, w i ^ 2) ^ 2 ≤ (lam * ∑ m ∈ range n, w m ^ 2) ^ 2
  rw [mul_pow]; refine mul_le_mul_of_nonneg_right (le_of_eq_of_le ?_ h) (sq_nonneg _)
  --> ⊢ ∑ i ∈ range n, … = ∑ i ∈ range n, ∑ j ∈ range n, (∑ k ∈ range n, Mx i k * A j k) * ∑ k ∈ range n, Mx j k * A i k
  let X : Matrix (Fin n) (Fin n) ℝ := .of fun i j => Mx i j
  let Y : Matrix (Fin n) (Fin n) ℝ := .of fun i j => L i j
  have hX : X.transpose = X := by ext i j; /-> i j : Fin n  ⊢ X.transpose i j = X i j -/ exact hM _ j.2 _ i.2
  have : (Y.transpose * (X * Y) * (Y.transpose * (X * Y)).transpose).trace =
      (X * (Y * Y.transpose).transpose * (X * (Y * Y.transpose).transpose)).trace := by
    simp only [Matrix.transpose_mul, Matrix.transpose_transpose, hX, Matrix.mul_assoc]
    --> ⊢ (Y.transpose * (X * (Y * (Y.transpose * (X * Y))))).trace = (X * (Y * (Y.transpose * (X * (Y * Y.transpose))))).trace
    rw [Matrix.trace_mul_comm]; /-> ⊢ (X * (Y * (Y.transpose * (X * Y))) * Y.transpose).trace = … -/ simp only [Matrix.mul_assoc]
  simp only [Matrix.trace, Matrix.diag, Matrix.mul_apply, Matrix.transpose_apply, X, Y, Matrix.of_apply] at this
  --> this : ∑ i, ∑ j, (∑ j_1, L ↑j_1 ↑i * ∑ j_2, Mx ↑j_1 ↑j_2 * L ↑j_2 ↑j) * ∑ j_1, L ↑j_1 ↑i * ∑ j_2, Mx ↑j_1 ↑j_2 * L ↑j_2 ↑j = ∑ i, ∑ j, (∑ j_1, Mx ↑i ↑j_1 * ∑ j_2, L ↑j ↑j_2 * L ↑j_1 ↑j_2) * ∑ j_1, Mx ↑j ↑j_1 * ∑ j, L ↑i ↑j * L ↑j_1 ↑j
  have hA' (i j : Fin n) := hA i i.2 j j.2
  --> hA' : ∀ (i j : Fin n), A ↑i ↑j = ∑ m ∈ range n, L (↑i) m * L (↑j) m
  simpa only [sum_range, hA', sq, mul_assoc, ← mul_sum] using this

end W
end
end

-- Module Sos
section
open MeasureTheory Real Finset QM QM.Fock
open Numerics (psd)
noncomputable section
namespace W
variable {M o : ℕ} {φ : ℕ → Space → ℝ} {Ψ : Fock}

def Pos (M : ℕ) (φ : ℕ → Space → ℝ) (Ψ : Fock) (c : ℝ) (h : ℕ → ℕ → ℝ) (Z : T4) : Prop := 0 ≤ c + v1 M φ Ψ h + v2 M φ Ψ Z

theorem v1_add (h k : ℕ → ℕ → ℝ) : v1 M φ Ψ (fun p q => h p q + k p q) = v1 M φ Ψ h + v1 M φ Ψ k := by
  simp only [v1, add_mul, sum_add_distrib]
theorem v1_sub (h k : ℕ → ℕ → ℝ) : v1 M φ Ψ (fun p q => h p q - k p q) = v1 M φ Ψ h - v1 M φ Ψ k := by
  simp only [v1, sub_mul, sum_sub_distrib]
theorem v1_mul (c : ℝ) (h : ℕ → ℕ → ℝ) : v1 M φ Ψ (fun p q => c * h p q) = c * v1 M φ Ψ h := by
  simp only [v1, mul_assoc, mul_sum]
theorem v2_add (h k : T4) : v2 M φ Ψ (fun p q r s => h p q r s + k p q r s) = v2 M φ Ψ h + v2 M φ Ψ k := by
  simp only [v2, add_mul, sum_add_distrib]
theorem v2_sub (h k : T4) : v2 M φ Ψ (fun p q r s => h p q r s - k p q r s) = v2 M φ Ψ h - v2 M φ Ψ k := by
  simp only [v2, sub_mul, sum_sub_distrib]
theorem v2_mul (c : ℝ) (h : T4) : v2 M φ Ψ (fun p q r s => c * h p q r s) = c * v2 M φ Ψ h := by
  simp only [v2, mul_assoc, mul_sum]
theorem v2_zero : v2 M φ Ψ (fun _ _ _ _ => 0) = 0 := by simp [v2]
theorem v1_sum (n : ℕ) (h : ℕ → ℕ → ℕ → ℝ) : v1 M φ Ψ (fun p q => ∑ k ∈ range n, h k p q) = ∑ k ∈ range n, v1 M φ Ψ (h k) := by
  simp only [v1, sum_mul]; /-> ⊢ ∑ x ∈ range M, ∑ x_1 ∈ range M, ∑ i ∈ range n, h i x x_1 * g1 Ψ (φ x) (φ x_1) = ∑ k ∈ range n, ∑ p ∈ range M, ∑ q ∈ range M, h k p q * g1 Ψ (φ p) (φ q) -/ rw [← sum_rot]
theorem v2_sum (n : ℕ) (h : ℕ → T4) : v2 M φ Ψ (fun p q r s => ∑ k ∈ range n, h k p q r s) = ∑ k ∈ range n, v2 M φ Ψ (h k) := by
  induction n with
  --> ⊢ (v2 M φ Ψ fun p q r s => ∑ k ∈ range 0, h k p q r s) = ∑ k ∈ range 0, v2 M φ Ψ (h k)
  | zero => simp [v2]
  --> ih : (v2 M φ Ψ fun p q r s => ∑ k ∈ range n, h k p q r s) = ∑ k ∈ range n, v2 M φ Ψ (h k)
  --> ⊢ (v2 M φ Ψ fun p q r s => ∑ k ∈ range (n + 1), h k p q r s) = ∑ k ∈ range (n + 1), v2 M φ Ψ (h k)
  | succ n ih => simp only [sum_range_succ, v2_add, ih]

theorem Pos.add {c d h k Z Y} (a : Pos M φ Ψ c h Z) (b : Pos M φ Ψ d k Y) :
    Pos M φ Ψ (c + d) (fun p q => h p q + k p q) fun p q r s => Z p q r s + Y p q r s := by
  unfold Pos at *; rw [v1_add, v2_add]; /-> a : 0 ≤ c + v1 M φ Ψ h + v2 M φ Ψ Z;  b : 0 ≤ d + v1 M φ Ψ k + v2 M φ Ψ Y  ⊢ 0 ≤ c + d + (v1 M φ Ψ h + v1 M φ Ψ k) + (v2 M φ Ψ Z + v2 M φ Ψ Y) -/ linarith
theorem Pos.sum (n : ℕ) {c : ℕ → ℝ} {h : ℕ → ℕ → ℕ → ℝ} {Z : ℕ → T4} (a : ∀ k, Pos M φ Ψ (c k) (h k) (Z k)) :
    Pos M φ Ψ (∑ k ∈ range n, c k) (fun p q => ∑ k ∈ range n, h k p q) fun p q r s => ∑ k ∈ range n, Z k p q r s := by
  unfold Pos at *; rw [v1_sum, v2_sum, ← sum_add_distrib, ← sum_add_distrib]; /-> a : ∀ (k : ℕ), 0 ≤ c k + v1 M φ Ψ (h k) + v2 M φ Ψ (Z k)  ⊢ 0 ≤ ∑ x ∈ range n, (c x + v1 M φ Ψ (h x) + v2 M φ Ψ (Z x)) -/ exact sum_nonneg fun k _ => a k

theorem g1_lc (hφ : ON M φ) (x y) : g1 Ψ (lc M x φ) (lc M y φ) = v1 M φ Ψ fun p q => x p * y q := by
  rw [(bil_g1 Ψ).ex _ _ _ _ hφ.tr hφ.tr]; /-> ⊢ ∑ i ∈ range M, x i * ∑ j ∈ range M, y j * g1 Ψ (φ i) (φ j) = v1 M φ Ψ fun p q => x p * y q -/ simp only [v1, mul_sum, mul_assoc]
theorem g2_lc (hφ : ON M φ) (x y z w) :
    g2 Ψ (lc M x φ) (lc M y φ) (lc M z φ) (lc M w φ) = v2 M φ Ψ fun p q r s => x p * y q * z r * w s := by
  have a (f g h) := lin_g2a Ψ f g h M x φ hφ.tr
  --> a : ∀ (f g h : Space → ℝ), (fun x => g2 Ψ x f g h) (lc M x φ) = ∑ a ∈ range M, x a * (fun x => g2 Ψ x f g h) (φ a)
  have b (f g h) := lin_g2b Ψ f g h M y φ hφ.tr
  --> b : ∀ (f g h : Space → ℝ), (fun x => g2 Ψ f x g h) (lc M y φ) = ∑ a ∈ range M, y a * (fun x => g2 Ψ f x g h) (φ a)
  have c (f g h) := lin_g2c Ψ f g h M z φ hφ.tr
  --> c : ∀ (f g h : Space → ℝ), (fun x => g2 Ψ f g x h) (lc M z φ) = ∑ a ∈ range M, z a * (fun x => g2 Ψ f g x h) (φ a)
  have d (f g h) := lin_g2d Ψ f g h M w φ hφ.tr
  --> d : ∀ (f g h : Space → ℝ), (fun x => g2 Ψ f g h x) (lc M w φ) = ∑ a ∈ range M, w a * (fun x => g2 Ψ f g h x) (φ a)
  beta_reduce at a b c d
  --> a : ∀ (f g h : Space → ℝ), g2 Ψ (lc M x φ) f g h = ∑ a ∈ range M, x a * g2 Ψ (φ a) f g h
  --> b : ∀ (f g h : Space → ℝ), g2 Ψ f (lc M y φ) g h = ∑ a ∈ range M, y a * g2 Ψ f (φ a) g h
  --> c : ∀ (f g h : Space → ℝ), g2 Ψ f g (lc M z φ) h = ∑ a ∈ range M, z a * g2 Ψ f g (φ a) h
  --> d : ∀ (f g h : Space → ℝ), g2 Ψ f g h (lc M w φ) = ∑ a ∈ range M, w a * g2 Ψ f g h (φ a)
  rw [a]; simp only [b]; simp only [c]; /-> ⊢ ∑ x_1 ∈ range M, x x_1 * ∑ x ∈ range M, y x * ∑ a ∈ range M, z a * g2 Ψ (φ x_1) (φ x) (φ a) (lc M w φ) = … -/ simp only [d, v2, mul_sum, mul_assoc]
theorem lc_delta {j} (hj : j < M) : lc M (fun p => if j = p then 1 else 0) φ = φ j := by ext x; /-> x : Space  ⊢ lc M (fun p => if j = p then 1 else 0) φ x = φ j x -/ simp [lc, hj]

theorem v2_e (hφ : ON M φ) (ho : o ≤ M) (x y : ℕ → ℕ → ℝ) :
    ∑ j ∈ range o, ∑ l ∈ range o, g2 Ψ (lc M (x j) φ) (φ l) (φ j) (lc M (y l) φ) =
      v2 M φ Ψ fun p q r s => if r < o then if q < o then x r p * y q s else 0 else 0 := by
  rw [sum_cg fun j hj => sum_cg fun l hl => by rw [← lc_delta (φ := φ) (hj.trans_le ho), ← lc_delta (φ := φ) (hl.trans_le ho), g2_lc hφ]]
  --> ⊢ (∑ i ∈ range o, ∑ i_1 ∈ range o, v2 M φ Ψ fun p q r s => ((x i p * if i_1 = q then 1 else 0) * if i = r then 1 else 0) * y i_1 s) = …
  simp only [← v2_sum]; congr 1; ext p q r s; /-> p q r s : ℕ  ⊢ ∑ k ∈ range o, ∑ k_1 ∈ range o, ((x k p * if k_1 = q then 1 else 0) * if k = r then 1 else 0) * y k_1 s = … -/ simp
theorem v2_f (hφ : ON M φ) (ho : o ≤ M) (x y : ℕ → ℕ → ℝ) :
    ∑ j ∈ range o, ∑ l ∈ range o, g2 Ψ (lc M (x j) φ) (φ l) (lc M (y l) φ) (φ j) =
      v2 M φ Ψ fun p q r s => if s < o then if q < o then x s p * y q r else 0 else 0 := by
  rw [sum_cg fun j hj => sum_cg fun l hl => by rw [← lc_delta (φ := φ) (hj.trans_le ho), ← lc_delta (φ := φ) (hl.trans_le ho), g2_lc hφ]]
  --> ⊢ (∑ i ∈ range o, ∑ i_1 ∈ range o, v2 M φ Ψ fun p q r s => (x i p * if i_1 = q then 1 else 0) * y i_1 r * if i = s then 1 else 0) = …
  simp only [← v2_sum]; congr 1; ext p q r s; /-> p q r s : ℕ  ⊢ (∑ k ∈ range o, ∑ k_1 ∈ range o, (x k p * if k_1 = q then 1 else 0) * y k_1 r * if k = s then 1 else 0) = … -/ simp
theorem v2_cg {Z Y : T4} (h : ∀ p < M, ∀ q < M, ∀ r < M, ∀ s < M, Z p q r s = Y p q r s) : v2 M φ Ψ Z = v2 M φ Ψ Y :=
  sum_cg fun p hp => sum_cg fun q hq => sum_cg fun r hr => sum_cg fun s hs => by rw [h p hp q hq r hr s hs]
theorem v2_e' (hφ : ON M φ) (x : ℕ → ℕ → ℝ) : ∑ j ∈ range M, ∑ l ∈ range M, g2 Ψ (lc M (x j) φ) (φ l) (φ j) (lc M (x l) φ) =
    v2 M φ Ψ fun p q r s => x r p * x q s := (v2_e hφ le_rfl x x).trans (v2_cg fun p _ q hq r hr s _ => by simp [hq, hr])
theorem v2_f' (hφ : ON M φ) (x : ℕ → ℕ → ℝ) : ∑ j ∈ range M, ∑ l ∈ range M, g2 Ψ (lc M (x j) φ) (φ l) (lc M (x l) φ) (φ j) =
    v2 M φ Ψ fun p q r s => x s p * x q r := (v2_f hφ le_rfl x x).trans (v2_cg fun p _ q hq r _ s hs => by simp [hq, hs])
theorem v2_o (ho : o ≤ M) (Z : T4) :
    v2 M φ Ψ (fun p q r s => if p < o ∧ q < o ∧ r < o ∧ s < o then Z p q r s else 0) = v2 o φ Ψ Z := by
  simp only [v2, ite_and, ite_mul, zero_mul, sum_ite_irrel, sum_const_zero, sum_lt ho]

theorem pos_G0 (hφ : ON M φ) (hΨ : ‖Ψ‖ = 1) (x : ℕ → ℕ → ℝ) (c : ℝ) :
    Pos M φ Ψ (c * c) (fun p q => ∑ j ∈ range M, x j p * x j q + 2 * (x p q * c)) fun p q r s => x r p * x q s := by
  have h := EE_E hφ (fun j => lc M (x j) φ) (fun j => lc M (x j) φ) Ψ
  --> h : inner ℝ ((EE M φ Ψ 0 0 fun j => lc M (x j) φ) + EE M φ Ψ 1 1 fun j => lc M (x j) φ) ((EE M φ Ψ 0 0 fun j => lc M (x j) φ) + EE M φ Ψ 1 1 fun j => lc M (x j) φ) = ∑ j ∈ range M, g1 Ψ (lc M (x j) φ) (lc M (x j) φ) + ∑ j ∈ range M, ∑ l ∈ range M, g2 Ψ (lc M (x j) φ) (φ l) (φ j) (lc M (x l) φ)
  have e : inner ℝ Ψ (EE M φ Ψ 0 0 (fun j => lc M (x j) φ) + EE M φ Ψ 1 1 fun j => lc M (x j) φ) = v1 M φ Ψ x := by
    simp only [EE, inner_add_right, inner_sum, ← inner_dc, destroy_lc _ _ _ hφ.tr, real_inner_smul_right, v1, g1,
      sum_range_succ _ 1, sum_range_one, mul_add, sum_add_distrib]
  generalize EE M φ Ψ 0 0 _ + EE M φ Ψ 1 1 _ = v at h e
  --> v : Fock;  h : inner ℝ v v = …;  e : inner ℝ Ψ v = v1 M φ Ψ x
  have := sq_nonneg ‖c • Ψ + v‖
  --> this : 0 ≤ ‖c • Ψ + v‖ ^ 2
  rw [norm_add_sq_real, real_inner_smul_left, e, norm_smul, hΨ, ← real_inner_self_eq_norm_sq, h, v2_e' hφ] at this
  --> this : 0 ≤ (‖c‖ * 1) ^ 2 + 2 * (c * v1 M φ Ψ x) + (∑ j ∈ range M, g1 Ψ (lc M (x j) φ) (lc M (x j) φ) + v2 M φ Ψ fun p q r s => x r p * x q s)
  simp only [g1_lc hφ, mul_one, Real.norm_eq_abs, sq_abs] at this
  --> this : 0 ≤ c ^ 2 + 2 * (c * v1 M φ Ψ x) + ((∑ x_1 ∈ range M, v1 M φ Ψ fun p q => x x_1 p * x x_1 q) + …)
  simp only [Pos, mul_comm (x _ _) c]
  --> ⊢ 0 ≤ (c * c + v1 M φ Ψ fun p q => ∑ j ∈ range M, x j p * x j q + 2 * (c * x p q)) + v2 M φ Ψ fun p q r s => x r p * x q s
  rw [v1_add, v1_mul, v1_mul, v1_sum]; /-> ⊢ 0 ≤ c * c + ((∑ k ∈ range M, v1 M φ Ψ fun p q => x k p * x k q) + 2 * (c * v1 M φ Ψ x)) + … -/ linarith

theorem pos_G1 (hφ : ON M φ) (x : ℕ → ℕ → ℝ) :
    Pos M φ Ψ 0 (fun p q => 3 * ∑ j ∈ range M, x j p * x j q) fun p q r s => -2 * (x s p * x q r) - x r p * x q s := by
  have h := EE_E hφ (fun j => lc M (x j) φ) (fun j => lc M (x j) φ) Ψ
  --> h : inner ℝ ((EE M φ Ψ 0 0 fun j => lc M (x j) φ) + EE M φ Ψ 1 1 fun j => lc M (x j) φ) ((EE M φ Ψ 0 0 fun j => lc M (x j) φ) + EE M φ Ψ 1 1 fun j => lc M (x j) φ) = ∑ j ∈ range M, g1 Ψ (lc M (x j) φ) (lc M (x j) φ) + ∑ j ∈ range M, ∑ l ∈ range M, g2 Ψ (lc M (x j) φ) (φ l) (φ j) (lc M (x l) φ)
  have k := EE_F hφ (fun j => lc M (x j) φ) Ψ
  --> k : ‖EE M φ Ψ 0 0 fun j => lc M (x j) φ‖ ^ 2 + ‖EE M φ Ψ 0 1 fun j => lc M (x j) φ‖ ^ 2 + ‖EE M φ Ψ 1 0 fun j => lc M (x j) φ‖ ^ 2 + ‖EE M φ Ψ 1 1 fun j => lc M (x j) φ‖ ^ 2 = 2 * ∑ j ∈ range M, g1 Ψ (lc M (x j) φ) (lc M (x j) φ) - ∑ j ∈ range M, ∑ l ∈ range M, g2 Ψ (lc M (x j) φ) (φ l) (lc M (x l) φ) (φ j)
  rw [v2_e' hφ, real_inner_self_eq_norm_sq, norm_add_sq_real] at h; rw [v2_f' hφ] at k
  --> h : ‖EE M φ Ψ 0 0 fun j => lc M (x j) φ‖ ^ 2 + 2 * inner ℝ … (EE M φ Ψ 1 1 fun j => lc M (x j) φ) + ‖EE M φ Ψ 1 1 fun j => lc M (x j) φ‖ ^ 2 = … + v2 M φ Ψ fun p q r s => x r p * x q s
  --> k : … = … - v2 M φ Ψ fun p q r s => x s p * x q r
  simp only [g1_lc hφ] at h k
  --> h : … = (∑ x_1 ∈ range M, v1 M φ Ψ fun p q => x x_1 p * x x_1 q) + …
  --> k : … = (2 * ∑ x_1 ∈ range M, v1 M φ Ψ fun p q => x x_1 p * x x_1 q) - …
  generalize EE M φ Ψ 0 0 _ = a at h k; generalize EE M φ Ψ 1 1 _ = b at h k
  --> a b : Fock;  h : ‖a‖ ^ 2 + 2 * inner ℝ a b + ‖b‖ ^ 2 = …;  k : ‖a‖ ^ 2 + … + … + ‖b‖ ^ 2 = …
  generalize EE M φ Ψ 0 1 _ = c at k; generalize EE M φ Ψ 1 0 _ = d at k
  --> c d : Fock;  k : ‖a‖ ^ 2 + ‖c‖ ^ 2 + ‖d‖ ^ 2 + ‖b‖ ^ 2 = …
  rw [Pos, v1_mul, v1_sum, v2_sub, v2_mul]
  --> ⊢ 0 ≤ (0 + 3 * ∑ k ∈ range M, v1 M φ Ψ fun p q => x k p * x k q) + ((-2 * v2 M φ Ψ fun p q r s => x s p * x q r) - v2 M φ Ψ fun p q r s => x r p * x q s)
  linarith [sq_nonneg ‖c‖, sq_nonneg ‖d‖, sq_nonneg ‖a - b‖, norm_sub_sq_real a b]

theorem pos_T (hφ : ON M φ) (ho : o ≤ M) (x : ℕ → ℝ) (t : ℕ → ℕ → ℕ → ℝ) :
    Pos M φ Ψ 0 (fun p q => x p * x q + ∑ i ∈ range o, ∑ j ∈ range o, (2 * (t j i p * t j i q) - t i j p * t j i q))
      fun p q r s => 2 * (if s < o then if r < o then x p * t r s q else 0 else 0) +
        (if p < o ∧ q < o ∧ r < o ∧ s < o then ∑ a ∈ range M, t p q a * t r s a else 0) +
        (2 * (if r < o then if q < o then ∑ i ∈ range o, t i r p * (t i q s - t q i s) else 0 else 0) -
        (if s < o then if q < o then ∑ i ∈ range o, t s i p * t q i r else 0 else 0)) := by
  have h := lemT (hφ.mono ho) (fun i j => lc M (t i j) φ) (fun _ _ => trial_lc hφ.tr) (fun _ => 0) Ψ (lc M x φ) 1
  simp only [BB_eq (hφ.mono ho), hφ.ov_lc, zero_mul, sum_const_zero, sum_add_distrib, sum_sub_distrib, ← mul_sum,
    v2_e hφ ho, v2_f hφ ho, g1_lc hφ] at h
  have e1 : ∑ j ∈ range o, ∑ l ∈ range o, g2 Ψ (lc M x φ) (lc M (t j l) φ) (φ j) (φ l) =
      v2 M φ Ψ fun p q r s => if s < o then if r < o then x p * t r s q else 0 else 0 := by
    rw [sum_cg fun j hj => sum_cg fun l hl => by rw [← lc_delta (φ := φ) (hj.trans_le ho), ← lc_delta (φ := φ) (hl.trans_le ho), g2_lc hφ]]
    --> ⊢ (∑ i ∈ range o, ∑ i_1 ∈ range o, v2 M φ Ψ fun p q r s => (x p * t i i_1 q * if i = r then 1 else 0) * if i_1 = s then 1 else 0) = …
    simp only [← v2_sum]; congr 1; ext p q r s; /-> p q r s : ℕ  ⊢ (∑ k ∈ range o, ∑ k_1 ∈ range o, (x p * t k k_1 q * if k = r then 1 else 0) * if k_1 = s then 1 else 0) = … -/ simp
  have e2 : v2 M φ Ψ (fun p q r s => if r < o then if q < o then ∑ i ∈ range o, t i r p * (t i q s - t q i s) else 0 else 0) =
      ∑ i ∈ range o, v2 M φ Ψ (fun p q r s => if r < o then if q < o then t i r p * t i q s else 0 else 0) -
      ∑ i ∈ range o, v2 M φ Ψ (fun p q r s => if r < o then if q < o then t i r p * t q i s else 0 else 0) := by
    rw [← v2_sum, ← v2_sum, ← v2_sub]; congr 1; ext p q r s; /-> p q r s : ℕ  ⊢ (if r < o then … else 0) = (∑ k ∈ range o, if r < o then if q < o then t k r p * t k q s else 0 else 0) - ∑ k ∈ range o, if r < o then if q < o then t k r p * t q k s else 0 else 0 -/ split_ifs <;> simp [mul_sub]
  have e3 : v2 M φ Ψ (fun p q r s => if s < o then if q < o then ∑ i ∈ range o, t s i p * t q i r else 0 else 0) =
      ∑ i ∈ range o, v2 M φ Ψ (fun p q r s => if s < o then if q < o then t s i p * t q i r else 0 else 0) := by
    rw [← v2_sum]; /-> ⊢ … = v2 M φ Ψ fun p q r s => ∑ k ∈ range o, if s < o then if q < o then t s k p * t q k r else 0 else 0 -/ simp
  rw [Pos, v2_add, v2_add, v2_sub, v2_mul, v2_mul, e2, e3, ← e1, v2_o ho, v2.eq_1 o, v1_add, v1_sum]
  simp only [v1_sum, v1_sub, v1_mul 2, sum_sub_distrib, ← mul_sum (a := (2 : ℝ))]
  linarith

theorem pos_N (hφ : ON M φ) (hΨ : ‖Ψ‖ = 1) (x : ℕ → ℝ) : v1 M φ Ψ (fun p q => x p * x q) ≤ 2 * ∑ p ∈ range M, x p * x p := by
  have h (s) := (sq_nonneg _).trans_eq (norm_cd s (trial_lc (n := M) (c := x) hφ.tr) Ψ)
  --> h : ∀ (s : ℕ), 0 ≤ ov (lc M x φ) (lc M x φ) * ‖Ψ‖ ^ 2 - ‖(destroy s (lc M x φ)) Ψ‖ ^ 2
  simp only [hΨ, hφ.ov_lc] at h
  --> h : ∀ (s : ℕ), 0 ≤ (∑ k ∈ range M, x k * x k) * 1 ^ 2 - ‖(destroy s (lc M x φ)) Ψ‖ ^ 2
  simp only [← g1_lc hφ, g1, sum_range_succ _ 1, sum_range_one, real_inner_self_eq_norm_sq]
  --> ⊢ ‖(destroy 0 (lc M x φ)) Ψ‖ ^ 2 + ‖(destroy 1 (lc M x φ)) Ψ‖ ^ 2 ≤ 2 * ∑ p ∈ range M, x p * x p
  linarith [h 0, h 1]

theorem pos_psd {h} (hh : psd M h) : 0 ≤ v1 M φ Ψ h := by
  simp only [v1, g1, mul_sum]; rw [← sum_rot]
  --> ⊢ 0 ≤ ∑ m ∈ range 2, ∑ i ∈ range M, ∑ j ∈ range M, h i j * inner ℝ ((destroy m (φ i)) Ψ) ((destroy m (φ j)) Ψ)
  exact sum_nonneg fun s _ => Fock.sum_inner_nonneg hh _

theorem v1_o (ho : o ≤ M) (h : ℕ → ℕ → ℝ) : v1 M φ Ψ (fun p q => if p < o ∧ q < o then h p q else 0) = v1 o φ Ψ h := by
  simp only [v1, ite_and, ite_mul, zero_mul, sum_ite_irrel, sum_const_zero, sum_lt ho]

abbrev T6 := ℕ → ℕ → T4
def exZ (o : ℕ) (G : T6) : T4 := fun p q r s =>
  2 * (if r < o then if q < o then ∑ i ∈ range o, (G i r p i q s - G i r p q i s) else 0 else 0) -
    (if s < o then if q < o then ∑ i ∈ range o, G s i p q i r else 0 else 0)
def exH (o : ℕ) (k a : ℝ) (G : T6) (F : T4) (p q : ℕ) : ℝ :=
  k * (∑ i ∈ range o, ∑ j ∈ range o, (2 * G i j p i j q - 2 * G i j p j i q + 2 * G j i p j i q) -
    2 * (if p < o then ∑ i ∈ range o, (2 * F i p q i - F p i q i) else 0)) - a * ∑ i ∈ range o, ∑ j ∈ range o, (2 * G i j p i j q - G i j p j i q)

theorem exact_part (hφ : ON M φ) (ho : o ≤ M) (hΨ : ‖Ψ‖ = 1) (f : ℕ → ℝ) (t : ℕ → ℕ → ℕ → ℝ) (k a : ℝ) :
    k * ∑ i ∈ range o, BB o φ Ψ (fun j => lc M (t i j) φ) (fun j => lc M (t j i) φ) (f i) - a * NN o Ψ (fun i j => lc M (t i j) φ) =
      2 * k * (∑ i ∈ range o, f i * f i) + v1 M φ Ψ (exH o k a (fun i j p k l q => t i j p * t k l q) fun i j p k => t i j p * f k) +
      k * v2 M φ Ψ (exZ o fun i j p k l q => t i j p * t k l q) := by
  rw [sum_cg fun i _ => BB_f hΨ _ _ (f i)]
  --> ⊢ (k * ∑ i ∈ range o, (BB o φ Ψ (fun j => lc M (t i j) φ) (fun j => lc M (t j i) φ) 0 - 2 * (f i * ∑ j ∈ range o, (2 * g1 Ψ (φ j) (lc M (t i j) φ) - g1 Ψ (φ j) (lc M (t j i) φ))) + 2 * (f i * f i)) - …) = …
  have e1 : v1 M φ Ψ (fun p q => if p < o then ∑ i ∈ range o, (2 * (t i p q * f i) - t p i q * f i) else 0) =
      ∑ i ∈ range o, f i * ∑ j ∈ range o, (2 * g1 Ψ (φ j) (lc M (t i j) φ) - g1 Ψ (φ j) (lc M (t j i) φ)) := by
    simp only [v1, ite_mul, zero_mul, sum_ite_irrel, sum_const_zero, sum_lt ho, (bil_g1 Ψ).r (hφ.tr _) _ _ _ hφ.tr, mul_sum, sum_mul, ← sum_sub_distrib]
    --> ⊢ ∑ i ∈ range o, ∑ x ∈ range M, ∑ i_1 ∈ range o, (2 * (t i_1 i x * f i_1) - t i i_1 x * f i_1) * g1 Ψ (φ i) (φ x) = ∑ x ∈ range o, ∑ x_1 ∈ range o, ∑ i ∈ range M, f x * (2 * (t x x_1 i * g1 Ψ (φ x_1) (φ i)) - t x_1 x i * g1 Ψ (φ x_1) (φ i))
    rw [← sum_rot]; /-> ⊢ ∑ m ∈ range o, ∑ i ∈ range o, ∑ j ∈ range M, (2 * (t m i j * f m) - t i m j * f m) * g1 Ψ (φ i) (φ j) = … -/ sums
  have e2 : v2 M φ Ψ (fun p q r s => if r < o then if q < o then ∑ i ∈ range o, (t i r p * t i q s - t i r p * t q i s) else 0 else 0) =
      ∑ i ∈ range o, v2 M φ Ψ (fun p q r s => if r < o then if q < o then t i r p * t i q s else 0 else 0) -
      ∑ i ∈ range o, v2 M φ Ψ (fun p q r s => if r < o then if q < o then t i r p * t q i s else 0 else 0) := by
    rw [← v2_sum, ← v2_sum, ← v2_sub]; congr 1; ext p q r s; split_ifs <;> simp
  have e3 : v2 M φ Ψ (fun p q r s => if s < o then if q < o then ∑ i ∈ range o, t s i p * t q i r else 0 else 0) =
      ∑ i ∈ range o, v2 M φ Ψ (fun p q r s => if s < o then if q < o then t s i p * t q i r else 0 else 0) := by
    rw [← v2_sum]; simp
  unfold exH exZ
  rw [v2_sub, v2_mul, e2, e3, v1_sub, v1_mul, v1_mul, v1_sub, v1_mul, e1]
  simp only [v1_sum, v1_add, v1_sub, v1_mul 2]
  simp only [NN, BB_eq (hφ.mono ho), sum_add_distrib, sum_sub_distrib, ← mul_sum _ _ (2 : ℝ), v2_e hφ ho, v2_f hφ ho, g1_lc hφ]
  ring

theorem ext_all (hφ : ON M φ) (ho : o ≤ M) (hΨ : ‖Ψ‖ = 1) {n : ℕ} {b bQ e γ : ℕ → Space → ℝ} (tb : ∀ a, Trial (b a)) (tQ : ∀ a, Trial (bQ a))
    (he : ∀ m, Trial (e m)) {β A L : ℕ → ℕ → ℝ} (hb : ∀ a x, b a x = bQ a x + lc M (β a) φ x) {kQ k3 ka kb : ℝ} (hk : K2 kQ k3) (hn : K2 ka kb)
    {w1 w2 : ℕ → ℕ → ℝ} (hw : ∀ i < o, Wts o (w1 i) (w2 i)) (c : ℕ → ℕ → ℕ → ℝ) (F : ℕ → ℕ → ℝ)
    (hγ : ∀ i < n, γ i = lc n (L i) e) (hA : ∀ i < n, ∀ j < n, A i j = ∑ m ∈ range n, L i m * L j m) (κ : ℝ) :
    0 ≤ κ ^ 2 * (∑ m ∈ range n, g1 Ψ (e m) (e m)) +
      2 * κ * (∑ i ∈ range o, ∑ j ∈ range o, ∑ a ∈ range n, c i j a * g2 Ψ (γ a) (b a) (φ i) (φ j)) -
      2 * κ * (∑ i ∈ range o, ∑ a ∈ range n, F i a * g1 Ψ (γ a) (φ i)) +
      v2 o φ Ψ (fun i j k l => bil n (fun a a' => A a a' * ov (b a) (b a')) (c i j) (c k l)) +
      (∑ a ∈ range n, ∑ a' ∈ range n, (A a a' * ∑ i ∈ range o, ∑ j ∈ range o, c i j a *
        ((kQ * (w1 i j + w1 j i) + kb / ka) * c i j a' + (kQ * (w2 i j + w2 j i) + kb / ka) * (c i j a' - c j i a'))) * g1 Ψ (bQ a) (bQ a')) +
      (2 * k3 * (∑ i ∈ range o, bil n A (F i) (F i)) +
      v1 M φ Ψ (exH o k3 (1 / ka) (fun i j p k l q => bil n A (fun a => c i j a * β a p) fun a => c k l a * β a q)
        fun i j p k => bil n A (fun a => c i j a * β a p) (F k)) +
      k3 * v2 M φ Ψ (exZ o fun i j p k l q => bil n A (fun a => c i j a * β a p) fun a => c k l a * β a q)) := by
  have key (G : ℕ → ℕ → ℝ) (x y : ℕ → ℝ) : ∑ m ∈ range n, bil n G (fun a => L a m * x a) (fun a => L a m * y a) =
      bil n (fun a a' => A a a' * G a a') x y := by
    simp only [bil, mul_sum]; rw [sum_rot]
    --> ⊢ ∑ i ∈ range n, ∑ j ∈ range n, ∑ m ∈ range n, L i m * x i * (L j m * y j * G i j) = ∑ x_1 ∈ range n, ∑ i ∈ range n, x x_1 * (y i * (A x_1 i * G x_1 i))
    refine sum_cg fun a ha => sum_cg fun a' ha' => ?_
    --> a : ℕ;  ha : a < n;  a' : ℕ;  ha' : a' < n
    --> ⊢ ∑ m ∈ range n, L a m * x a * (L a' m * y a' * G a a') = x a * (y a' * (A a a' * G a a'))
    simp only [hA a ha a' ha', mul_sum, sum_mul]; /-> ⊢ … = ∑ i ∈ range n, x a * (y a' * (L a i * L a' i * G a a')) -/ sums
  have key2 (x y : ℕ → ℝ) : bil n A x y = ∑ m ∈ range n, (∑ a ∈ range n, L a m * x a) * ∑ a ∈ range n, L a m * y a := by
    simpa only [bil, mul_one, sum_mul] using (key (fun _ _ => 1) x y).symm
  let T m i j := lc n (fun a => L a m * c i j a) b
  let Q m i j := lc n (fun a => L a m * c i j a) bQ
  let t m i j p := ∑ a ∈ range n, L a m * (c i j a * β a p)
  let f m i := ∑ a ∈ range n, L a m * F i a
  obtain ⟨W1, h1⟩ : ∃ W : ℕ → ℕ → ℝ, ∀ i j, kQ * (w1 i j + w1 j i) + kb / ka = W i j := ⟨_, fun _ _ => rfl⟩
  obtain ⟨W2, h2⟩ : ∃ W : ℕ → ℕ → ℝ, ∀ i j, kQ * (w2 i j + w2 j i) + kb / ka = W i j := ⟨_, fun _ _ => rfl⟩
  have one (m) : 0 ≤ κ ^ 2 * g1 Ψ (e m) (e m) + 2 * κ * (∑ i ∈ range o, ∑ j ∈ range o, g2 Ψ (e m) (T m i j) (φ i) (φ j)) -
      2 * κ * (∑ i ∈ range o, f m i * g1 Ψ (e m) (φ i)) + v2 o φ Ψ (fun i j k l => ov (T m i j) (T m k l)) +
      (∑ i ∈ range o, ∑ j ∈ range o, ((W1 i j + W2 i j) * g1 Ψ (Q m i j) (Q m i j) - W2 i j * g1 Ψ (Q m i j) (Q m j i))) +
      (k3 * ∑ i ∈ range o, BB o φ Ψ (fun j => lc M (t m i j) φ) (fun j => lc M (t m j i) φ) (f m i) - 1 / ka * NN o Ψ (fun i j => lc M (t m i j) φ)) := by
    have ad (i j) : Adds (T m i j) (Q m i j) (lc M (t m i j) φ) := adds (trial_lc tQ) (trial_lc hφ.tr) fun x => by
      --> i j : ℕ;  x : Space  ⊢ T m i j x = Q m i j x + lc M (t m i j) φ x
      simp only [T, Q, t, lc, hb, mul_add, sum_add_distrib, mul_sum, sum_mul]; congr 1; rw [sum_comm]; /-> ⊢ ∑ y ∈ range M, ∑ x_1 ∈ range n, L x_1 m * c i j x_1 * (β x_1 y * φ y x) = ∑ x_1 ∈ range M, ∑ i_1 ∈ range n, L i_1 m * (c i j i_1 * β i_1 x_1) * φ x_1 x -/ sums
    have a1 := lemT (hφ.mono ho) (T m) (fun _ _ => trial_lc tb) (f m) Ψ (e m) κ
    rw [← NN] at a1
    --> a1 : 0 ≤ κ ^ 2 * g1 Ψ (e m) (e m) + 2 * κ * ∑ i ∈ range o, ∑ j ∈ range o, g2 Ψ (e m) (T m i j) (φ i) (φ j) - 2 * κ * ∑ i ∈ range o, f m i * g1 Ψ (e m) (φ i) + ∑ i ∈ range o, ∑ j ∈ range o, ∑ k ∈ range o, ∑ l ∈ range o, ov (T m i j) (T m k l) * g2 Ψ (φ i) (φ j) (φ k) (φ l) - NN o Ψ (T m) + ∑ i ∈ range o, BB o φ Ψ (fun j => T m i j) (fun j => T m j i) (f m i)
    have a2 := mul_le_mul_of_nonneg_left (hn.nn (o := o) (Ψ := Ψ) ad) (one_div_pos.2 hn.1).le
    --> a2 : (1 / ka * NN o Ψ fun i j => lc M (t m i j) φ) ≤ 1 / ka * (ka * NN o Ψ (T m) + kb * NN o Ψ (Q m))
    rw [mul_add, ← mul_assoc, one_div_mul_cancel hn.1.ne'] at a2
    --> a2 : (1 / ka * NN o Ψ fun i j => lc M (t m i j) φ) ≤ 1 * NN o Ψ (T m) + 1 / ka * (kb * NN o Ψ (Q m))
    have a3 := sum_le_sum (s := range o) fun i _ => hk.bb (o := o) (φ := φ) (Ψ := Ψ) (fun j => ad i j) (fun j => ad j i) (f m i)
    --> a3 : ∑ i ∈ range o, BB o φ Ψ (T m i) (fun j => T m j i) (f m i) ≤ ∑ i ∈ range o, (kQ * BB o φ Ψ (Q m i) (fun j => Q m j i) 0 + k3 * BB o φ Ψ (fun j => lc M (t m i j) φ) (fun j => lc M (t m j i) φ) (f m i))
    rw [sum_add_distrib, ← mul_sum, ← mul_sum] at a3
    --> a3 : … ≤ kQ * ∑ i ∈ range o, … + k3 * ∑ i ∈ range o, …
    have a4 := mul_le_mul_of_nonneg_left (sum_le_sum (s := range o) fun i hi =>
      (hw i (mem_range.1 hi)).bb (Ψ := Ψ) (hφ.mono ho) (fun j => Q m i j) fun j => Q m j i) hk.1.le
    --> a4 : kQ * ∑ i ∈ range o, BB o φ Ψ (fun j => Q m i j) (fun j => Q m j i) 0 ≤ kQ * ∑ i ∈ range o, ∑ j ∈ range o, ((w1 i j + w2 i j) * g1 Ψ (Q m i j) (Q m i j) - w2 i j * g1 Ψ (Q m i j) (Q m j i) + ((w1 i j + w2 i j) * g1 Ψ (Q m j i) (Q m j i) - w2 i j * g1 Ψ (Q m j i) (Q m i j)))
    replace a4 := a4.trans_eq (c := (∑ i ∈ range o, ∑ j ∈ range o, ((W1 i j + W2 i j) * g1 Ψ (Q m i j) (Q m i j) - W2 i j * g1 Ψ (Q m i j) (Q m j i))) -
      kb / ka * NN o Ψ (Q m)) (by
        --> ⊢ kQ * ∑ i ∈ range o, ∑ j ∈ range o, ((w1 i j + w2 i j) * g1 Ψ (Q m i j) (Q m i j) - w2 i j * g1 Ψ (Q m i j) (Q m j i) + ((w1 i j + w2 i j) * g1 Ψ (Q m j i) (Q m j i) - w2 i j * g1 Ψ (Q m j i) (Q m i j))) = … - kb / ka * NN o Ψ (Q m)
        simp only [sum_add_distrib]; nth_rw 2 [sum_comm]
        --> ⊢ kQ * (∑ x ∈ range o, ∑ x_1 ∈ range o, ((w1 x x_1 + w2 x x_1) * g1 Ψ (Q m x x_1) (Q m x x_1) - w2 x x_1 * g1 Ψ (Q m x x_1) (Q m x_1 x)) + ∑ y ∈ range o, ∑ x ∈ range o, ((w1 x y + w2 x y) * g1 Ψ (Q m y x) (Q m y x) - w2 x y * g1 Ψ (Q m y x) (Q m x y))) = …
        simp only [NN, mul_sum, ← sum_add_distrib, ← sum_sub_distrib, ← h1, ← h2]; sums)
    --> a4 : … ≤ ∑ i ∈ range o, ∑ j ∈ range o, ((W1 i j + W2 i j) * g1 Ψ (Q m i j) (Q m i j) - W2 i j * g1 Ψ (Q m i j) (Q m j i)) - kb / ka * NN o Ψ (Q m)
    unfold v2; simp only [div_eq_mul_inv] at a2 a4 ⊢; /-> a2 : (1 * ka⁻¹ * NN o Ψ fun i j => lc M (t m i j) φ) ≤ 1 * NN o Ψ (T m) + 1 * ka⁻¹ * (kb * NN o Ψ (Q m));  a4 : … ≤ … - kb * ka⁻¹ * NN o Ψ (Q m)  ⊢ 0 ≤ … + ∑ x ∈ range o, ∑ x_1 ∈ range o, ∑ x_2 ∈ range o, ∑ x_3 ∈ range o, ov (T m x x_1) (T m x_2 x_3) * g2 Ψ (φ x) (φ x_1) (φ x_2) (φ x_3) + … + (… - 1 * ka⁻¹ * NN o Ψ fun i j => lc M (t m i j) φ) -/ linarith
  refine (sum_nonneg (s := range n) fun m _ => one m).trans_eq ?_
  simp only [exact_part hφ ho hΨ, h1, h2]
  rw [sum_add_distrib, sum_add_distrib, sum_add_distrib, sum_sub_distrib, sum_add_distrib, sum_add_distrib, sum_add_distrib,
    ← mul_sum, ← mul_sum, ← mul_sum, ← mul_sum, ← mul_sum, ← v2_sum, ← v2_sum, ← v1_sum]
  refine congrArg₂ _ (congrArg₂ _ (congrArg₂ _ (congrArg₂ _ (congrArg _ (congrArg _ ?_)) (congrArg _ ?_)) (congrArg _ ?_)) ?_)
    (congrArg₂ _ (congrArg₂ _ (congrArg _ ?_) (congrArg _ ?_)) (congrArg _ (congrArg _ ?_)))
  --> ⊢ ∑ i ∈ range n, ∑ i_1 ∈ range o, ∑ j ∈ range o, g2 Ψ (e i) (T i i_1 j) (φ i_1) (φ j) = …
  · rw [sum_rot]; refine sum_cg fun i _ => sum_cg fun j _ => ?_
    --> i : ℕ;  x✝¹ : i < o;  j : ℕ;  x✝ : j < o
    --> ⊢ ∑ m ∈ range n, g2 Ψ (e m) (T m i j) (φ i) (φ j) = ∑ a ∈ range n, c i j a * g2 Ψ (γ a) (b a) (φ i) (φ j)
    refine (sum_cg fun m _ => lin_g2b Ψ _ _ _ _ _ _ tb).trans ?_
    --> ⊢ ∑ i_1 ∈ range n, ∑ a ∈ range n, L a i_1 * c i j a * (fun x => g2 Ψ (e i_1) x (φ i) (φ j)) (b a) = …
    rw [sum_comm]; refine sum_cg fun a ha => ?_
    --> a : ℕ;  ha : a < n
    --> ⊢ ∑ x ∈ range n, L a x * c i j a * (fun x_1 => g2 Ψ (e x) x_1 (φ i) (φ j)) (b a) = …
    have := lin_g2a Ψ (b a) (φ i) (φ j) n (L a) e he
    --> this : (fun x => g2 Ψ x (b a) (φ i) (φ j)) (lc n (L a) e) = ∑ a_1 ∈ range n, L a a_1 * (fun x => g2 Ψ x (b a) (φ i) (φ j)) (e a_1)
    beta_reduce at this ⊢
    --> this : g2 Ψ (lc n (L a) e) (b a) (φ i) (φ j) = ∑ a_1 ∈ range n, L a a_1 * g2 Ψ (e a_1) (b a) (φ i) (φ j)
    --> ⊢ ∑ x ∈ range n, L a x * c i j a * g2 Ψ (e x) (b a) (φ i) (φ j) = c i j a * g2 Ψ (γ a) (b a) (φ i) (φ j)
    rw [hγ a ha, this, mul_sum]; /-> ⊢ … = ∑ i_1 ∈ range n, c i j a * (L a i_1 * g2 Ψ (e i_1) (b a) (φ i) (φ j)) -/ sums
  --> ⊢ ∑ i ∈ range n, ∑ i_1 ∈ range o, f i i_1 * g1 Ψ (e i) (φ i_1) = …
  · rw [sum_comm]; refine sum_cg fun i _ => ?_
    --> i : ℕ;  x✝ : i < o
    --> ⊢ ∑ x ∈ range n, f x i * g1 Ψ (e x) (φ i) = ∑ a ∈ range n, F i a * g1 Ψ (γ a) (φ i)
    simp only [f, sum_mul]; rw [sum_comm]
    --> ⊢ ∑ y ∈ range n, ∑ x ∈ range n, L y x * F i y * g1 Ψ (e x) (φ i) = ∑ a ∈ range n, F i a * g1 Ψ (γ a) (φ i)
    refine sum_cg fun a ha => ?_
    --> a : ℕ;  ha : a < n  ⊢ ∑ x ∈ range n, L a x * F i a * g1 Ψ (e x) (φ i) = F i a * g1 Ψ (γ a) (φ i)
    have := (bil_g1 Ψ).l (hφ.tr i) n (L a) e he
    --> this : (fun x => g1 Ψ x (φ i)) (lc n (L a) e) = ∑ a_1 ∈ range n, L a a_1 * (fun x => g1 Ψ x (φ i)) (e a_1)
    beta_reduce at this
    --> this : g1 Ψ (lc n (L a) e) (φ i) = ∑ a_1 ∈ range n, L a a_1 * g1 Ψ (e a_1) (φ i)
    rw [hγ a ha, this, mul_sum]; /-> ⊢ ∑ x ∈ range n, L a x * F i a * g1 Ψ (e x) (φ i) = ∑ i_1 ∈ range n, F i a * (L a i_1 * g1 Ψ (e i_1) (φ i)) -/ sums
  --> ⊢ (fun p q r s => ∑ k ∈ range n, ov (T k p q) (T k r s)) = …
  · ext i j k l; rw [← key]; /-> i j k l : ℕ  ⊢ ∑ k_1 ∈ range n, ov (T k_1 i j) (T k_1 k l) = ∑ m ∈ range n, bil n (fun a a' => ov (b a) (b a')) (fun a => L a m * c i j a) fun a => L a m * c k l a -/ exact sum_cg fun m _ => bil_ov.ex _ _ _ _ tb tb
  --> ⊢ ∑ x ∈ range n, ∑ i ∈ range o, ∑ j ∈ range o, ((W1 i j + W2 i j) * g1 Ψ (Q x i j) (Q x i j) - W2 i j * g1 Ψ (Q x i j) (Q x j i)) = ∑ x ∈ range n, ∑ x_1 ∈ range n, (A x x_1 * ∑ x_2 ∈ range o, ∑ x_3 ∈ range o, c x_2 x_3 x * (W1 x_2 x_3 * c x_2 x_3 x_1 + W2 x_2 x_3 * (c x_2 x_3 x_1 - c x_3 x_2 x_1))) * g1 Ψ (bQ x) (bQ x_1)
  · have e (i j k l) : ∑ m ∈ range n, g1 Ψ (Q m i j) (Q m k l) = bil n (fun a a' => A a a' * g1 Ψ (bQ a) (bQ a')) (c i j) (c k l) := by
      rw [← key]; /-> ⊢ … = ∑ m ∈ range n, bil n (fun a a' => g1 Ψ (bQ a) (bQ a')) (fun a => L a m * c i j a) fun a => L a m * c k l a -/ exact sum_cg fun m _ => (bil_g1 Ψ).ex _ _ _ _ tQ tQ
    rw [sum_rot]; simp only [sum_sub_distrib (s := range n), ← mul_sum, e]
    --> ⊢ ∑ x ∈ range o, ∑ x_1 ∈ range o, ((W1 x x_1 + W2 x x_1) * bil n (fun a a' => A a a' * g1 Ψ (bQ a) (bQ a')) (c x x_1) (c x x_1) - W2 x x_1 * bil n (fun a a' => A a a' * g1 Ψ (bQ a) (bQ a')) (c x x_1) (c x_1 x)) = …
    simp only [bil, mul_sum, sum_mul, ← sum_sub_distrib]
    conv_rhs => rw [← sum_rot]; arg 2; ext i; rw [← sum_rot]
    --> ⊢ ∑ x ∈ range o, ∑ x_1 ∈ range o, ∑ x_2 ∈ range n, ∑ x_3 ∈ range n, ((W1 x x_1 + W2 x x_1) * (c x x_1 x_2 * (c x x_1 x_3 * (A x_2 x_3 * g1 Ψ (bQ x_2) (bQ x_3)))) - W2 x x_1 * (c x x_1 x_2 * (c x_1 x x_3 * (A x_2 x_3 * g1 Ψ (bQ x_2) (bQ x_3))))) = ∑ i ∈ range o, ∑ m ∈ range o, ∑ i_1 ∈ range n, ∑ j ∈ range n, A i_1 j * (c i m i_1 * (W1 i m * c i m j + W2 i m * (c i m j - c m i j))) * g1 Ψ (bQ i_1) (bQ j)
    sums
  --> ⊢ ∑ i ∈ range n, ∑ i_1 ∈ range o, f i i_1 * f i i_1 = ∑ i ∈ range o, bil n A (F i) (F i)
  · rw [sum_comm]; /-> ⊢ ∑ y ∈ range o, ∑ x ∈ range n, f x y * f x y = ∑ i ∈ range o, bil n A (F i) (F i) -/ simp only [key2, f]
  --> ⊢ (fun p q => ∑ k ∈ range n, exH o k3 (1 / ka) (fun i j p k_1 l q => t k i j p * t k k_1 l q) (fun i j p k_1 => t k i j p * f k k_1) p q) = exH o k3 (1 / ka) … …
  · ext p q
    --> p q : ℕ  ⊢ … = exH o k3 (1 / ka) … (fun i j p k => …) p q
    simp only [exH, key2, t, f, sum_sub_distrib, sum_add_distrib, sum_ite_irrel, sum_const_zero, ← mul_sum, sum_comm (s := range n) (t := range o)]
  --> ⊢ (fun p q r s => ∑ k ∈ range n, exZ o (fun i j p k_1 l q => t k i j p * t k k_1 l q) p q r s) = exZ o …
  · ext p q r s
    --> p q r s : ℕ  ⊢ … = exZ o (fun i j p k l q => …) p q r s
    simp only [exZ, key2, t, sum_sub_distrib, sum_ite_irrel, sum_const_zero, ← mul_sum, sum_comm (s := range n) (t := range o)]

theorem K2.mat {k1 k2 : ℝ} (h : K2 k1 k2) {n : ℕ} {X : ℕ → ℕ → ℝ} (hX : psd n X) (sy : ∀ i < n, ∀ j < n, X i j = X j i) {T P Q : ℕ → Space → ℝ}
    (hT : ∀ a, Trial (T a)) (hP : ∀ a, Trial (P a)) (hQ : ∀ a, Trial (Q a)) (e : ∀ a x, T a x = P a x + Q a x) :
    v1 n T Ψ X ≤ k1 * v1 n P Ψ X + k2 * v1 n Q Ψ X := by
  obtain ⟨L, hL⟩ := psd_factor hX sy
  --> L : ℕ → Fin n → ℝ;  hL : ∀ i < n, ∀ j < n, X i j = ∑ a, L i a * L j a
  have E {T : ℕ → Space → ℝ} (hT : ∀ a, Trial (T a)) : v1 n T Ψ X = ∑ m, W.g1 Ψ (lc n (L · m) T) (lc n (L · m) T) := by
    simp only [(bil_g1 Ψ).ex _ _ _ _ hT hT, mul_sum]; rw [sum_comm]; refine sum_cg fun i hi => ?_
    --> i : ℕ;  hi : i < n
    --> ⊢ ∑ q ∈ range n, X i q * W.g1 Ψ (T i) (T q) = ∑ x, ∑ i_1 ∈ range n, L i x * (L i_1 x * W.g1 Ψ (T i) (T i_1))
    rw [sum_comm]; refine sum_cg fun j hj => ?_
    --> j : ℕ;  hj : j < n  ⊢ X i j * W.g1 Ψ (T i) (T j) = ∑ x, L i x * (L j x * W.g1 Ψ (T i) (T j))
    simp only [hL i hi j hj, sum_mul, mul_assoc]
  rw [E hT, E hP, E hQ, mul_sum, mul_sum, ← sum_add_distrib]
  --> ⊢ ∑ m, W.g1 Ψ (lc n (fun x => L x m) T) (lc n (fun x => L x m) T) ≤ ∑ x, (k1 * W.g1 Ψ (lc n (fun x_1 => L x_1 x) P) (lc n (fun x_1 => L x_1 x) P) + k2 * W.g1 Ψ (lc n (fun x_1 => L x_1 x) Q) (lc n (fun x_1 => L x_1 x) Q))
  exact sum_le_sum fun m _ => h.g1 (adds (trial_lc hP) (trial_lc hQ) fun x => by simp only [lc, e, mul_add, sum_add_distrib])

end W
end
end

-- Module Th
def Th.Facts : Prop :=
  ((Numerics.«nO» ≤ Numerics.«nM») ∧ (((0 : ℝ) < Numerics.«kap») ∧ (((0 : ℝ) < Numerics.«TT») ∧ (((Numerics.«TT» + ((8 : ℝ) * (∑ «A» ∈ Finset.range (5 : ℕ), (Numerics.«eta» «A»)))) ≤ (1 : ℝ)) ∧ (((0 : ℝ) ≤ Numerics.«hsl») ∧ (((Numerics.«kap» ^ (2 : ℕ)) + ((Numerics.«kk1» * … (the rest restates the numerics in Lean)
section
open MeasureTheory Real Finset QM QM.Fock Numerics
noncomputable section
namespace W

def gz (n : ℕ) := gam (nG + n)
def gti (n : ℕ) : Space → ℝ := fun x => 1 * gz n x + -1 * lc nM (Oxm n) phi x
def bfn (n : ℕ) : Space → ℝ := fun x => 1 / 2 * gz n x + 1 / 2 * lc nM (Oxm n) phi x
theorem trial_gz (n) : Trial (gz n) := trial_gam _
theorem trial_gti (n) : Trial (gti n) := ((trial_gz n).const_mul _).add ((trial_lc trial_phi).const_mul _)
theorem trial_bfn (n) : Trial (bfn n) := ((trial_gz n).const_mul _).add ((trial_lc trial_phi).const_mul _)

theorem sparse (h : Th.Facts) {i j} (hi : i < nO) (hj : j < nO) (X : ℕ → ℝ) :
    ∑ n ∈ range nZ, ccz i j n * X n = ∑ m ∈ range (cln i j), cvl i j m * X (cix i j m) := by
  simp only [ccz, hi, hj, and_self, if_true, ccd, sum_mul]; rw [sum_comm]
  --> ⊢ ∑ y ∈ range (cln i j), ∑ x ∈ range nZ, (if cix i j y = x then cvl i j y else 0) * X x = …
  exact sum_cg fun m hm => by simp [h.2.2.2.1 i hi j hj m hm]

theorem sparse2 (h : Th.Facts) {i j k l} (hi : i < nO) (hj : j < nO) (hk : k < nO) (hl : l < nO) (X : ℕ → ℕ → ℝ) :
    bil nZ X (ccz i j) (ccz k l) = ∑ m ∈ range (cln i j), cvl i j m * ∑ n ∈ range (cln k l), cvl k l n * X (cix i j m) (cix k l n) := by
  rw [bil, sparse h hi hj]; /-> ⊢ ∑ m ∈ range (cln i j), cvl i j m * ∑ j_1 ∈ range nZ, ccz k l j_1 * X (cix i j m) j_1 = … -/ simp only [sparse h hk hl]

theorem Amx_symm (i j) : Amx i j = Amx j i := by
  rw [Amx, Amx, A1m, A1m, max_comm, min_comm]; /-> ⊢ (A1mL (max j i) (min j i) + if i = j then 1e-15 else 0) = A1mL (max j i) (min j i) + if j = i then 1e-15 else 0 -/ simp only [eq_comm]

theorem Mzz_eq (a b) : Mzz a b = Amx a b * ∑ i ∈ range nO, ∑ j ∈ range nO, ccz i j a *
    ((kkQ * (om1 i j + om1 j i) + kkb / kka) * ccz i j b + (kkQ * (om2 i j + om2 j i) + kkb / kka) * (ccz i j b - ccz j i b)) := by
  refine sym_tab' (f := fun a b => Amx a b * ∑ i ∈ range nO, ∑ j ∈ range nO, ccz i j a *
    ((kkQ * (om1 i j + om1 j i) + kkb / kka) * ccz i j b + (kkQ * (om2 i j + om2 j i) + kkb / kka) * (ccz i j b - ccz j i b))) (fun _ _ => rfl) (fun a b => ?_) a b
  --> ⊢ … = Amx b a * ∑ i ∈ range nO, ∑ j ∈ range nO, ccz i j b * ((kkQ * (om1 i j + om1 j i) + kkb / kka) * ccz i j a + (kkQ * (om2 i j + om2 j i) + kkb / kka) * (ccz i j a - ccz j i a))
  rw [Amx_symm]; congr 1
  --> ⊢ ∑ i ∈ range nO, ∑ j ∈ range nO, ccz i j a * ((kkQ * (om1 i j + om1 j i) + kkb / kka) * ccz i j b + (kkQ * (om2 i j + om2 j i) + kkb / kka) * (ccz i j b - ccz j i b)) = ∑ i ∈ range nO, ∑ j ∈ range nO, ccz i j b * ((kkQ * (om1 i j + om1 j i) + kkb / kka) * ccz i j a + (kkQ * (om2 i j + om2 j i) + kkb / kka) * (ccz i j a - ccz j i a))
  simp only [mul_add, mul_sub, sum_add_distrib, sum_sub_distrib]
  congr 1
  --> ⊢ ∑ x ∈ range nO, ∑ x_1 ∈ range nO, ccz x x_1 a * ((kkQ * om1 x x_1 + kkQ * om1 x_1 x + kkb / kka) * ccz x x_1 b) = ∑ x ∈ range nO, ∑ x_1 ∈ range nO, ccz x x_1 b * ((kkQ * om1 x x_1 + kkQ * om1 x_1 x + kkb / kka) * ccz x x_1 a)
  · sums
  congr 1
  --> ⊢ ∑ x ∈ range nO, ∑ x_1 ∈ range nO, ccz x x_1 a * ((kkQ * om2 x x_1 + kkQ * om2 x_1 x + kkb / kka) * ccz x x_1 b) = ∑ x ∈ range nO, ∑ x_1 ∈ range nO, ccz x x_1 b * ((kkQ * om2 x x_1 + kkQ * om2 x_1 x + kkb / kka) * ccz x x_1 a)
  · sums
  --> ⊢ ∑ x ∈ range nO, ∑ x_1 ∈ range nO, ccz x x_1 a * ((kkQ * om2 x x_1 + kkQ * om2 x_1 x + kkb / kka) * ccz x_1 x b) = ∑ x ∈ range nO, ∑ x_1 ∈ range nO, ccz x x_1 b * ((kkQ * om2 x x_1 + kkQ * om2 x_1 x + kkb / kka) * ccz x_1 x a)
  · rw [sum_comm]; /-> ⊢ ∑ y ∈ range nO, ∑ x ∈ range nO, ccz x y a * ((kkQ * om2 x y + kkQ * om2 y x + kkb / kka) * ccz y x b) = … -/ sums

theorem Mzz_psd (h : Th.Facts) (hA : psd nZ Amx) : psd nZ Mzz := by
  have ⟨_, ⟨_, kq, kn, _⟩, _, _, _, hw, _⟩ := h
  --> left✝⁴ : nO ≤ nM ∧ 0 < kap ∧ 0 < TT ∧ TT + 8 * ∑ A ∈ range 5, eta A ≤ 1 ∧ 0 ≤ hsl ∧ kap ^ 2 + kk1 * hsl / 4 ≤ kap
  --> left✝³ : 0 < kk1 ∧ 0 < kk2 ∧ 1 / kk1 + 1 / kk2 ≤ 1;  kq : 0 < kkQ ∧ 0 < kk3 ∧ 1 / kkQ + 1 / kk3 ≤ 1
  --> kn : 0 < kka ∧ 0 < kkb ∧ 1 / kka + 1 / kkb ≤ 1;  right✝¹ : nO ≤ nL ∧ nL ≤ nM
  --> left✝² : ∀ a < nZ, sig a < nZ ∧ sig (sig a) = a
  --> left✝¹ : ∀ i < nO, ∀ j < nO, ∀ m < cln i j, cix i j m < nZ
  --> left✝ : ∀ i < nO, ∀ j < nO, ∀ a < nZ, ccd (sig a) j i = ccd a i j
  --> hw : ∀ i < nO, (∀ j < nO, 0 < om1 i j ∧ 0 < om2 i j) ∧ ∑ j ∈ range nO, (1 / om1 i j + 1 / om2 i j) ≤ 1
  --> right✝ : (∀ i < nZ, ∀ k < nZ, 0 < xMb i ∧ xMn i k ≤ 1125899906842624 ∧ |qsc (Mzz i k) (xMb i) - ↑(xMn i k)| ≤ 1) ∧ (∀ i < nZ, ∀ k < nZ, 0 < xAb i ∧ xAn i k ≤ 1125899906842624 ∧ |qsc (Asg i k) (xAb i) - ↑(xAn i k)| ≤ 1) ∧ ∑ i ∈ range nZ, ∑ j ∈ range nZ, (MAp i j * MAp j i + |MAp i j| * MAe j i + |MAp j i| * MAe i j + MAe i j * MAe j i) ≤ hsl ^ 2 ∧ True
  let N a b := ∑ i ∈ range nO, ∑ j ∈ range nO, ((kkQ * (om1 i j + om1 j i) + kkb / kka) * (ccz i j a * ccz i j b) +
    (kkQ * om2 i j + kkb / kka / 2) * ((ccz i j a - ccz j i a) * (ccz i j b - ccz j i b)))
  have g (x : ℕ → ℝ) : psd nZ fun a b => x a * x b := by simpa using psd_gram nZ (range 1) fun a _ => x a
  have p : psd nZ N := fun x => by
    show 0 ≤ quad nZ N x
    simp only [N, quad_sum, quad_add]
    --> ⊢ 0 ≤ ∑ x_1 ∈ range nO, ∑ x_2 ∈ range nO, (quad nZ (fun i j => (kkQ * (om1 x_1 x_2 + om1 x_2 x_1) + kkb / kka) * (ccz x_1 x_2 i * ccz x_1 x_2 j)) x + quad nZ (fun i j => (kkQ * om2 x_1 x_2 + kkb / kka / 2) * ((ccz x_1 x_2 i - ccz x_2 x_1 i) * (ccz x_1 x_2 j - ccz x_2 x_1 j))) x)
    refine sum_nonneg fun i hi => sum_nonneg fun j hj => ?_
    --> i : ℕ;  hi : i ∈ range nO;  j : ℕ;  hj : j ∈ range nO
    --> ⊢ 0 ≤ quad nZ (fun i_1 j_1 => (kkQ * (om1 i j + om1 j i) + kkb / kka) * (ccz i j i_1 * ccz i j j_1)) x + quad nZ (fun i_1 j_1 => (kkQ * om2 i j + kkb / kka / 2) * ((ccz i j i_1 - ccz j i i_1) * (ccz i j j_1 - ccz j i j_1))) x
    rw [mem_range] at hi hj
    --> hi : i < nO;  hj : j < nO
    obtain ⟨_, _⟩ := (hw i hi).1 j hj; obtain ⟨_, _⟩ := (hw j hj).1 i hi; obtain ⟨_, _⟩ := kq; obtain ⟨_, _, _⟩ := kn
    --> left✝⁴ : 0 < om1 i j;  right✝³ : 0 < om2 i j;  left✝³ : 0 < om1 j i;  right✝² : 0 < om2 j i
    --> left✝² : 0 < kkQ;  right✝¹ : 0 < kk3 ∧ 1 / kkQ + 1 / kk3 ≤ 1;  left✝¹ : 0 < kka;  left✝ : 0 < kkb
    --> right✝ : 1 / kka + 1 / kkb ≤ 1
    rw [quad_mul, quad_mul]
    --> ⊢ 0 ≤ … * quad nZ (fun i_1 j_1 => ccz i j i_1 * ccz i j j_1) x + (kkQ * om2 i j + kkb / kka / 2) * quad nZ (fun i_1 j_1 => (ccz i j i_1 - ccz j i i_1) * (ccz i j j_1 - ccz j i j_1)) x
    exact add_nonneg (mul_nonneg (by positivity) (g _ x)) (mul_nonneg (by positivity) (g (fun a => ccz i j a - ccz j i a) x))
  refine psd_congr (psd_entrywise p hA fun i _ j _ => Amx_symm i j) fun a _ b _ => ?_
  --> a : ℕ;  x✝¹ : a < nZ;  b : ℕ;  x✝ : b < nZ  ⊢ N a b * Amx a b = Mzz a b
  rw [Mzz_eq, mul_comm]; congr 1
  --> ⊢ N a b = ∑ i ∈ range nO, ∑ j ∈ range nO, ccz i j a * ((kkQ * (om1 i j + om1 j i) + kkb / kka) * ccz i j b + (kkQ * (om2 i j + om2 j i) + kkb / kka) * (ccz i j b - ccz j i b))
  simp only [N, sub_mul (ccz _ _ a), mul_sub (kkQ * om2 _ _ + _) (_ * _), sum_add_distrib, sum_sub_distrib]
  --> ⊢ ∑ x ∈ range nO, ∑ x_1 ∈ range nO, (kkQ * (om1 x x_1 + om1 x_1 x) + kkb / kka) * (ccz x x_1 a * ccz x x_1 b) + (∑ x ∈ range nO, ∑ x_1 ∈ range nO, (kkQ * om2 x x_1 + kkb / kka / 2) * (ccz x x_1 a * (ccz x x_1 b - ccz x_1 x b)) - ∑ x ∈ range nO, ∑ x_1 ∈ range nO, (kkQ * om2 x x_1 + kkb / kka / 2) * (ccz x_1 x a * (ccz x x_1 b - ccz x_1 x b))) = …
  nth_rw 3 [sum_comm]; simp only [← sum_add_distrib, ← sum_sub_distrib]; /-> ⊢ ∑ x ∈ range nO, ∑ x_1 ∈ range nO, (… + (… - (kkQ * om2 x_1 x + kkb / kka / 2) * (ccz x x_1 a * (ccz x_1 x b - ccz x x_1 b)))) = … -/ sums

theorem Obm_eq (hA : Act.Facts) (a b) : ov (bfn a) (bfn b) = Obm a b := by
  refine (sym_tab' (f := fun i j => (gex i j * √(qpi / (ga (nG + i) + ga (nG + j))) ^ 3 +
    ∑ p ∈ range nM, (Oxm j p * Ocm i p + Oxm i p * (Ocm j p + Oxm j p))) / 4) (g := fun a b => ov (bfn a) (bfn b)) ?_ (fun _ _ => ov_comm _ _) a b).symm
  --> ⊢ ∀ (i j : ℕ), (gex i j * √(qpi / (ga (nG + i) + ga (nG + j))) ^ 3 + ∑ p ∈ range nM, (Oxm j p * Ocm i p + Oxm i p * (Ocm j p + Oxm j p))) / 4 = ov (bfn i) (bfn j)
  intro a b
  --> ⊢ (gex a b * √(qpi / (ga (nG + a) + ga (nG + b))) ^ 3 + ∑ p ∈ range nM, (Oxm b p * Ocm a p + Oxm a p * (Ocm b p + Oxm b p))) / 4 = ov (bfn a) (bfn b)
  have t (a) : Trial (lc nM (Oxm a) phi) := trial_lc trial_phi
  have e1 (a b) : ov (gz a) (lc nM (Oxm b) phi) = ∑ p ∈ range nM, Oxm b p * Ocm a p := by
    rw [lin_ov' (trial_gz a) _ _ _ trial_phi]; refine sum_cg fun p _ => congrArg _ ?_
    --> p : ℕ;  x✝ : p < nM  ⊢ ov (gz a) (phi p) = Ocm a p
    rw [phi, lin_ov' (trial_gz a) _ _ _ Atrial]; /-> ⊢ ∑ a_1 ∈ range nA, Agu p a_1 * ov (gz a) (Aprim a_1) = Ocm a p -/ simp only [Ocm, gov_eq, gz]
  have e2 : ov (gz a) (gz b) = gex a b * √(qpi / (ga (nG + a) + ga (nG + b))) ^ 3 := by
    have e1 : ov (gz a) (gz b) = _ := (lin_ov (trial_gz b)).smul _ (trial_sg (ga_pos _) _)
    --> e1 : ov (gz a) (gz b) = gn (nG + a) * ov (sg (ga (nG + a)) (gx (nG + a))) (gz b)
    have e2 : ov _ (gz b) = _ := (lin_ov' (trial_sg (ga_pos (nG + a)) (gx (nG + a)))).smul _ (trial_sg (ga_pos _) _)
    --> e2 : ov (sg (ga (nG + a)) (gx (nG + a))) (gz b) = gn (nG + b) * ov (sg (ga (nG + a)) (gx (nG + a))) (sg (ga (nG + b)) (gx (nG + b)))
    have k (x y z) : qm_expansion 0 0 0 x y z = 1 := by rw [qm_expansion]; simp
    rw [e1, e2, ← Gt_zero, ← Gt_zero, ov_Gt (add_pos (ga_pos _) (ga_pos _))]
    --> ⊢ gn (nG + a) * (gn (nG + b) * ∏ k ∈ range 3, qm_overlap (ga (nG + a)) (gx (nG + a) k) 0 (ga (nG + b)) (gx (nG + b) k) 0) = …
    simp only [qm_overlap, qm_product, k, gex, gd2, qpi, prod_range_succ, prod_range_zero, sum_range_succ, sum_range_zero, zero_add, mul_add, Real.exp_add]
    ring
  have e3 : ov (bfn a) (bfn b) = _ := (lin_ov (trial_bfn b)).two _ _ (trial_gz a) (t a)
  --> e3 : ov (bfn a) (bfn b) = 1 / 2 * ov (gz a) (bfn b) + 1 / 2 * ov (lc nM (Oxm a) phi) (bfn b)
  have e4 {f} (hf : Trial f) : ov f (bfn b) = _ := (lin_ov' hf).two _ _ (trial_gz b) (t b)
  --> e4 : ∀ {f : Space → ℝ}, Trial f → ov f (bfn b) = 1 / 2 * ov f (gz b) + 1 / 2 * ov f (lc nM (Oxm b) phi)
  rw [e3, e4 (trial_gz a), e4 (t a), ov_comm (lc _ _ _) (gz b), e1, e1, e2, (phi_on hA).ov_lc]
  --> ⊢ … = 1 / 2 * (1 / 2 * (gex a b * √(qpi / (ga (nG + a) + ga (nG + b))) ^ 3) + 1 / 2 * ∑ p ∈ range nM, Oxm b p * Ocm a p) + 1 / 2 * (1 / 2 * ∑ p ∈ range nM, Oxm a p * Ocm b p + 1 / 2 * ∑ k ∈ range nM, Oxm a k * Oxm b k)
  simp only [mul_add, sum_add_distrib]; /-> ⊢ (… + (∑ x ∈ range nM, Oxm b x * Ocm a x + (∑ x ∈ range nM, Oxm a x * Ocm b x + ∑ x ∈ range nM, Oxm a x * Oxm b x))) / 4 = 1 / 2 * (1 / 2 * …) + 1 / 2 * (1 / 2 * ∑ x ∈ range nM, Oxm b x * Ocm a x) + (1 / 2 * (1 / 2 * ∑ x ∈ range nM, Oxm a x * Ocm b x) + 1 / 2 * (1 / 2 * ∑ x ∈ range nM, Oxm a x * Oxm b x)) -/ ring

theorem KR_smul (f) (a b : ℝ) {u v U V : Space → ℝ} (hu : Trial u) (hv : Trial v) (e1 : ∀ x, U x = a * u x) (e2 : ∀ x, V x = b * v x) :
    KR f U V = a * (b * KR f u v) := by
  rw [funext e1, funext e2, ((bil_KR f).l (hv.const_mul b)).smul a hu, ((bil_KR f).r hu).smul b hv]

theorem Uzz_eq (a b) : KR 0 (gz a * gz b) (gz (sig a) * gz (sig b)) = Uzz a b := by
  refine (sym_tab' (f := fun i j => gex i j * gex (sig i) (sig j) * kF 0 (rn 0) (ga (nG + i) + ga (nG + j)) (ga (nG + sig i) + ga (nG + sig j))
    (∑ k ∈ range 3, (gce i j k - gce (sig i) (sig j) k) ^ 2) 0) (g := fun a b => KR 0 (gz a * gz b) (gz (sig a) * gz (sig b))) (fun a b => ?_)
    (fun _ _ => by simp only [mul_comm]) a b).symm
  --> ⊢ gex a b * gex (sig a) (sig b) * kF 0 (rn 0) (ga (nG + a) + ga (nG + b)) (ga (nG + sig a) + ga (nG + sig b)) (∑ k ∈ range 3, (gce a b k - gce (sig a) (sig b) k) ^ 2) 0 = …
  have t (a) := trial_Gt (ga_pos (nG + a)) (gx (nG + a)) fun _ => 0
  --> t : ∀ (a : ℕ), Trial (Gt (ga (nG + a)) (gx (nG + a)) fun x => 0)
  rw [KR_smul 0 (gn (nG + a) * gn (nG + b)) (gn (nG + sig a) * gn (nG + sig b)) (trial_mul (t a) (t b)) (trial_mul (t (sig a)) (t (sig b)))
    (fun x => by simp only [Pi.mul_apply, gz, gam, Gt_zero]; ring) (fun x => by simp only [Pi.mul_apply, gz, gam, Gt_zero]; /-> x : Space  ⊢ gn (nG + sig a) * sg (ga (nG + sig a)) (gx (nG + sig a)) x * (gn (nG + sig b) * sg (ga (nG + sig b)) (gx (nG + sig b)) x) = gn (nG + sig a) * gn (nG + sig b) * (sg (ga (nG + sig a)) (gx (nG + sig a)) x * sg (ga (nG + sig b)) (gx (nG + sig b)) x) -/ ring),
    KR_Gt _ _ _ _ _ _ _ _ _ (add_pos (ga_pos _) (ga_pos _)) (add_pos (ga_pos _) (ga_pos _)), quart_s]
  simp only [gex, gd2, gce]; ring

theorem Ue2_eq (h : Th.Facts) {i j} (hi : i < nO) (hj : j < nO) (p q) :
    ∑ a ∈ range nZ, ccz i j a * KR 0 (gz a * phi p) (gz (sig a) * phi q) = Ue2 i j p q := by
  have t (a) := trial_Gt (ga_pos (nG + a)) (gx (nG + a)) fun _ => 0
  --> t : ∀ (a : ℕ), Trial (Gt (ga (nG + a)) (gx (nG + a)) fun x => 0)
  have t2 (n a) := trial_mul (trial_gz n) (Atrial a)
  --> t2 : ∀ (n a : ℕ), Trial (gz n * Aprim a)
  have e (n a b) : zV n a b = KR 0 (gz n * Aprim a) (gz (sig n) * Aprim b) := by
    rw [KR_smul 0 (gn (nG + n)) (gn (nG + sig n)) (trial_mul (Atrial a) (t n)) (trial_mul (Atrial b) (t (sig n)))
      (fun x => by simp only [Pi.mul_apply, gz, gam, Gt_zero]; ring) (fun x => by simp only [Pi.mul_apply, gz, gam, Gt_zero]; /-> x : Space  ⊢ gn (nG + sig n) * sg (ga (nG + sig n)) (gx (nG + sig n)) x * Aprim b x = gn (nG + sig n) * (Aprim b x * sg (ga (nG + sig n)) (gx (nG + sig n)) x) -/ ring),
      Aprim, Aprim, KR_Gt _ _ _ _ _ _ _ _ _ (add_pos (Asa_pos _) (ga_pos _)) (add_pos (Asa_pos _) (ga_pos _))]
    --> ⊢ zV n a b = gn (nG + n) * (gn (nG + sig n) * quart (Asa (Aps a)) (Asx (Aps a)) (Apl a) (ga (nG + n)) (gx (nG + n)) (fun x => 0) (Asa (Aps b)) (Asx (Aps b)) (Apl b) (ga (nG + sig n)) (gx (nG + sig n)) (fun x => 0) (kF 0 (rn 0)))
    simp only [zV, zX, zF2, zF1, memo, zF0, zG, zE, zP, quart, q3, qX, Nat.add_zero]
  have e2 (n p) : gz n * phi p = lc nA (Agu p) fun a => gz n * Aprim a := by
    ext x; simp only [phi, lc, Pi.mul_apply, mul_sum]; /-> x : Space  ⊢ ∑ i ∈ range nA, gz n x * (Agu p i * Aprim i x) = ∑ x_1 ∈ range nA, Agu p x_1 * (gz n x * Aprim x_1 x) -/ sums
  rw [sparse h hi hj]
  --> ⊢ ∑ m ∈ range (cln i j), cvl i j m * KR 0 (gz (cix i j m) * phi p) (gz (sig (cix i j m)) * phi q) = Ue2 i j p q
  simp only [e2, (bil_KR 0).ex _ _ _ _ (t2 _) (t2 _), Ue2, Ue1, Ue0, mul_sum]; rw [sum_rot]
  --> ⊢ ∑ i_1 ∈ range nA, ∑ j_1 ∈ range nA, ∑ m ∈ range (cln i j), cvl i j m * (Agu p i_1 * (Agu q j_1 * KR 0 (gz (cix i j m) * Aprim i_1) (gz (sig (cix i j m)) * Aprim j_1))) = ∑ x ∈ range nA, ∑ x_1 ∈ range nA, ∑ i_1 ∈ range (cln i j), Agu p x * (Agu q x_1 * (cvl i j i_1 * if x < x_1 then zL (sig (cix i j i_1)) x_1 x else zL (cix i j i_1) x x_1))
  refine sum_cg fun a _ => sum_cg fun b _ => sum_cg fun m hm => ?_
  --> a : ℕ;  x✝¹ : a < nA;  b : ℕ;  x✝ : b < nA;  m : ℕ;  hm : m < cln i j
  --> ⊢ cvl i j m * (Agu p a * (Agu q b * KR 0 (gz (cix i j m) * Aprim a) (gz (sig (cix i j m)) * Aprim b))) = Agu p a * (Agu q b * (cvl i j m * if a < b then zL (sig (cix i j m)) b a else zL (cix i j m) a b))
  have s := (h.2.2.1 _ (h.2.2.2.1 i hi j hj m hm)).2
  --> s : sig (sig (cix i j m)) = cix i j m
  by_cases l : a < b
  --> l : a < b
  · rw [if_pos l, zL, if_neg (by omega), e, s, (bil_KR 0).c (t2 _ _) (t2 _ _)]; /-> ⊢ cvl i j m * (Agu p a * (Agu q b * KR 0 (gz (sig (cix i j m)) * Aprim b) (gz (cix i j m) * Aprim a))) = Agu p a * (Agu q b * (cvl i j m * KR 0 (gz (sig (cix i j m)) * Aprim b) (gz (cix i j m) * Aprim a))) -/ ring
  --> l : ¬a < b
  · rw [if_neg l, zL, if_neg l, e]; /-> ⊢ … = Agu p a * (Agu q b * (cvl i j m * KR 0 (gz (cix i j m) * Aprim a) (gz (sig (cix i j m)) * Aprim b))) -/ ring

theorem hs_ok (h : Th.Facts) : ∑ i ∈ range nZ, ∑ j ∈ range nZ,
    (∑ k ∈ range nZ, Mzz i k * Asg j k) * (∑ k ∈ range nZ, Mzz j k * Asg i k) ≤ hsl ^ 2 := by
  obtain ⟨-, -, -, -, -, -, a, b, c, -⟩ := h
  --> a : ∀ i < nZ, ∀ k < nZ, 0 < xMb i ∧ xMn i k ≤ 1125899906842624 ∧ |qsc (Mzz i k) (xMb i) - ↑(xMn i k)| ≤ 1
  --> b : ∀ i < nZ, ∀ k < nZ, 0 < xAb i ∧ xAn i k ≤ 1125899906842624 ∧ |qsc (Asg i k) (xAb i) - ↑(xAn i k)| ≤ 1
  --> c : ∑ i ∈ range nZ, ∑ j ∈ range nZ, (MAp i j * MAp j i + |MAp i j| * MAe j i + |MAp j i| * MAe i j + MAe i j * MAe j i) ≤ hsl ^ 2
  refine le_trans (sum_le_sum fun i hi => sum_le_sum fun j hj => ?_) c
  --> i : ℕ;  hi : i ∈ range nZ;  j : ℕ;  hj : j ∈ range nZ
  --> ⊢ … ≤ MAp i j * MAp j i + |MAp i j| * MAe j i + |MAp j i| * MAe i j + MAe i j * MAe j i
  rw [mem_range] at hi hj
  --> hi : i < nZ;  hj : j < nZ
  --> ⊢ … ≤ (fun i_1 => MAp i i_1 * MAp i_1 i + |MAp i i_1| * MAe i_1 i + |MAp i_1 i| * MAe i i_1 + MAe i i_1 * MAe i_1 i) j
  have e1 : |∑ k ∈ range nZ, Mzz i k * Asg j k - MAp i j| ≤ MAe i j := fx_dot (a i hi) (b j hj)
  have e2 : |∑ k ∈ range nZ, Mzz j k * Asg i k - MAp j i| ≤ MAe j i := fx_dot (a j hj) (b i hi)
  have m {x y a b : ℝ} (h : |x| ≤ a) (k : |y| ≤ b) : x * y ≤ a * b :=
    (le_abs_self _).trans ((abs_mul _ _).trans_le (mul_le_mul h k (abs_nonneg _) ((abs_nonneg _).trans h)))
  linarith [m e1 e2, m (le_refl |MAp i j|) e2, m (le_refl |MAp j i|) e1]

theorem slow_Kf {E : Type*} [NormedAddCommGroup E] [MeasurableSpace E] {A : E → ℝ} (hA : Measurable A) {s : ℝ} (h : 0 ≤ s) :
    Slow fun x => Kf (A x ^ 2) s := by
  convert slow_gsum hA nK (fun j => kkq j ^ 2 / √(kwd j s) ^ 3) (t := fun j => 1 / kwd j s) (fun j => by unfold kwd; positivity) using 2 with x
  --> x : E  ⊢ Kf (A x ^ 2) s = gsum nK (fun j => kkq j ^ 2 / √(kwd j s) ^ 3) (fun j => 1 / kwd j s) (A x)
  simp only [Kf, gsum, show ∀ w, -(1 / w) * A x ^ 2 = -A x ^ 2 / w from fun w => by ring]; /-> ⊢ ∑ j ∈ range nK, kkq j ^ 2 * (rexp (-A x ^ 2 / kwd j s) / √(kwd j s) ^ 3) = ∑ x_1 ∈ range nK, kkq x_1 ^ 2 / √(kwd x_1 s) ^ 3 * rexp (-A x ^ 2 / kwd x_1 s) -/ sums

theorem weight_Vhar : Weight Vhar :=
  Weight.sum _ fun A _ => Weight.sum _ fun j _ => (slow_Kf (A := fun x : Space => ‖x - pt (Xn A)‖) (by fun_prop) (sq_nonneg _)).weight.const_mul _

def q1b (u : Space → ℝ) : ℝ := 1 / 2 * (∫ y, gradSq u y) + (∫ y, (Vhar y - Vnuc y + (TT * Alam + 5 * cz0)) * u y ^ 2) +
  TT * ∑ p ∈ range nM, ∑ q ∈ range nM, Bdat p q * (ov (phi p) u * ov (phi q) u)

theorem quad_eq (n A x) : quad n A x = ∑ i ∈ range n, ∑ j ∈ range n, A i j * (x i * x j) := by unfold quad; sums

theorem q1b_ge (hR : Rad.Facts) (hO : Ob.Facts) (h : Th.Facts) {u} (hu : Test u) (y : ℕ → ℝ) :
    2 * ∑ n ∈ range nZ, y n * (ov (gz n) u - ∑ p ∈ range nM, Ox0 n p * ov (phi p) u) - quad nZ A1m y ≤ q1b u := by
  obtain ⟨-, -, t0, t1, -⟩ := h.1
  --> t0 : 0 < TT;  t1 : TT + 8 * ∑ A ∈ range 5, eta A ≤ 1
  have a := mul_le_mul_of_nonneg_left (ob_main hR hO hu.trial fun n => 1 / TT * y n) t0.le
  --> a : TT * (2 * ∑ n ∈ range nZ, 1 / TT * y n * (ov (gam (nG + n)) u - ∑ p ∈ range nM, Ox0 n p * ov (phi p) u) - quad nZ (fun i j => Arm i j + bil nB Ksym (og (nG + i)) (og (nG + j))) fun n => 1 / TT * y n) ≤ TT * ((SS Alam u u - ∫ (x : Space), wfun nW wf x * u x ^ 2) + quad nM Bdat fun p => ov (phi p) u)
  refine le_of_eq_of_le ?_ (a.trans ?_)
  --> ⊢ … = TT * (2 * ∑ n ∈ range nZ, 1 / TT * y n * (ov (gam (nG + n)) u - ∑ p ∈ range nM, Ox0 n p * ov (phi p) u) - quad nZ (fun i j => Arm i j + bil nB Ksym (og (nG + i)) (og (nG + j))) fun n => 1 / TT * y n)
  · rw [mul_sub]; congr 1
    --> ⊢ … = TT * (2 * …)
    · simp only [mul_sum, gz]; /-> ⊢ ∑ i ∈ range nZ, 2 * (y i * (ov (gam (nG + i)) u - ∑ p ∈ range nM, Ox0 i p * ov (phi p) u)) = ∑ i ∈ range nZ, TT * (2 * (1 / TT * y i * (ov (gam (nG + i)) u - ∑ p ∈ range nM, Ox0 i p * ov (phi p) u))) -/ exact sum_cg fun _ _ => by field_simp
    --> ⊢ quad nZ A1m y = TT * …
    · simp only [quad, mul_sum, A1m_eq]; /-> ⊢ ∑ x ∈ range nZ, ∑ x_1 ∈ range nZ, y x * (1 / TT * (Arm x x_1 + bil nB Ksym (og (nG + x)) (og (nG + x_1)))) * y x_1 = ∑ x ∈ range nZ, ∑ i ∈ range nZ, TT * (1 / TT * y x * (Arm x i + bil nB Ksym (og (nG + x)) (og (nG + i))) * (1 / TT * y i)) -/ exact sum_cg fun _ _ => sum_cg fun _ _ => by field_simp
  --> ⊢ TT * ((SS Alam u u - ∫ (x : Space), wfun nW wf x * u x ^ 2) + quad nM Bdat fun p => ov (phi p) u) ≤ q1b u
  have I {V : Space → ℝ} (hV : Weight V) : HI (fun x => V x * u x ^ 2) (∫ x, V x * u x ^ 2) := ⟨(hV.mul_rapid (by fun_prop)).integrable, rfl⟩
  have J := (((I ((weight_Vhar.sub weight_Vnuc).add (.const (TT * Alam + 5 * cz0)))).add ((I (temp_wfun nW wf).weight).mul TT)).add
    ((I (.const Alam)).mul (-TT))).add (HI.sum (range 5) fun A _ => (I (V := fun x => 1 / ‖x - pt (Xn A)‖ ^ 2) (by fun_prop)).mul (eta A))
  --> J : HI (fun p => (Vhar p - Vnuc p + (TT * Alam + 5 * cz0)) * u p ^ 2 + TT * (wfun nW wf p * u p ^ 2) + -TT * (Alam * u p ^ 2) + ∑ i ∈ range 5, eta i * (1 / ‖p - pt (Xn i)‖ ^ 2 * u p ^ 2)) ((((∫ (x : Space), (Vhar x - Vnuc x + (TT * Alam + 5 * cz0)) * u x ^ 2) + TT * ∫ (x : Space), wfun nW wf x * u x ^ 2) + -TT * ∫ (x : Space), Alam * u x ^ 2) + ∑ i ∈ range 5, eta i * ∫ (x : Space), 1 / ‖x - pt (Xn i)‖ ^ 2 * u x ^ 2)
  have b := (integral_nonneg_of_ae ((pot_le hR).mono fun x hx => by
    --> x : Space
    --> hx : 0 ≤ Vhar x - Vnuc x + TT * wfun nW wf x + 5 * cz0 + ∑ A ∈ range 5, eta A * (1 / ‖x - pt (Xn A)‖ ^ 2)
    --> ⊢ 0 x ≤ (Vhar x - Vnuc x + (TT * Alam + 5 * cz0)) * u x ^ 2 + TT * (wfun nW wf x * u x ^ 2) + -TT * (Alam * u x ^ 2) + ∑ i ∈ range 5, eta i * (1 / ‖x - pt (Xn i)‖ ^ 2 * u x ^ 2)
    simp only [← mul_assoc, ← sum_mul, Pi.zero_apply]; linarith [mul_nonneg hx (sq_nonneg (u x))])).trans_eq J.2
  --> b : 0 ≤ (((∫ (x : Space), (Vhar x - Vnuc x + (TT * Alam + 5 * cz0)) * u x ^ 2) + TT * ∫ (x : Space), wfun nW wf x * u x ^ 2) + -TT * ∫ (x : Space), Alam * u x ^ 2) + ∑ i ∈ range 5, eta i * ∫ (x : Space), 1 / ‖x - pt (Xn i)‖ ^ 2 * u x ^ 2
  have c := sum_le_sum (s := range 5) fun A hA => mul_le_mul_of_nonneg_left (hardy hu (pt (Xn A))) (hR.1.2.2.2.2 A (by simp at hA; omega)).le
  --> c : ∑ i ∈ range 5, eta i * ∫ (x : Space), 1 / ‖x - pt (Xn i)‖ ^ 2 * u x ^ 2 ≤ ∑ i ∈ range 5, eta i * (4 * ∫ (x : Space), gradSq u x)
  rw [← sum_mul] at c
  --> c : … ≤ (∑ i ∈ range 5, eta i) * (4 * ∫ (x : Space), gradSq u x)
  have d := mul_le_mul_of_nonneg_right t1 (integral_nonneg (μ := volume) fun x => by unfold gradSq; positivity : 0 ≤ ∫ x, gradSq u x)
  --> d : (TT + 8 * ∑ A ∈ range 5, eta A) * ∫ (x : Space), gradSq u x ≤ 1 * ∫ (x : Space), gradSq u x
  rw [q1b, SS, form₁_self (by fun_prop) hu.trial, quad_eq]; /-> ⊢ TT * ((((∫ (x : Space), gradSq u x) / 2 + ∫ (x : Space), Alam * u x ^ 2) - …) + ∑ i ∈ range nM, ∑ j ∈ range nM, Bdat i j * (ov (phi i) u * ov (phi j) u)) ≤ ((1 / 2 * ∫ (y : Space), gradSq u y) + ∫ (y : Space), (Vhar y - Vnuc y + (TT * Alam + 5 * cz0)) * u y ^ 2) + TT * ∑ p ∈ range nM, ∑ q ∈ range nM, Bdat p q * (ov (phi p) u * ov (phi q) u) -/ linarith

theorem ext_main (hA : Act.Facts) (hR : Rad.Facts) (hO : Ob.Facts) (h : Th.Facts) {N up : ℕ} {ψ : Config N → ℝ} (hψ : Test ψ) (hP : Pauli up ψ)
    (hΨ : ‖embed up ψ‖ = 1) :
    0 ≤ kap * (1 / 2 * (∑ i, ∫ x, gradSqOf i ψ x) + (∑ i, ∫ x, (Vhar (x i) - Vnuc (x i) + (TT * Alam + 5 * cz0)) * ψ x ^ 2) +
      TT * v1 nM phi (embed up ψ) Bdat - v1 nM phi (embed up ψ) FAF +
      2 * ∑ i ∈ range nM, ∑ j ∈ range nM, ∑ a ∈ range nZ, ccz i j a * g2 (embed up ψ) (gti a) (bfn (sig a)) (phi i) (phi j)) +
      v2 nO phi (embed up ψ) Cee + kk2 * v1 nM phi (embed up ψ) MVV + (exC + v1 nL phi (embed up ψ) exHt + kk3 * v2 nL phi (embed up ψ) fun p q r s => exZt q r s p) := by
  have ⟨⟨oM, k0, _, _, l0, kl⟩, ⟨k3, kq, kn, oL, LM⟩, hs, _, _, hw, _⟩ := h
  --> oM : nO ≤ nM;  k0 : 0 < kap;  left✝³ : 0 < TT;  left✝² : TT + 8 * ∑ A ∈ range 5, eta A ≤ 1
  --> l0 : 0 ≤ hsl;  kl : kap ^ 2 + kk1 * hsl / 4 ≤ kap;  k3 : 0 < kk1 ∧ 0 < kk2 ∧ 1 / kk1 + 1 / kk2 ≤ 1
  --> kq : 0 < kkQ ∧ 0 < kk3 ∧ 1 / kkQ + 1 / kk3 ≤ 1;  kn : 0 < kka ∧ 0 < kkb ∧ 1 / kka + 1 / kkb ≤ 1
  --> oL : nO ≤ nL;  LM : nL ≤ nM;  hs : ∀ a < nZ, sig a < nZ ∧ sig (sig a) = a
  --> left✝¹ : ∀ i < nO, ∀ j < nO, ∀ m < cln i j, cix i j m < nZ
  --> left✝ : ∀ i < nO, ∀ j < nO, ∀ a < nZ, ccd (sig a) j i = ccd a i j
  --> hw : ∀ i < nO, (∀ j < nO, 0 < om1 i j ∧ 0 < om2 i j) ∧ ∑ j ∈ range nO, (1 / om1 i j + 1 / om2 i j) ≤ 1
  --> right✝ : (∀ i < nZ, ∀ k < nZ, 0 < xMb i ∧ xMn i k ≤ 1125899906842624 ∧ |qsc (Mzz i k) (xMb i) - ↑(xMn i k)| ≤ 1) ∧ (∀ i < nZ, ∀ k < nZ, 0 < xAb i ∧ xAn i k ≤ 1125899906842624 ∧ |qsc (Asg i k) (xAb i) - ↑(xAn i k)| ≤ 1) ∧ ∑ i ∈ range nZ, ∑ j ∈ range nZ, (MAp i j * MAp j i + |MAp i j| * MAe j i + |MAp j i| * MAe i j + MAe i j * MAe j i) ≤ hsl ^ 2 ∧ True
  have lq := (((((lift1_grad hψ).mul (1 / 2)).add (lift1_mean hψ ((weight_Vhar.sub weight_Vnuc).add (.const (TT * Alam + 5 * cz0))))).add
    ((Lift1.sum nM fun p => .sum nM fun q => (lift1_ov hψ hP (trial_phi p) (trial_phi q)).mul (Bdat p q)).mul TT)).add
    ((Lift1.sum nM fun p => .sum nZ fun a => (lift1_ov hψ hP (trial_gti a) (trial_phi p)).mul (Fmf p a)).mul 2)).add
    ((Lift1.sum nM fun p => .sum nM fun q => (lift1_ov hψ hP (trial_phi p) (trial_phi q)).mul (FAF p q)).mul (-1))
  obtain ⟨L, e, te, eg, eA, le⟩ := modes (n := nZ) (A := Amx) (δ := 0.000000000000001) (fun i _ j _ => Amx_symm i j) (by norm_num) trial_gti
    (q := fun u => q1b u + 2 * (∑ p ∈ range nM, ∑ a ∈ range nZ, Fmf p a * (ov (gti a) u * ov (phi p) u)) +
      -1 * ∑ p ∈ range nM, ∑ q ∈ range nM, FAF p q * (ov (phi p) u * ov (phi q) u))
    (by simp [q1b, ov, gradSq, pd]) fun u hu y => by
      --> u : Space → ℝ;  hu : Test u;  y : ℕ → ℝ
      --> ⊢ 2 * ∑ i ∈ range nZ, y i * ov (gti i) u - quad nZ Amx y + 1e-15 * ∑ i ∈ range nZ, y i ^ 2 ≤ q1b u + 2 * ∑ p ∈ range nM, ∑ a ∈ range nZ, Fmf p a * (ov (gti a) u * ov (phi p) u) + -1 * ∑ p ∈ range nM, ∑ q ∈ range nM, FAF p q * (ov (phi p) u * ov (phi q) u)
      obtain ⟨z, hz⟩ : ∃ z : ℕ → ℝ, ∀ p, ov (phi p) u = z p := ⟨_, fun _ => rfl⟩
      have e1 (n) : ov (gz n) u - ∑ p ∈ range nM, Ox0 n p * z p = ov (gti n) u - ∑ b ∈ range nZ, A1m n b * mv nM Fmf z b := by
        have a : ov (gti n) u = _ := (lin_ov hu.trial).two _ _ (trial_gz n) (trial_lc trial_phi)
        --> a : ov (gti n) u = 1 * ov (gz n) u + -1 * ov (lc nM (Oxm n) phi) u
        have b : ov _ u = _ := lin_ov hu.trial nM (Oxm n) phi trial_phi
        --> b : ov (lc nM (Oxm n) phi) u = ∑ a ∈ range nM, Oxm n a * (fun x => ov x u) (phi a)
        have c : ∑ b ∈ range nZ, A1m n b * mv nM Fmf z b = ∑ p ∈ range nM, FAFh p n * z p := by
          simp only [mv, FAFh, mul_sum, sum_mul]; rw [sum_comm]; /-> ⊢ ∑ y ∈ range nM, ∑ x ∈ range nZ, A1m n x * (z y * Fmf y x) = ∑ p ∈ range nM, ∑ i ∈ range nZ, Fmf p i * A1m n i * z p -/ sums
        rw [a, b, c]; simp only [Oxm, hz, sub_mul, sum_sub_distrib]; /-> ⊢ … = 1 * ov (gz n) u + -1 * (∑ x ∈ range nM, Ox0 n x * z x - ∑ x ∈ range nM, FAFh x n * z x) - ∑ p ∈ range nM, FAFh p n * z p -/ ring
      have e2 : ∑ p ∈ range nM, ∑ a ∈ range nZ, Fmf p a * (ov (gti a) u * z p) = ∑ a ∈ range nZ, mv nM Fmf z a * ov (gti a) u := by
        simp only [mv, sum_mul]; rw [sum_comm]; /-> ⊢ ∑ y ∈ range nZ, ∑ x ∈ range nM, Fmf x y * (ov (gti y) u * z x) = ∑ a ∈ range nZ, ∑ i ∈ range nM, z i * Fmf i a * ov (gti a) u -/ sums
      have e3 : quad nM FAF z = _ := quad_mv nM nZ A1m Fmf z
      --> e3 : quad nM FAF z = quad nZ A1m (mv nM Fmf z)
      have a := q1b_ge hR hO h hu fun n => y n - mv nM Fmf z n
      --> a : (2 * ∑ n ∈ range nZ, (y n - mv nM Fmf z n) * (ov (gz n) u - ∑ p ∈ range nM, Ox0 n p * ov (phi p) u) - quad nZ A1m fun n => y n - mv nM Fmf z n) ≤ q1b u
      simp only [hz, e1] at a ⊢
      --> a : (2 * ∑ x ∈ range nZ, (y x - mv nM Fmf z x) * (ov (gti x) u - ∑ b ∈ range nZ, A1m x b * mv nM Fmf z b) - …) ≤ q1b u
      --> ⊢ … ≤ q1b u + 2 * ∑ x ∈ range nM, ∑ x_1 ∈ range nZ, Fmf x x_1 * (ov (gti x_1) u * z x) + -1 * ∑ x ∈ range nM, ∑ x_1 ∈ range nM, FAF x x_1 * (z x * z x_1)
      rw [e2, ← quad_eq, e3]; unfold Amx
      --> ⊢ … - quad nZ (fun i j => A1m i j + if i = j then 1e-15 else 0) y + 1e-15 * ∑ i ∈ range nZ, y i ^ 2 ≤ q1b u + 2 * ∑ a ∈ range nZ, mv nM Fmf z a * ov (gti a) u + -1 * quad nZ A1m (mv nM Fmf z)
      rw [quad_add, quad_diag nZ fun _ => _, ← mul_sum]
      --> ⊢ … - (quad nZ A1m y + 1e-15 * ∑ i ∈ range nZ, y i ^ 2) + 1e-15 * ∑ i ∈ range nZ, y i ^ 2 ≤ …
      generalize mv nM Fmf z = f at a ⊢
      --> f : ℕ → ℝ
      --> a : (2 * ∑ x ∈ range nZ, (y x - f x) * (ov (gti x) u - ∑ b ∈ range nZ, A1m x b * f b) - quad nZ A1m fun n => y n - f n) ≤ q1b u
      --> ⊢ … ≤ q1b u + 2 * ∑ a ∈ range nZ, f a * ov (gti a) u + -1 * quad nZ A1m f
      have s : ∑ i ∈ range nZ, ∑ j ∈ range nZ, f i * A1m i j * y j = ∑ i ∈ range nZ, ∑ j ∈ range nZ, y i * A1m i j * f j := by
        rw [sum_comm]; /-> ⊢ ∑ y_1 ∈ range nZ, ∑ x ∈ range nZ, f x * A1m x y_1 * y y_1 = … -/ exact sum_cg fun i _ => sum_cg fun j _ => by rw [A1m, A1m, max_comm, min_comm]; /-> i : ℕ;  x✝¹ : i < nZ;  j : ℕ;  x✝ : j < nZ  ⊢ f j * A1mL (max i j) (min i j) * y i = y i * A1mL (max i j) (min i j) * f j -/ ring
      simp only [quad, mul_sub, sub_mul, sum_sub_distrib, mul_sum _ _ (y _), mul_sum _ _ (f _), ← mul_assoc] at a ⊢
      --> ⊢ … - (∑ i ∈ range nZ, ∑ j ∈ range nZ, y i * A1m i j * y j + 1e-15 * ∑ i ∈ range nZ, y i ^ 2) + 1e-15 * ∑ i ∈ range nZ, y i ^ 2 ≤ … + -1 * ∑ i ∈ range nZ, ∑ j ∈ range nZ, f i * A1m i j * f j
      linarith
  --> L : ℕ → ℕ → ℝ;  e : ℕ → Space → ℝ;  te : ∀ (m : ℕ), Trial (e m);  eg : ∀ i < nZ, gti i = lc nZ (L i) e
  --> eA : ∀ i < nZ, ∀ j < nZ, Amx i j = ∑ m ∈ range nZ, L i m * L j m
  --> le : ∀ (u : Space → ℝ), Test u → ∑ m ∈ range nZ, ov (e m) u * ov (e m) u ≤ q1b u + 2 * ∑ p ∈ range nM, ∑ a ∈ range nZ, Fmf p a * (ov (gti a) u * ov (phi p) u) + -1 * ∑ p ∈ range nM, ∑ q ∈ range nM, FAF p q * (ov (phi p) u * ov (phi q) u)
  have le1 := Lift1.sum nZ fun m => lift1_ov hψ hP (te m) (te m)
  --> le1 : Lift1 ψ (fun u => ∑ a ∈ range nZ, ov (e a) u * ov (e a) u) (∑ a ∈ range nZ, g1 (embed up ψ) (e a) (e a))
  have i1 := le1.le hψ lq le
  have tR (a) := (trial_gti (sig a)).const_mul (1 / 2)
  --> tR : ∀ (a : ℕ), Trial fun x => 1 / 2 * gti (sig a) x
  have i2 := (Lift1.sum nZ fun a => .sum nZ fun b => (lift1_ov hψ hP (tR a) (tR b)).mul (Mzz a b)).le hψ (le1.mul (hsl / 4)) fun u hu => by
    --> u : Space → ℝ;  hu : Test u
    --> ⊢ ∑ a ∈ range nZ, ∑ a_1 ∈ range nZ, Mzz a a_1 * (ov (fun x => 1 / 2 * gti (sig a) x) u * ov (fun x => 1 / 2 * gti (sig a_1) x) u) ≤ hsl / 4 * ∑ a ∈ range nZ, ov (e a) u * ov (e a) u
    have := hs_bound (n := nZ) (A := Asg) (L := fun i => L (sig i)) (Mx := Mzz) (fun i hi j hj => eA _ (hs i hi).1 _ (hs j hj).1)
      (fun i _ j _ => by rw [Mzz, Mzz, max_comm, min_comm]) l0 (hs_ok h) fun m => 1 / 2 * ov (e m) u
    --> this : (quad nZ Mzz fun i => ∑ m ∈ range nZ, 1 / 2 * ov (e m) u * L (sig i) m) ≤ hsl * ∑ m ∈ range nZ, (1 / 2 * ov (e m) u) ^ 2
    refine le_of_eq_of_le ?_ (this.trans_eq (by simp only [mul_sum]; /-> ⊢ ∑ i ∈ range nZ, hsl * (1 / 2 * ov (e i) u) ^ 2 = ∑ i ∈ range nZ, hsl / 4 * (ov (e i) u * ov (e i) u) -/ sums))
    --> ⊢ … = quad nZ Mzz fun i => ∑ m ∈ range nZ, 1 / 2 * ov (e m) u * L (sig i) m
    rw [← quad_eq]; refine quad_cg' fun a ha => ?_
    --> a : ℕ;  ha : a < nZ
    --> ⊢ ov (fun x => 1 / 2 * gti (sig a) x) u = ∑ m ∈ range nZ, 1 / 2 * ov (e m) u * L (sig a) m
    have b : ov _ u = _ := lin_ov hu.trial nZ (L (sig a)) e te
    --> b : ov (lc nZ (L (sig a)) e) u = ∑ a_1 ∈ range nZ, L (sig a) a_1 * (fun x => ov x u) (e a_1)
    rw [(lin_ov hu.trial).smul _ (trial_gti _), eg _ (hs a ha).1, b, mul_sum]; /-> ⊢ ∑ i ∈ range nZ, 1 / 2 * (L (sig a) i * (fun x => ov x u) (e i)) = … -/ sums
  --> i2 : (∑ a ∈ range nZ, ∑ a_1 ∈ range nZ, Mzz a a_1 * g1 (embed up ψ) (fun x => 1 / 2 * gti (sig a) x) fun x => 1 / 2 * gti (sig a_1) x) ≤ hsl / 4 * ∑ a ∈ range nZ, g1 (embed up ψ) (e a) (e a)
  generalize embed up ψ = Ψ at *
  --> Ψ : Fock;  hΨ : ‖Ψ‖ = 1
  --> le1 : Lift1 ψ (fun u => ∑ a ∈ range nZ, ov (e a) u * ov (e a) u) (∑ a ∈ range nZ, g1 Ψ (e a) (e a))
  --> i1 : ∑ a ∈ range nZ, g1 Ψ (e a) (e a) ≤ ((1 / 2 * ∑ i, ∫ (x : Config N), gradSqOf i ψ x) + ∑ i, ∫ (x : Config N), (Vhar (x i) - Vnuc (x i) + (TT * Alam + 5 * cz0)) * ψ x ^ 2) + TT * ∑ a ∈ range nM, ∑ a_1 ∈ range nM, Bdat a a_1 * g1 Ψ (phi a) (phi a_1) + 2 * ∑ a ∈ range nM, ∑ a_1 ∈ range nZ, Fmf a a_1 * g1 Ψ (gti a_1) (phi a) + -1 * ∑ a ∈ range nM, ∑ a_1 ∈ range nM, FAF a a_1 * g1 Ψ (phi a) (phi a_1)
  --> i2 : (∑ a ∈ range nZ, ∑ a_1 ∈ range nZ, Mzz a a_1 * g1 Ψ (fun x => 1 / 2 * gti (sig a) x) fun x => 1 / 2 * gti (sig a_1) x) ≤ hsl / 4 * ∑ a ∈ range nZ, g1 Ψ (e a) (e a)
  --> ⊢ 0 ≤ kap * (… + TT * v1 nM phi Ψ Bdat - v1 nM phi Ψ FAF + 2 * ∑ i ∈ range nM, ∑ j ∈ range nM, ∑ a ∈ range nZ, ccz i j a * g2 Ψ (gti a) (bfn (sig a)) (phi i) (phi j)) + v2 nO phi Ψ Cee + kk2 * v1 nM phi Ψ MVV + (exC + v1 nL phi Ψ exHt + kk3 * v2 nL phi Ψ fun p q r s => exZt q r s p)
  have tV (a) : Trial (lc nM (fun p => Vzp p a) phi) := trial_lc trial_phi
  have i3 := ext_all (β := bet) (kQ := kkQ) (k3 := kk3) (ka := kka) (kb := kkb) (w1 := om1) (w2 := om2) ((phi_on hA).mono LM) oL hΨ
    (fun a => trial_bfn (sig a)) (fun a => (tR a).add (tV a)) te (fun a x => by
      --> a : ℕ;  x : Space
      --> ⊢ bfn (sig a) x = 1 / 2 * gti (sig a) x + lc nM (fun p => Vzp p a) phi x + lc nL (bet a) phi x
      simp only [bfn, gti, lc, Vzp, sub_mul, sum_sub_distrib, ite_mul, zero_mul, sum_lt LM]; ring) kq kn hw ccz Fmf eg eA kap
  have i4 := K2.mat (Ψ := Ψ) (k1 := kk1) (k2 := kk2) k3 (Mzz_psd h (psd_congr (psd_gram nZ (range nZ) L) fun i hi j hj => (eA i hi j hj).symm))
    (fun i _ j _ => by rw [Mzz, Mzz, max_comm, min_comm]) (fun a => (tR a).add (tV a)) tR tV fun _ _ => rfl
  --> i4 : v1 nZ (fun a x => 1 / 2 * gti (sig a) x + lc nM (fun p => Vzp p a) phi x) Ψ Mzz ≤ kk1 * v1 nZ (fun a x => 1 / 2 * gti (sig a) x) Ψ Mzz + kk2 * v1 nZ (fun a => lc nM (fun p => Vzp p a) phi) Ψ Mzz
  unfold v1 at i4
  --> i4 : ∑ p ∈ range nZ, ∑ q ∈ range nZ, Mzz p q * g1 Ψ (… p) ((fun a x => 1 / 2 * gti (sig a) x + lc nM (fun p => Vzp p a) phi x) q) ≤ kk1 * ∑ p ∈ range nZ, ∑ q ∈ range nZ, Mzz p q * g1 Ψ ((fun a x => 1 / 2 * gti (sig a) x) p) ((fun a x => 1 / 2 * gti (sig a) x) q) + kk2 * ∑ p ∈ range nZ, ∑ q ∈ range nZ, Mzz p q * g1 Ψ (… p) ((fun a => lc nM (fun p => Vzp p a) phi) q)
  simp only [← Mzz_eq, Obm_eq hA] at i3
  have a1 : ∑ i ∈ range nM, ∑ j ∈ range nM, ∑ a ∈ range nZ, ccz i j a * g2 Ψ (gti a) (bfn (sig a)) (phi i) (phi j) =
      ∑ i ∈ range nO, ∑ j ∈ range nO, ∑ a ∈ range nZ, ccz i j a * g2 Ψ (gti a) (bfn (sig a)) (phi i) (phi j) := by
    simp only [← sum_lt oM]; refine sum_cg fun i _ => ?_
    --> i : ℕ;  x✝ : i < nM
    --> ⊢ … = if i < nO then ∑ i_1 ∈ range nM, if i_1 < nO then ∑ a ∈ range nZ, ccz i i_1 a * g2 Ψ (gti a) (bfn (sig a)) (phi i) (phi i_1) else 0 else 0
    split_ifs with l
    --> l : i < nO
    --> ⊢ ∑ j ∈ range nM, ∑ a ∈ range nZ, ccz i j a * g2 Ψ (gti a) (bfn (sig a)) (phi i) (phi j) = ∑ i_1 ∈ range nM, if i_1 < nO then ∑ a ∈ range nZ, ccz i i_1 a * g2 Ψ (gti a) (bfn (sig a)) (phi i) (phi i_1) else 0
    · exact sum_cg fun j _ => by split_ifs with l; rfl; /-> j : ℕ;  x✝ : j < nM;  l : ¬j < nO  ⊢ ∑ a ∈ range nZ, ccz i j a * g2 Ψ (gti a) (bfn (sig a)) (phi i) (phi j) = 0 -/ simp [ccz, l]
    --> l : ¬i < nO
    --> ⊢ ∑ j ∈ range nM, ∑ a ∈ range nZ, ccz i j a * g2 Ψ (gti a) (bfn (sig a)) (phi i) (phi j) = 0
    · simp [ccz, l]
  have a2 : ∑ p ∈ range nM, ∑ a ∈ range nZ, Fmf p a * g1 Ψ (gti a) (phi p) =
      ∑ i ∈ range nO, ∑ a ∈ range nZ, Fmf i a * g1 Ψ (gti a) (phi i) := by
    rw [← sum_lt oM]; refine sum_cg fun i _ => ?_
    --> i : ℕ;  x✝ : i < nM  ⊢ … = if i < nO then ∑ a ∈ range nZ, Fmf i a * g1 Ψ (gti a) (phi i) else 0
    split_ifs with l; rfl; /-> l : ¬i < nO  ⊢ ∑ a ∈ range nZ, Fmf i a * g1 Ψ (gti a) (phi i) = 0 -/ simp [Fmf, ccz, l]
  have a3 : v2 nO phi Ψ Cee = v2 nO phi Ψ fun i j k l => bil nZ (fun a b => Amx a b * Obm (sig a) (sig b)) (ccz i j) (ccz k l) :=
    v2_cg fun i hi j hj k hk l hl => (sparse2 h hi hj hk hl Czz).symm
  have a4 : v1 nM phi Ψ MVV = ∑ a ∈ range nZ, ∑ b ∈ range nZ, Mzz a b * g1 Ψ (lc nM (fun p => Vzp p a) phi) (lc nM (fun p => Vzp p b) phi) := by
    simp only [g1_lc (phi_on hA), ← v1_mul, ← v1_sum]; congr 1; ext p q
    --> p q : ℕ  ⊢ MVV p q = ∑ k ∈ range nZ, ∑ k_1 ∈ range nZ, Mzz k k_1 * (Vzp p k * Vzp q k_1)
    simp only [MVV, MVVh, mul_sum]; /-> ⊢ ∑ a ∈ range nZ, ∑ i ∈ range nZ, Vzp p a * (Vzp q i * Mzz a i) = … -/ sums
  have g6 {i j k l} (hi : i < nO) (hj : j < nO) (hk : k < nO) (hl : l < nO) (p q) :
      bil nZ Amx (fun a => ccz i j a * bet a p) (fun a => ccz k l a * bet a q) = Gm6 i j p k l q := by
    simp only [bil, mul_assoc, sparse h hi hj, sparse h hk hl, Gm6, Gmx, cvb]
  have g4 {i j} (hi : i < nO) (hj : j < nO) (p k) : bil nZ Amx (fun a => ccz i j a * bet a p) (Fmf k) = Gm4 i j p k := by
    simp only [bil, mul_assoc, sparse h hi hj, Gm4, FAGh, cvb]
  have a5 : exH nO kk3 (1 / kka) (fun i j p k l q => bil nZ Amx (fun a => ccz i j a * bet a p) fun a => ccz k l a * bet a q)
      (fun i j p k => bil nZ Amx (fun a => ccz i j a * bet a p) (Fmf k)) = exHt := by
    ext p q; /-> p q : ℕ  ⊢ exH nO kk3 (1 / kka) … (fun i j p k => …) p q = exHt p q -/ simp +contextual only [exH, exHt, sum_range, g6, g4, Fin.is_lt]
  have a6 : exZ nO (fun i j p k l q => bil nZ Amx (fun a => ccz i j a * bet a p) fun a => ccz k l a * bet a q) = fun p q r s => exZt q r s p := by
    ext p q r s; /-> p q r s : ℕ  ⊢ exZ nO (fun i j p k l q => …) p q r s = exZt q r s p -/ simp +contextual only [exZ, exZt, sum_range, g6, Fin.is_lt]
  have a7 : exC = 2 * kk3 * ∑ i ∈ range nO, bil nZ Amx (Fmf i) (Fmf i) := rfl
  rw [a5, a6] at i3
  rw [a1, a3, a4, a7, v1.eq_1 nM, v1.eq_1 nM]; rw [a2] at i1
  --> i1 : ∑ a ∈ range nZ, g1 Ψ (e a) (e a) ≤ … + 2 * ∑ i ∈ range nO, ∑ a ∈ range nZ, Fmf i a * g1 Ψ (gti a) (phi i) + …
  --> ⊢ (long)
  have E0 : 0 ≤ ∑ m ∈ range nZ, g1 Ψ (e m) (e m) := sum_nonneg fun _ _ => sum_nonneg fun _ _ => real_inner_self_nonneg
  linarith [mul_le_mul_of_nonneg_left i1 k0.le, mul_le_mul_of_nonneg_left i2 k3.1.le, mul_le_mul_of_nonneg_right kl E0]

end W
end
end

-- Module Cert
def Cert.Facts : Prop :=
  (Numerics.psd Numerics.«nM» fun «p» «q» : ℕ => ((((((Numerics.«FAF» «p» «q») - (Numerics.«TT» * (Numerics.«Bdat» «p» «q»))) - ((Numerics.«kk2» / Numerics.«kap») * (Numerics.«MVV» «p» «q»))) - (((1 : ℝ) / Numerics.«kap») * (if ((«p» < Numerics.«nL») ∧ («q» < … (the rest restates the numerics in Lean)
section
open MeasureTheory Real Finset QM QM.Fock Numerics
noncomputable section
namespace W

theorem fin_ok (hA : Act.Facts) (h : Cert.Facts) {s : ℕ} (hs : s < 2) : FinOK nM U4f Uef X4f (sgn s) := by
  obtain ⟨-, b, fY, fU, fV, p, ⟨-, bl⟩, -⟩ := h
  --> b : ∀ s < 2, (∀ k < bn s, bP k < nM ∧ bQ k < nM) ∧ (∀ p < nM, ∀ q < nM, s = 1 ∧ p = q ∨ bT p q < bn s ∧ (bP (bT p q) = p ∧ bQ (bT p q) = q ∨ bP (bT p q) = q ∧ bQ (bT p q) = p)) ∧ ∀ k < bn s, ∀ l < bn s, bI4f s k l = if k = l then bdg k else 0
  --> fY : ∀ s < 2, ∀ i < bn s, ∀ k < bn s, 0 < xYb s i ∧ xYn s i k ≤ 1125899906842624 ∧ |qsc (bY s i k) (xYb s i) - ↑(xYn s i k)| ≤ 1
  --> fU : ∀ s < 2, ∀ i < bn s, ∀ k < bn s, 0 < xUb s i ∧ xUn s i k ≤ 1125899906842624 ∧ |qsc (bU s i k) (xUb s i) - ↑(xUn s i k)| ≤ 1
  --> fV : ∀ s < 2, ∀ i < bn s, ∀ k < bn s, 0 < xVb s i ∧ xVn s i k ≤ 1125899906842624 ∧ |qsc (bV s i k) (xVb s i) - ↑(xVn s i k)| ≤ 1
  --> p : ∀ s < 2, psd (bn s) fun k l => 2 * (bdg k * bY s l k - if bP k < nO ∧ bQ k < nO then ∑ m ∈ range (bn s), bUe s k m * bY s l m else 0) + bX4f s k l - bR s (max k l) (min k l) - if k = l then ↑(bn s) / 70368744177664 * bE s k * bES s else 0
  --> bl : ∀ s < 2, bn s ≤ nPP
  have fl (f : ℕ → ℕ → ℕ → ℕ) {i k} (hi : i < bn s) (hk : k < bn s) :
      f (((s * nPP + i) * nPP + k) / nPP / nPP) (((s * nPP + i) * nPP + k) / nPP % nPP) (((s * nPP + i) * nPP + k) % nPP) = f s i k := by
    have d (a) {k} (hk : k < bn s) : (a * nPP + k) / nPP = a ∧ (a * nPP + k) % nPP = k :=
      (Nat.div_mod_unique (by have := bl s hs; omega)).2 ⟨by ring, hk.trans_le (bl s hs)⟩
    rw [(d _ hk).1, (d _ hk).2, (d _ hi).1, (d _ hi).2]
  have dU {i j} (hi : i < bn s) (hj : j < bn s) : dotxU (bn s) ((s * nPP + i) * nPP) ((s * nPP + j) * nPP) = ∑ k ∈ range (bn s), mulhi (xYn s i k) (xUn s j k) :=
    sum_congr rfl fun k hk => congrArg₂ mulhi (fl xYn hi (mem_range.1 hk)) (fl xUn hj (mem_range.1 hk))
  have dV {i j} (hi : i < bn s) (hj : j < bn s) : dotxV (bn s) ((s * nPP + i) * nPP) ((s * nPP + j) * nPP) = ∑ k ∈ range (bn s), mulhi (xYn s i k) (xVn s j k) :=
    sum_congr rfl fun k hk => congrArg₂ mulhi (fl xYn hi (mem_range.1 hk)) (fl xVn hj (mem_range.1 hk))
  obtain ⟨b1, b2, b3⟩ := b s hs
  --> b1 : ∀ k < bn s, bP k < nM ∧ bQ k < nM
  --> b2 : ∀ p < nM, ∀ q < nM, s = 1 ∧ p = q ∨ bT p q < bn s ∧ (bP (bT p q) = p ∧ bQ (bT p q) = q ∨ bP (bT p q) = q ∧ bQ (bT p q) = p)
  --> b3 : ∀ k < bn s, ∀ l < bn s, bI4f s k l = if k = l then bdg k else 0
  replace fY := fY s hs; replace fU := fU s hs; replace fV := fV s hs
  --> fY : ∀ i < bn s, ∀ k < bn s, 0 < xYb s i ∧ xYn s i k ≤ 1125899906842624 ∧ |qsc (bY s i k) (xYb s i) - ↑(xYn s i k)| ≤ 1
  --> fU : ∀ i < bn s, ∀ k < bn s, 0 < xUb s i ∧ xUn s i k ≤ 1125899906842624 ∧ |qsc (bU s i k) (xUb s i) - ↑(xUn s i k)| ≤ 1
  --> fV : ∀ i < bn s, ∀ k < bn s, 0 < xVb s i ∧ xVn s i k ≤ 1125899906842624 ∧ |qsc (bV s i k) (xVb s i) - ↑(xVn s i k)| ≤ 1
  refine finOK_of_blk (n := bn s) (P := bP) (Q := bQ) (dg := bdg) (Y := bY s) (by unfold sgn; split_ifs <;> simp) b1
    (fun p hp q hq => (b2 p hp q hq).imp (fun h => ⟨by simp [sgn, h.1], h.2⟩) fun h => ⟨_, h⟩) b3 ?_
  --> ⊢ psd (bn s) fun k l => 2 * (bdg k * bY s l k - ∑ m ∈ range (bn s), blk bP bQ (sgn s) Uef k m * bY s l m) + blk bP bQ (sgn s) X4f k l - bil (bn s) (blk bP bQ (sgn s) U4f) (bY s k) (bY s l)
  have sy : ∀ k < bn s, ∀ l < bn s, bU s k l = bU s l k := fun k hk l hl => by
    --> k : ℕ;  hk : k < bn s;  l : ℕ;  hl : l < bn s  ⊢ bU s k l = bU s l k
    have t {a b} (ha : a < nM) (hb : b < nM) := (hA.2.2.2.1.2 a ha b hb).2.1
    --> t : ∀ {a b : ℕ}, a < nM → b < nM → tt a b = tt b a
    obtain ⟨a, b⟩ := b1 k hk; obtain ⟨c, d⟩ := b1 l hl
    --> a : bP k < nM;  b : bQ k < nM;  c : bP l < nM;  d : bQ l < nM
    simp only [bU, bU4f, U4f]; rw [t a c, t a d, t b c, t b d]; /-> ⊢ AEU (tt (bP l) (bP k)) (tt (bQ l) (bQ k)) + AEU (tt (bQ l) (bQ k)) (tt (bP l) (bP k)) + sgn s * (AEU (tt (bQ l) (bP k)) (tt (bP l) (bQ k)) + AEU (tt (bP l) (bQ k)) (tt (bQ l) (bP k))) = AEU (tt (bP l) (bP k)) (tt (bQ l) (bQ k)) + AEU (tt (bQ l) (bQ k)) (tt (bP l) (bP k)) + sgn s * (AEU (tt (bP l) (bQ k)) (tt (bQ l) (bP k)) + AEU (tt (bQ l) (bP k)) (tt (bP l) (bQ k))) -/ ring
  have err : ∀ k < bn s, ∀ l < bn s, |bil (bn s) (bU s) (bY s k) (bY s l) - bR s (max k l) (min k l)| ≤ bn s / 70368744177664 * bE s k * bE s l := by
    intro k hk l hl
    --> k : ℕ;  hk : k < bn s;  l : ℕ;  hl : l < bn s
    wlog le : l ≤ k generalizing k l
    --> this : ∀ k < bn s, ∀ l < bn s, l ≤ k → |bil (bn s) (bU s) (bY s k) (bY s l) - bR s (max k l) (min k l)| ≤ ↑(bn s) / 70368744177664 * bE s k * bE s l
    --> le : ¬l ≤ k
    · refine le_of_eq_of_le ?_ ((this l hl k hk (by omega)).trans_eq (by ring))
      --> ⊢ … = |bil (bn s) (bU s) (bY s l) (bY s k) - bR s (max l k) (min l k)|
      rw [max_comm, min_comm]; congr 2
      --> ⊢ bil (bn s) (bU s) (bY s k) (bY s l) = bil (bn s) (bU s) (bY s l) (bY s k)
      simp only [bil, mul_sum]; rw [sum_comm]; /-> ⊢ ∑ y ∈ range (bn s), ∑ x ∈ range (bn s), bY s k x * (bY s l y * bU s x y) = ∑ x ∈ range (bn s), ∑ i ∈ range (bn s), bY s l x * (bY s k i * bU s x i) -/ exact sum_cg fun a ha => sum_cg fun b hb => by rw [sy a ha b hb]; /-> a : ℕ;  ha : a < bn s;  b : ℕ;  hb : b < bn s  ⊢ bY s k b * (bY s l a * bU s b a) = bY s l a * (bY s k b * bU s b a) -/ ring
    --> le : l ≤ k
    rw [max_eq_left le, min_eq_right le]
    --> ⊢ |bil (bn s) (bU s) (bY s k) (bY s l) - bR s k l| ≤ ↑(bn s) / 70368744177664 * bE s k * bE s l
    have e1 : |∑ m ∈ range (bn s), bY s k m * bV s l m - bR s k l| ≤ bn s * (xYb s k * xVb s l / 70368744177664) := by
      rw [bR, if_neg (by omega), dV hk hl]; /-> ⊢ |… - xYb s k * xVb s l * qdot (bn s) (∑ k_1 ∈ range (bn s), mulhi (xYn s k k_1) (xVn s l k_1)) (xYs s k) (xVs s l)| ≤ … -/ exact fx_dot (fY k hk) (fV l hl)
    have e2 : |bil (bn s) (bU s) (bY s k) (bY s l) - ∑ m ∈ range (bn s), bY s k m * bV s l m| ≤
        (∑ m ∈ range (bn s), |bY s k m| * xUb s m) * (bn s * (xYb s l / 70368744177664)) := by
      rw [bil, ← sum_sub_distrib, sum_mul]
      --> ⊢ |∑ x ∈ range (bn s), (bY s k x * ∑ j ∈ range (bn s), bY s l j * bU s x j - bY s k x * bV s l x)| ≤ ∑ i ∈ range (bn s), |bY s k i| * xUb s i * …
      refine (abs_sum_le_sum_abs _ _).trans (sum_le_sum fun m hm => ?_)
      --> m : ℕ;  hm : m ∈ range (bn s)
      --> ⊢ |bY s k m * ∑ j ∈ range (bn s), bY s l j * bU s m j - bY s k m * bV s l m| ≤ |bY s k m| * xUb s m * …
      have e : |∑ j ∈ range (bn s), bY s l j * bU s m j - bV s l m| ≤ bn s * (xYb s l * xUb s m / 70368744177664) := by
        rw [bV, dU hl (mem_range.1 hm)]; /-> ⊢ |… - xYb s l * xUb s m * qdot (bn s) (∑ k ∈ range (bn s), mulhi (xYn s l k) (xUn s m k)) (xYs s l) (xUs s m)| ≤ … -/ exact fx_dot (fY l hl) (fU m (mem_range.1 hm))
      rw [← mul_sub, abs_mul]; /-> ⊢ |bY s k m| * |… - bV s l m| ≤ … -/ exact (mul_le_mul_of_nonneg_left e (abs_nonneg _)).trans_eq (by ring)
    refine (abs_sub_le _ _ _).trans ((add_le_add e2 e1).trans ?_)
    --> ⊢ (∑ m ∈ range (bn s), |bY s k m| * xUb s m) * (↑(bn s) * (xYb s l / 70368744177664)) + ↑(bn s) * (xYb s k * xVb s l / 70368744177664) ≤ …
    have P (k) : 0 ≤ ∑ m ∈ range (bn s), |bY s k m| * xUb s m :=
      sum_nonneg fun m hm => mul_nonneg (abs_nonneg _) (fU m (mem_range.1 hm) l hl).1.le
    have G {n a b c d e f : ℝ} (_ : 0 ≤ n) (_ : 0 ≤ a) (_ : 0 ≤ b) (_ : 0 < c) (_ : 0 < d) (_ : 0 < e) (_ : 0 < f) :
        a * (n * (d / 70368744177664)) + n * (c * f / 70368744177664) ≤ n / 70368744177664 * ((a + e) / 150 + 150 * c) * ((b + f) / 150 + 150 * d) := by
      have : 0 ≤ n * ((a + e) * (b + f) / 22500 + 22500 * c * d + e * d + c * b) := by positivity
      linarith
    exact G (Nat.cast_nonneg _) (P k) (P l) (fY k hk l hl).1 (fY l hl l hl).1 (fV k hk l hl).1 (fV l hl l hl).1
  refine psd_near (a := fun k => bn s / 70368744177664 * bE s k) (b := bE s) (A := fun k l => 2 * (bdg k * bY s l k -
    ∑ m ∈ range (bn s), blk bP bQ (sgn s) Uef k m * bY s l m) + blk bP bQ (sgn s) X4f k l - bR s (max k l) (min k l)) (fun k hk l hl => ?_)
    (psd_congr (p s hs) fun k _ l _ => congrArg₂ _ (congrArg (fun x => 2 * (bdg k * bY s l k - x) + bX4f s k l - bR s (max k l) (min k l)) ?_) ?_)
  --> k : ℕ;  hk : k < bn s;  l : ℕ;  hl : l < bn s
  --> ⊢ |… - (2 * (bdg k * bY s l k - ∑ m ∈ range (bn s), blk bP bQ (sgn s) Uef k m * bY s l m) + blk bP bQ (sgn s) X4f k l - bR s (max k l) (min k l))| ≤ ↑(bn s) / 70368744177664 * bE s k * bE s l
  · rw [sub_sub_sub_cancel_left, abs_sub_comm]; /-> ⊢ |… - bR s (max k l) (min k l)| ≤ … -/ exact err k hk l hl
  --> k : ℕ;  x✝¹ : k < bn s;  l : ℕ;  x✝ : l < bn s
  --> ⊢ (if bP k < nO ∧ bQ k < nO then ∑ m ∈ range (bn s), bUe s k m * bY s l m else 0) = …
  · split_ifs with c
    --> c : bP k < nO ∧ bQ k < nO
    --> ⊢ ∑ m ∈ range (bn s), bUe s k m * bY s l m = ∑ m ∈ range (bn s), blk bP bQ (sgn s) Uef k m * bY s l m
    · rfl
    --> c : ¬(bP k < nO ∧ bQ k < nO)  ⊢ 0 = ∑ m ∈ range (bn s), blk bP bQ (sgn s) Uef k m * bY s l m
    · simp only [blk, Uef, c, and_comm (a := bQ k < nO), if_false]; /-> ⊢ 0 = ∑ x ∈ range (bn s), (0 + 0 + sgn s * (0 + 0)) * bY s l x -/ simp
  --> k : ℕ;  x✝¹ : k < bn s;  l : ℕ;  x✝ : l < bn s
  --> ⊢ (if k = l then ↑(bn s) / 70368744177664 * bE s k * bES s else 0) = if k = l then (↑(bn s) / 70368744177664 * bE s k * ∑ k ∈ range (bn s), bE s k + bE s k * ∑ k ∈ range (bn s), ↑(bn s) / 70368744177664 * bE s k) / 2 else 0
  · rw [← mul_sum, bES]; /-> ⊢ (if k = l then … else 0) = if k = l then (↑(bn s) / 70368744177664 * bE s k * ∑ k ∈ range (bn s), bE s k + bE s k * (↑(bn s) / 70368744177664 * ∑ i ∈ range (bn s), bE s i)) / 2 else 0 -/ split_ifs <;> ring

theorem gram_nat (r : ℕ) (d : ℕ → ℝ) (g : ℕ → ℕ → ℕ) (i j : ℕ) :
    (if max i j < min i j then 0 else d (max i j) * d (min i j) * (((∑ k ∈ range r, g (max i j) k * g (min i j) k + r * 70921729622016 : ℕ) : ℝ) -
      ((8421504 * (∑ k ∈ range r, g (max i j) k + ∑ k ∈ range r, g (min i j) k) : ℕ) : ℝ))) =
    ∑ k ∈ range r, d i * (g i k - 8421504) * (d j * (g j k - 8421504)) := by
  refine sym_tab' (f := fun i j => d i * d j * (((∑ k ∈ range r, g i k * g j k + r * 70921729622016 : ℕ) : ℝ) -
      ((8421504 * (∑ k ∈ range r, g i k + ∑ k ∈ range r, g j k) : ℕ) : ℝ)))
    (g := fun i j => ∑ k ∈ range r, d i * (g i k - 8421504) * (d j * (g j k - 8421504))) (fun i j => ?_) (fun i j => by sums) i j
  --> ⊢ d i * d j * (↑(∑ k ∈ range r, g i k * g j k + r * 70921729622016) - ↑(8421504 * (∑ k ∈ range r, g i k + ∑ k ∈ range r, g j k))) = …
  induction r with
  --> ⊢ d i * d j * (↑(∑ k ∈ range 0, g i k * g j k + 0 * 70921729622016) - ↑(8421504 * (∑ k ∈ range 0, g i k + ∑ k ∈ range 0, g j k))) = ∑ k ∈ range 0, …
  | zero => simp
  --> ih : d i * d j * (↑(∑ k ∈ range r, g i k * g j k + r * 70921729622016) - ↑(8421504 * (∑ k ∈ range r, g i k + ∑ k ∈ range r, g j k))) = ∑ k ∈ range r, d i * (↑(g i k) - 8421504) * (d j * (↑(g j k) - 8421504))
  --> ⊢ d i * d j * (↑(∑ k ∈ range (r + 1), g i k * g j k + (r + 1) * 70921729622016) - ↑(8421504 * (∑ k ∈ range (r + 1), g i k + ∑ k ∈ range (r + 1), g j k))) = ∑ k ∈ range (r + 1), …
  | succ r ih => simp only [sum_range_succ, ← ih]; push_cast; /-> ⊢ d i * d j * (∑ x ∈ range r, ↑(g i x) * ↑(g j x) + ↑(g i r) * ↑(g j r) + (↑r + 1) * 70921729622016 - 8421504 * (∑ x ∈ range r, ↑(g i x) + ↑(g i r) + (∑ x ∈ range r, ↑(g j x) + ↑(g j r)))) = d i * d j * (∑ x ∈ range r, ↑(g i x) * ↑(g j x) + ↑r * 70921729622016 - 8421504 * (∑ x ∈ range r, ↑(g i x) + ∑ x ∈ range r, ↑(g j x))) + d i * (↑(g i r) - 8421504) * (d j * (↑(g j r) - 8421504)) -/ ring

theorem pos_Q {M φ} {Ψ : Fock} (hφ : ON M φ) (hΨ : ‖Ψ‖ = 1) (x : ℕ → ℕ → ℝ) :
    Pos M φ Ψ (∑ p ∈ range M, ∑ q ∈ range M, (4 * (x p q * x p q) - 2 * (x p q * x q p)))
      (fun p q => ∑ j ∈ range M, (x j p * x q j + x p j * x j q - 2 * (x j p * x j q) - 2 * (x p j * x q j))) fun p q r s => x p q * x r s := by
  let v (a b p q : ℕ) := create a (φ p) (create b (φ q) Ψ)
  have e : ∀ p ∈ range M, ∀ q ∈ range M, ∀ r ∈ range M, ∀ s ∈ range M,
      ∑ a ∈ range 2, ∑ b ∈ range 2, inner ℝ (x p q • v a b p q) (x r s • v a b r s) = x p q * x r s * g2 Ψ (φ p) (φ q) (φ r) (φ s) +
      (if q = s then if p = r then 4 * (x p q * x r s) else 0 else 0) - (if p = s then if q = r then 2 * (x p q * x r s) else 0 else 0) -
      (if p = r then 2 * (x p q * x r s) * g1 Ψ (φ q) (φ s) else 0) - (if q = s then 2 * (x p q * x r s) * g1 Ψ (φ p) (φ r) else 0) +
      (if p = s then x p q * x r s * g1 Ψ (φ q) (φ r) else 0) + (if q = r then x p q * x r s * g1 Ψ (φ p) (φ s) else 0) := by
    intro p hp q hq r hr s hs
    --> p : ℕ;  hp : p ∈ range M;  q : ℕ;  hq : q ∈ range M;  r : ℕ;  hr : r ∈ range M;  s : ℕ
    --> hs : s ∈ range M
    rw [mem_range] at hp hq hr hs
    --> hp : p < M;  hq : q < M;  hr : r < M;  hs : s < M
    have ac {p q} (hp : p < M) (hq : q < M) (a b u) : destroy a (φ p) (create b (φ q) u) =
        (if a = b then if p = q then 1 else 0 else 0 : ℝ) • u - create b (φ q) (destroy a (φ p) u) := by
      rw [destroy_create _ _ _ (hφ.tr p).rapid (hφ.tr q).rapid, ← hφ.on p hp q hq]; /-> ⊢ (if a = b then ∫ (y : Space), φ p y * φ q y else 0) • u - … = (if a = b then ov (φ p) (φ q) else 0) • u - (create b (φ q)) ((destroy a (φ p)) u) -/ rfl
    rw [g2_comm, g1_comm Ψ (φ q), g1_comm Ψ (φ q), g1_comm Ψ (φ p), g1_comm Ψ (φ p)]
    --> ⊢ … = (((((x p q * x r s * g2 Ψ (φ r) (φ s) (φ p) (φ q) + …) - …) - if p = r then 2 * (x p q * x r s) * g1 Ψ (φ s) (φ q) else 0) - if q = s then 2 * (x p q * x r s) * g1 Ψ (φ r) (φ p) else 0) + if p = s then x p q * x r s * g1 Ψ (φ r) (φ q) else 0) + if q = r then x p q * x r s * g1 Ψ (φ s) (φ p) else 0
    simp only [real_inner_smul_left, real_inner_smul_right, v, inner_create]
    --> ⊢ ∑ x_1 ∈ range 2, ∑ x_2 ∈ range 2, x r s * (x p q * inner ℝ Ψ ((destroy x_2 (φ q)) ((destroy x_1 (φ p)) ((create x_1 (φ r)) ((create x_2 (φ s)) Ψ))))) = …
    simp only [ac hp hr, ac hp hs, ac hq hr, ac hq hs, map_sub, map_smul, inner_sub_right, real_inner_smul_right]
    simp only [← inner_dc, g1, g2, sum_range_succ _ 1, sum_range_one, if_true, one_ne_zero, zero_ne_one, if_false, real_inner_self_eq_norm_sq Ψ, hΨ]
    split_ifs <;> ring
  have s1 := sum_congr rfl fun p hp => sum_congr rfl fun q hq => sum_congr rfl fun r hr => sum_congr rfl (e p hp q hq r hr)
  have s0 (a b) := real_inner_self_nonneg (x := ∑ p ∈ range M, ∑ q ∈ range M, x p q • v a b p q)
  --> s0 : ∀ (a b : ℕ), 0 ≤ inner ℝ (∑ p ∈ range M, ∑ q ∈ range M, x p q • v a b p q) (∑ p ∈ range M, ∑ q ∈ range M, x p q • v a b p q)
  simp only [sum_inner] at s0; simp only [inner_sum] at s0
  --> s0 : ∀ (a b : ℕ), 0 ≤ ∑ x_1 ∈ range M, ∑ x_2 ∈ range M, ∑ x_3 ∈ range M, ∑ i ∈ range M, inner ℝ (x x_1 x_2 • v a b x_1 x_2) (x x_3 i • v a b x_3 i)
  simp +contextual only [sum_range_succ _ 1, sum_range_one, sum_add_distrib, sum_sub_distrib, sum_ite_irrel, sum_const_zero, sum_ite_eq, if_true] at s1
  simp only [Pos, v1, v2, sum_mul, add_mul, sub_mul, sum_add_distrib, sum_sub_distrib]
  linarith [s0 0 0, s0 0 1, s0 1 0, s0 1 1, sum_rot (a := M) (b := M) (c := M) fun j p q => x j p * x q j * g1 Ψ (φ p) (φ q),
    sum_rot (a := M) (b := M) (c := M) fun j p q => 2 * (x j p * x j q) * g1 Ψ (φ p) (φ q),
    sum_cg (n := M) fun p _ => sum_comm (s := range M) (t := range M) (f := fun j q => x p j * x j q * g1 Ψ (φ p) (φ q)),
    sum_cg (n := M) fun p _ => sum_comm (s := range M) (t := range M) (f := fun j q => 2 * (x p j * x q j) * g1 Ψ (φ p) (φ q))]

theorem pos_QG {M φ} {Ψ : Fock} (hφ : ON M φ) (hΨ : ‖Ψ‖ = 1) {G : T4} (n : ℕ) (x : ℕ → ℕ → ℕ → ℝ)
    (e : ∀ p q r s, G p q r s = ∑ k ∈ range n, x k p q * x k r s) :
    Pos M φ Ψ (∑ p ∈ range M, ∑ q ∈ range M, (4 * G p q p q - 2 * G p q q p))
      (fun p q => ∑ j ∈ range M, (G j p q j + G p j j q - 2 * G j p j q - 2 * G p j q j)) G := by
  convert Pos.sum n fun k => pos_Q hφ hΨ (x k) using 1
  --> ⊢ ∑ p ∈ range M, … = ∑ k ∈ range n, ∑ p ∈ range M, ∑ q ∈ range M, (4 * (x k p q * x k p q) - 2 * (x k p q * x k q p))
  · rw [sum_rot]; /-> ⊢ … = ∑ i ∈ range M, ∑ j ∈ range M, ∑ m ∈ range n, (4 * (x m i j * x m i j) - 2 * (x m i j * x m j i)) -/ simp only [e, sum_sub_distrib, ← mul_sum]
  --> ⊢ … = fun p q => ∑ k ∈ range n, ∑ j ∈ range M, (x k j p * x k q j + x k p j * x k j q - 2 * (x k j p * x k j q) - 2 * (x k p j * x k q j))
  · ext p q; rw [sum_comm]; /-> p q : ℕ  ⊢ … = ∑ y ∈ range M, ∑ x_1 ∈ range n, (x x_1 y p * x x_1 q y + x x_1 p y * x x_1 y q - 2 * (x x_1 y p * x x_1 y q) - 2 * (x x_1 p y * x x_1 q y)) -/ simp only [e, sum_sub_distrib, sum_add_distrib, ← mul_sum]
  --> ⊢ G = fun p q r s => ∑ k ∈ range n, x k p q * x k r s
  · ext p q r s; /-> p q r s : ℕ  ⊢ G p q r s = ∑ k ∈ range n, x k p q * x k r s -/ exact e ..

theorem onsager_K (x : Config 28) : ∑ i, Vhar (x i) - 14 * Kf 0 0 - Ehar / 2 ≤ ∑ i, ∑ j ∈ Iio i, Kf (‖x i - x j‖ ^ 2) 0 := by
  have pk : PosKernel fun a b : Space × ℝ => Kf (‖a.1 - b.1‖ ^ 2) (a.2 ^ 2 + b.2 ^ 2) := by
    refine PosKernel.sum fun j _ => PosKernel.const_mul ?_ (sq_nonneg _)
    --> j : ℕ;  x✝ : j ∈ range nK
    --> ⊢ PosKernel fun a b => rexp (-‖a.1 - b.1‖ ^ 2 / kwd j (a.2 ^ 2 + b.2 ^ 2)) / √(kwd j (a.2 ^ 2 + b.2 ^ 2)) ^ 3
    have := posKernel_cloud_overlap (X := Space × ℝ) Prod.fst (s := fun a => Real.exp (kkl j) + a.2 ^ 2) fun _ => by positivity
    --> this : PosKernel fun x y => rexp (-‖x.1 - y.1‖ ^ 2 / (rexp (kkl j) + x.2 ^ 2 + (rexp (kkl j) + y.2 ^ 2))) / √(rexp (kkl j) + x.2 ^ 2 + (rexp (kkl j) + y.2 ^ 2)) ^ 3
    simpa only [kwd, show ∀ e a b : ℝ, 2 * e + (a + b) = e + a + (e + b) from fun _ _ _ => by ring] using this
  have := pk.onsager (fun i => (x i, 0)) (range 5 ×ˢ range 3) (fun a => hq a.1 a.2) fun a => (pt (Xn a.1), hs a.1 a.2)
  simp only [sum_product, nd2_eq, sub_self, norm_zero, zero_pow two_ne_zero, zero_add, sum_sub_distrib, sum_const, card_univ,
    Fintype.card_fin, nsmul_eq_mul, Nat.cast_ofNat] at this
  --> this : ∑ x_1, ∑ x_2 ∈ range 5, ∑ x_3 ∈ range 3, hq x_2 x_3 * Kf (‖x x_1 - pt (Xn x_2)‖ ^ 2) (hs x_2 x_3 ^ 2) - 28 * (Kf 0 0 / 2) - (∑ x ∈ range 5, ∑ x_1 ∈ range 3, ∑ x_2 ∈ range 5, ∑ x_3 ∈ range 3, hq x x_1 * Kf (nd2 x x_2) (hs x x_1 ^ 2 + hs x_2 x_3 ^ 2) * hq x_2 x_3) / 2 ≤ ∑ x_1, ∑ x_2 < x_1, Kf (‖x x_1 - x x_2‖ ^ 2) 0
  unfold Vhar Ehar; /-> ⊢ ∑ i, ∑ A ∈ range 5, ∑ j ∈ range 3, hq A j * Kf (‖x i - pt (Xn A)‖ ^ 2) (hs A j ^ 2) - 14 * Kf 0 0 - (∑ A ∈ range 5, ∑ i ∈ range 3, ∑ B ∈ range 5, ∑ j ∈ range 3, hq A i * Kf (nd2 A B) (hs A i ^ 2 + hs B j ^ 2) * hq B j) / 2 ≤ … -/ linarith

theorem lower (hA : Act.Facts) (hR : Rad.Facts) (hO : Ob.Facts) (hT : Th.Facts) (h : Cert.Facts) : Elow ≤ quantity := by
  refine sys_regular.le_groundEnergy_iff_states.2 fun ψ ⟨s1, s2, hP, n1⟩ => ?_
  --> ψ : (Fin 28 → Space) → ℝ;  x✝ : sys.IsState ψ;  s1 : ContDiff ℝ (↑⊤) ψ;  s2 : HasCompactSupport ψ
  --> hP : sys.Allowed ψ;  n1 : ∫ (x : Fin 28 → Space), ψ x ^ 2 = 1  ⊢ Elow ≤ sys.energy ψ
  have hψ : Test ψ := ⟨s1, s2⟩
  replace hP : Pauli 14 ψ := hP
  have hΨ : ‖embed 14 ψ‖ = 1 := by
    rw [norm_eq_sqrt_real_inner, inner_embed hP hψ.rapid hψ.rapid]; /-> ⊢ √(∫ (x : Config 28), ψ x * ψ x) = 1 -/ simp only [← sq, n1, Real.sqrt_one]
  have ⟨oM, k0, _⟩ := hT.1
  --> oM : nO ≤ nM;  k0 : 0 < kap
  --> right✝ : 0 < TT ∧ TT + 8 * ∑ A ∈ range 5, eta A ≤ 1 ∧ 0 ≤ hsl ∧ kap ^ 2 + kk1 * hsl / 4 ≤ kap
  have on := phi_on hA
  --> on : ON nM phi
  have i1 := ext_main hA hR hO hT hψ hP hΨ
  have ww {N} (i j : Fin N) : Weight fun x : Config N => wshort ‖x i - x j‖ :=
    ((mild_vy (Energy.pair i j) (by fun_prop)).weight.add (.const _)).sub (slow_Kf (A := fun x : Config N => ‖x i - x j‖) (by fun_prop) le_rfl).weight
  have i2 := two_body (w := wshort) (nu := rn 0) (uc := rc 0) (ut := ra 0) (M := nM) (n := nZ) (O := Oxm) (σ := sig) (c := ccz) (Z := Zall)
    hψ hP ⟨ra0 0, ww 0 1, w_inv hR⟩ trial_phi trial_gz trial_gti trial_bfn
    (fun a => by ext x; simp only [gti]; ring) (fun a => by ext x; simp only [gti, bfn]; ring) hT.2.2.1
    (fun i j a ha => by
      --> i j a : ℕ;  ha : a < nZ  ⊢ ccz j i (sig a) = ccz i j a
      simp only [ccz, and_comm (a := j < nO)]; split_ifs with c; /-> c : i < nO ∧ j < nO  ⊢ ccd (sig a) j i = ccd a i j -/ exacts [hT.2.2.2.2.1 i c.1 j c.2 a ha, rfl])
    fun s hs => by
      --> s : ℝ;  hs : s = 1 ∨ s = -1
      --> ⊢ FinOK nM (fun p q r t => KK (rn 0) (rc 0) (ra 0) (phi p * phi r) (phi q * phi t)) (fun i j p q => ∑ a ∈ range nZ, ccz i j a * KK (rn 0) (rc 0) (ra 0) (gz a * phi p) (gz (sig a) * phi q)) (fun i j p q => 2 * ∑ a ∈ range nZ, ccz i j a * (Oxm a p * Oxm (sig a) q) - bil nZ (fun a a' => KK (rn 0) (rc 0) (ra 0) (gz a * gz a') (gz (sig a) * gz (sig a'))) (ccz i j) (ccz p q) - 2 * Zall i j p q) s
      have f : FinOK nM U4f Uef X4f s := by
        rcases hs with rfl | rfl; /-> ⊢ FinOK nM U4f Uef X4f 1 -/ exacts [fin_ok hA h (s := 0) (by simp), fin_ok hA h (s := 1) (by simp)]
      refine f.cg fun p hp q hq r hr t ht => ⟨(AEU_ok hA).get hA.2.2.2.1 hp hr hq ht, ?_, ?_⟩
      --> p : ℕ;  hp : p < nM;  q : ℕ;  hq : q < nM;  r : ℕ;  hr : r < nM;  t : ℕ;  ht : t < nM
      --> ⊢ ∑ a ∈ range nZ, ccz p q a * KK (rn 0) (rc 0) (ra 0) (gz a * phi r) (gz (sig a) * phi t) = Uef p q r t
      · unfold Uef; split_ifs with c
        --> c : p < nO ∧ q < nO
        --> ⊢ ∑ a ∈ range nZ, ccz p q a * KK (rn 0) (rc 0) (ra 0) (gz a * phi r) (gz (sig a) * phi t) = Ue2 p q r t
        · exact Ue2_eq hT c.1 c.2 r t
        --> c : ¬(p < nO ∧ q < nO)
        --> ⊢ ∑ a ∈ range nZ, ccz p q a * KK (rn 0) (rc 0) (ra 0) (gz a * phi r) (gz (sig a) * phi t) = 0
        · simp only [ccz, c, if_false, zero_mul, sum_const_zero]
      --> p : ℕ;  hp : p < nM;  q : ℕ;  hq : q < nM;  r : ℕ;  hr : r < nM;  t : ℕ;  ht : t < nM
      --> ⊢ 2 * ∑ a ∈ range nZ, ccz p q a * (Oxm a r * Oxm (sig a) t) - bil nZ … (ccz p q) (ccz r t) - 2 * Zall p q r t = X4f p q r t
      · unfold X4f; congr 1
        --> ⊢ … = if p < nO ∧ q < nO then 2 * Gac p q r t - if r < nO ∧ t < nO then Uee p q r t else 0 else 0
        by_cases c : p < nO ∧ q < nO
        --> c : p < nO ∧ q < nO
        · rw [if_pos c, sparse hT c.1 c.2]; congr 1
          --> ⊢ bil nZ (fun a a' => KK (rn 0) (rc 0) (ra 0) (gz a * gz a') (gz (sig a) * gz (sig a'))) (ccz p q) (ccz r t) = if r < nO ∧ t < nO then Uee p q r t else 0
          split_ifs with d
          --> d : r < nO ∧ t < nO  ⊢ … = Uee p q r t
          · rw [← KR.eq_1]; simp only [Uzz_eq]; /-> ⊢ bil nZ (fun a a' => Uzz a a') (ccz p q) (ccz r t) = Uee p q r t -/ exact sparse2 hT c.1 c.2 d.1 d.2 Uzz
          --> d : ¬(r < nO ∧ t < nO)
          --> ⊢ bil nZ (fun a a' => KK (rn 0) (rc 0) (ra 0) (gz a * gz a') (gz (sig a) * gz (sig a'))) (ccz p q) (ccz r t) = 0
          · simp only [bil, ccz, d, if_false, zero_mul, mul_zero, sum_const_zero]
        --> c : ¬(p < nO ∧ q < nO)
        · simp only [bil, ccz, c, if_false, zero_mul, mul_zero, sum_const_zero, sub_zero]
  --> i2 : v2 nM phi (embed 14 ψ) Zall + 2 * ∑ i ∈ range nM, ∑ j ∈ range nM, ∑ a ∈ range nZ, ccz i j a * g2 (embed 14 ψ) (gti a) (bfn (sig a)) (phi i) (phi j) ≤ ∑ i, ∑ j < i, ∫ (x : Config 28), wshort ‖x i - x j‖ * ψ x ^ 2
  generalize embed 14 ψ = Ψ at *
  --> Ψ : Fock;  hΨ : ‖Ψ‖ = 1
  --> i1 : 0 ≤ kap * (((1 / 2 * ∑ i, ∫ (x : Config 28), gradSqOf i ψ x) + ∑ i, ∫ (x : Config 28), (Vhar (x i) - Vnuc (x i) + (TT * Alam + 5 * cz0)) * ψ x ^ 2) + TT * v1 nM phi Ψ Bdat - v1 nM phi Ψ FAF + 2 * ∑ i ∈ range nM, ∑ j ∈ range nM, ∑ a ∈ range nZ, ccz i j a * g2 Ψ (gti a) (bfn (sig a)) (phi i) (phi j)) + v2 nO phi Ψ Cee + kk2 * v1 nM phi Ψ MVV + (exC + v1 nL phi Ψ exHt + kk3 * v2 nL phi Ψ fun p q r s => exZt q r s p)
  --> i2 : v2 nM phi Ψ Zall + 2 * ∑ i ∈ range nM, ∑ j ∈ range nM, ∑ a ∈ range nZ, ccz i j a * g2 Ψ (gti a) (bfn (sig a)) (phi i) (phi j) ≤ …
  have eA : ∃ F : ℕ → ℕ → ℝ, ∀ i j, GAm i j = ∑ k ∈ range GAr, F i k * F j k := ⟨_, gram_nat GAr GAd GAn⟩
  have eB : ∃ F : ℕ → ℕ → ℝ, ∀ i j, GBm i j = ∑ k ∈ range GBr, F i k * F j k := ⟨_, gram_nat GBr GBd GBn⟩
  obtain ⟨FA, eA⟩ := eA; obtain ⟨FB, eB⟩ := eB
  --> FA : ℕ → ℕ → ℝ;  eA : ∀ (i j : ℕ), GAm i j = ∑ k ∈ range GAr, FA i k * FA j k;  FB : ℕ → ℕ → ℝ
  --> eB : ∀ (i j : ℕ), GBm i j = ∑ k ∈ range GBr, FB i k * FB j k
  have i3 : Pos nM phi Ψ csq hsq Zsq := by
    have := ((Pos.sum GAr fun k => pos_G0 on hΨ (fun j p => FA (j * nM + p) k) (FA (nM * nM) k)).add
      (.sum GBr fun k => pos_G1 on fun j p => FB (j * nM + p) k)).add (.sum nT fun m => pos_T on h.2.2.2.2.2.2.1.1 (Txd m) (Ttd m))
    have dg : Pos nM phi Ψ 0 (fun p q => if p = q then ∑ j ∈ range nM, 2 * Ddg p j ^ 2 else 0)
        fun p q r s => if p = r then if q = s then -Ddg p q ^ 2 else 0 else 0 := by
      simp +contextual only [Pos, v1, v2, ite_mul, zero_mul, sum_ite_irrel, sum_const_zero, sum_ite_eq, if_true, zero_add, sum_mul, ← sum_add_distrib]
      --> ⊢ 0 ≤ ∑ x ∈ range nM, ∑ x_1 ∈ range nM, (2 * Ddg x x_1 ^ 2 * g1 Ψ (phi x) (phi x) + -Ddg x x_1 ^ 2 * g2 Ψ (phi x) (phi x_1) (phi x) (phi x_1))
      refine sum_nonneg fun p _ => sum_nonneg fun q hq => ?_
      --> p : ℕ;  x✝ : p ∈ range nM;  q : ℕ;  hq : q ∈ range nM
      --> ⊢ 0 ≤ 2 * Ddg p q ^ 2 * g1 Ψ (phi p) (phi p) + -Ddg p q ^ 2 * g2 Ψ (phi p) (phi q) (phi p) (phi q)
      have := (sum_nonneg fun _ _ => sum_nonneg fun _ _ => real_inner_self_nonneg).trans_eq (gramF on (mem_range.1 hq) (mem_range.1 hq) (phi p) (phi p) Ψ)
      --> this : 0 ≤ (if q = q then 2 * g1 Ψ (phi p) (phi p) else 0) - g2 Ψ (phi p) (phi q) (phi p) (phi q)
      rw [if_pos rfl] at this; /-> this : 0 ≤ 2 * g1 Ψ (phi p) (phi p) - g2 Ψ (phi p) (phi q) (phi p) (phi q) -/ linarith [mul_nonneg (sq_nonneg (Ddg p q)) this]
    obtain ⟨FC, eC⟩ : ∃ F : ℕ → ℕ → ℝ, ∀ i j, GCm i j = ∑ k ∈ range GCr, F i k * F j k := ⟨_, gram_nat GCr GCd GCn⟩
    obtain ⟨FD, eD⟩ : ∃ F : ℕ → ℕ → ℝ, ∀ i j, GDm i j = ∑ k ∈ range GDr, F i k * F j k := ⟨_, gram_nat GDr GDd GDn⟩
    refine (Pos.add ?_ (pos_QG (G := QCf) on hΨ GCr (fun k p q => FC (tt p q) k) fun _ _ _ _ => eC _ _)).add
      (pos_QG (G := QDf) on hΨ GDr (fun k p q => qsg p q * FD (tt p q) k) fun _ _ _ _ => by simp only [QDf, eD, mul_sum]; /-> x✝³ x✝² x✝¹ x✝ : ℕ  ⊢ ∑ i ∈ range GDr, qsg x✝³ x✝² * qsg x✝¹ x✝ * (FD (tt x✝³ x✝²) i * FD (tt x✝¹ x✝) i) = ∑ k ∈ range GDr, qsg x✝³ x✝² * FD (tt x✝³ x✝²) k * (qsg x✝¹ x✝ * FD (tt x✝¹ x✝) k) -/ sums)
    --> ⊢ Pos nM phi Ψ (GAm (nM * nM) (nM * nM)) hso Zso
    convert this.add dg using 1
    --> ⊢ GAm (nM * nM) (nM * nM) = ∑ k ∈ range GAr, FA (nM * nM) k * FA (nM * nM) k + ∑ k ∈ range GBr, 0 + ∑ k ∈ range nT, 0 + 0
    · simp [eA]
    --> ⊢ hso = fun p q => ∑ k ∈ range GAr, (∑ j ∈ range nM, FA (j * nM + p) k * FA (j * nM + q) k + 2 * (FA (p * nM + q) k * FA (nM * nM) k)) + ∑ k ∈ range GBr, 3 * ∑ j ∈ range nM, FB (j * nM + p) k * FB (j * nM + q) k + ∑ k ∈ range nT, (Txd k p * Txd k q + ∑ i ∈ range nQ, ∑ j ∈ range nQ, (2 * (Ttd k j i p * Ttd k j i q) - Ttd k i j p * Ttd k j i q)) + if p = q then ∑ j ∈ range nM, 2 * Ddg p j ^ 2 else 0
    · ext p q; simp only [hso, eA, eB, sum_add_distrib (s := range GAr), ← mul_sum]
      --> p q : ℕ  ⊢ (long)
      rw [sum_comm (t := range GAr), sum_comm (t := range GBr)]
    · ext p q r s
      --> p q r s : ℕ  ⊢ (long)
      simp only [Zso, ZT2, Tza, Tzb, Tzc, Tzd, eA, eB, sum_add_distrib, sum_sub_distrib, ← mul_sum, sum_ite_irrel, sum_const_zero]
  have i4 := pos_psd (φ := phi) (Ψ := Ψ) h.1
  --> i4 : 0 ≤ v1 nM phi Ψ fun p q => (FAF p q - TT * Bdat p q - kk2 / kap * MVV p q - 1 / kap * if p < nL ∧ q < nL then exHt p q else 0) - hsq p q + ∑ k ∈ range nM, Nfd k p * Nfd k q
  have i5 := sum_le_sum (s := range nM) fun k _ => pos_N on hΨ (Nfd k)
  --> i5 : (∑ i ∈ range nM, v1 nM phi Ψ fun p q => Nfd i p * Nfd i q) ≤ ∑ i ∈ range nM, 2 * ∑ p ∈ range nM, Nfd i p * Nfd i p
  rw [v1_add, v1_sub, v1_sub, v1_sub, v1_sub, v1_mul, v1_mul, v1_mul, v1_sum, v1_o hT.2.1.2.2.2.2] at i4
  --> i4 : 0 ≤ v1 nM phi Ψ FAF - TT * v1 nM phi Ψ Bdat - kk2 / kap * v1 nM phi Ψ MVV - 1 / kap * v1 nL phi Ψ exHt - v1 nM phi Ψ hsq + ∑ k ∈ range nM, v1 nM phi Ψ fun p q => Nfd k p * Nfd k q
  unfold Zall at i2
  --> i2 : (v2 nM phi Ψ fun p q r s => (Zsq p q r s + if p < nO ∧ q < nO ∧ r < nO ∧ s < nO then 1 / kap * Cee p q r s else 0) + if p < nL ∧ q < nL ∧ r < nL ∧ s < nL then kk3 / kap * exZt q r s p else 0) + … ≤ …
  rw [v2_add, v2_add, v2_o oM, v2_o hT.2.1.2.2.2.2, v2_mul, v2_mul] at i2
  --> i2 : (v2 nM phi Ψ Zsq + 1 / kap * v2 nO phi Ψ Cee + kk3 / kap * v2 nL phi Ψ fun p q r s => exZt q r s p) + … ≤ …
  rw [← mul_sum] at i5
  --> i5 : … ≤ 2 * ∑ i ∈ range nM, ∑ p ∈ range nM, Nfd i p * Nfd i p
  replace i1 := mul_nonneg (one_div_pos.2 k0).le i1
  --> i1 : 0 ≤ 1 / kap * (… + …)
  rw [mul_add, mul_add, mul_add, ← mul_assoc, one_div_mul_cancel k0.ne'] at i1
  --> i1 : 0 ≤ 1 * … + 1 / kap * v2 nO phi Ψ Cee + 1 / kap * (kk2 * v1 nM phi Ψ MVV) + 1 / kap * …
  have i6 : (∑ i, ∫ x, (Vhar (x i) - Vnuc (x i) + (TT * Alam + 5 * cz0)) * ψ x ^ 2) + (∑ i, ∑ j ∈ Iio i, ∫ x, wshort ‖x i - x j‖ * ψ x ^ 2) +
      (Enuc - 14 * Kf 0 0 - Ehar / 2 - 378 * delta - 28 * (TT * Alam + 5 * cz0)) * ∫ x, ψ x ^ 2 ≤ ∫ x, sys.potential x * ψ x ^ 2 := by
    have J := ((Mean.sum univ fun i _ => Mean.of hψ (Weight.comp (A := fun x : Config 28 => x i) ((weight_Vhar.sub weight_Vnuc).add
      (.const (TT * Alam + 5 * cz0))) (by fun_prop))).add (.sum univ fun i _ => .sum (Iio i) fun j _ => .of hψ (ww i j))).add
      (.const hψ (Enuc - 14 * Kf 0 0 - Ehar / 2 - 378 * delta - 28 * (TT * Alam + 5 * cz0)))
    refine J.le (.of hψ sys_regular.weight) (.of_forall fun x => ?_)
    --> x : Config 28  ⊢ ∑ i, … + ∑ i, ∑ i_1 < i, wshort ‖x i - x i_1‖ + … ≤ sys.potential x
    have := onsager_K x
    --> this : ∑ i, Vhar (x i) - 14 * Kf 0 0 - Ehar / 2 ≤ ∑ i, ∑ j < i, Kf (‖x i - x j‖ ^ 2) 0
    have c : ∑ i : Fin 28, ∑ j ∈ Iio i, delta = 378 * delta := by
      simp only [sum_const, Fin.card_Iio, ← sum_smul]
      --> ⊢ (∑ i, ↑i) • delta = 378 * delta
      rw [show ∑ i : Fin 28, i.val = 378 by decide]; /-> ⊢ 378 • delta = 378 * delta -/ simp
    simp only [sys_pot, wshort, sum_sub_distrib, sum_add_distrib, c]
    --> ⊢ ∑ x_1, Vhar (x x_1) - ∑ x_1, Vnuc (x x_1) + (∑ x, TT * Alam + ∑ x, 5 * cz0) + (∑ x_1, ∑ x_2 < x_1, vy ‖x x_1 - x x_2‖ + 378 * delta - ∑ x_1, ∑ x_2 < x_1, Kf (‖x x_1 - x x_2‖ ^ 2) 0) + … ≤ Enuc + (∑ x_1, ∑ j < x_1, vy ‖x x_1 - x j‖ - ∑ x_1, Vnuc (x x_1))
    simp only [sum_const, card_univ, Fintype.card_fin, nsmul_eq_mul, Nat.cast_ofNat]; /-> ⊢ … + (28 * (TT * Alam) + 28 * (5 * cz0)) + … + … ≤ … -/ linarith
  rw [n1] at i6
  --> i6 : ((∑ i, ∫ (x : Fin 28 → Space), (Vhar (x i) - Vnuc (x i) + (TT * Alam + 5 * cz0)) * ψ x ^ 2) + ∑ i, ∑ j < i, ∫ (x : Fin 28 → Space), wshort ‖x i - x j‖ * ψ x ^ 2) + (Enuc - 14 * Kf 0 0 - Ehar / 2 - 378 * delta - 28 * (TT * Alam + 5 * cz0)) * 1 ≤ ∫ (x : Fin 28 → Space), sys.potential x * ψ x ^ 2
  rw [energy_eq sys_regular.weight hψ.trial]
  --> ⊢ Elow ≤ ∑ i, (∫ (x : Config 28), gradSqOf i ψ x) / (2 * sys.mass i) + ∫ (x : Fin 28 → Space), sys.potential x * ψ x ^ 2
  simp only [show ∀ i, sys.mass i = 1 from fun _ => rfl, ← sum_div]
  --> ⊢ Elow ≤ (∑ i, ∫ (x : Config 28), gradSqOf i ψ x) / (2 * 1) + ∫ (x : Fin 28 → Space), sys.potential x * ψ x ^ 2
  unfold Pos at i3; unfold Elow Eone
  --> i3 : 0 ≤ csq + v1 nM phi Ψ hsq + v2 nM phi Ψ Zsq
  --> ⊢ Enuc - 14 * Kf 0 0 - Ehar / 2 - 378 * delta - (28 * (TT * Alam + 5 * cz0) + csq + exC / kap + 2 * ∑ k ∈ range nM, ∑ p ∈ range nM, Nfd k p * Nfd k p) ≤ …
  simp only [div_eq_mul_inv _ kap] at i1 i2 i4 ⊢
  --> i1 : 0 ≤ … + 1 * kap⁻¹ * v2 nO phi Ψ Cee + 1 * kap⁻¹ * (kk2 * v1 nM phi Ψ MVV) + 1 * kap⁻¹ * …
  --> i2 : (v2 nM phi Ψ Zsq + 1 * kap⁻¹ * v2 nO phi Ψ Cee + kk3 * kap⁻¹ * …) + … ≤ …
  --> i4 : 0 ≤ … - kk2 * kap⁻¹ * v1 nM phi Ψ MVV - 1 * kap⁻¹ * v1 nL phi Ψ exHt - v1 nM phi Ψ hsq + …
  --> ⊢ … - (28 * (TT * Alam + 5 * cz0) + csq + exC * kap⁻¹ + …) ≤ …
  linarith

end W
end
end

-- Module Main
def Main.Facts : Prop :=
  ((-(325.603 : ℝ)) ≤ (Numerics.«Elow»)) ∧
  ((Numerics.«Eup») < (-(320.953 : ℝ))) ∧
  True
theorem Facts.Act (h : _root_.Facts) : Act.Facts :=
  ⟨h.1, h.2.1, h.2.2.1, h.2.2.2.1, h.2.2.2.2.1, h.2.2.2.2.2.1, trivial⟩
theorem Facts.Rad (h : _root_.Facts) : Rad.Facts := …  -- left out, as it's much like another proof
theorem Facts.Up (h : _root_.Facts) : Up.Facts := …  -- left out, as it's much like another proof
theorem Facts.Ob (h : _root_.Facts) : Ob.Facts :=
  ⟨h.2.2.2.2.2.2.2.2.2.2.2.2.2.2.2.2.2.2.2.2.2.2.2.2.1, h.2.2.2.2.2.2.2.2.2.2.2.2.2.2.2.2.2.2.2.2.2.2.2.2.2.1, h.2.2.2.2.2.2.2.2.2.2.2.2.2.2.2.2.2.2.2.2.2.2.2.2.2.2.1, h.2.2.2.2.2.2.2.2.2.2.2.2.2.2.2.2.2.2.2.2.2.2.2.2.2.2.2.1, h.2.2.2.2.2.2.2.2.2.2.2.2.2.2.2.2.2.2.2.2.2.2.2.2.2.2.2.2.1, h.2.2.2.2.2.2.2.2.2.2.2.2.2.2.2.2.2.2.2.2.2.2.2.2.2.2.2.2.2.1, h.2.2.2.2.2.2.2.2.2.2.2.2.2.2.2.2.2.2.2.2.2.2.2.2.2.2.2.2.2.2.1, h.2.2.2.2.2.2.2.2.2.2.2.2.2.2.2.2.2.2.2.2.2.2.2.2.2.2.2.2.2.2.2.1, h.2.2.2.2.2.2.2.2.2.2.2.2.2.2.2.2.2.2.2.2.2.2.2.2.2.2.2.2.2.2.2.2.1, h.2.2.2.2.2.2.2.2.2.2.2.2.2.2.2.2.2.2.2.2.2.2.2.2.2.2.2.2.2.2.2.2.2.1, h.2.2.2.2.2.2.2.2.2.2.2.2.2.2.2.2.2.2.2.2.2.2.2.2.2.2.2.2.2.2.2.2.2.2.1, h.2.2.2.2.2.2.2.2.2.2.2.2.2.2.2.2.2.2.2.2.2.2.2.2.2.2.2.2.2.2.2.2.2.2.2.1, h.2.2.2.2.2.2.2.2.2.2.2.2.2.2.2.2.2.2.2.2.2.2.2.2.2.2.2.2.2.2.2.2.2.2.2.2.1, trivial⟩
theorem Facts.Th (h : _root_.Facts) : Th.Facts :=
  ⟨h.2.2.2.2.2.2.2.2.2.2.2.2.2.2.2.2.2.2.2.2.2.2.2.2.2.2.2.2.2.2.2.2.2.2.2.2.2.1, h.2.2.2.2.2.2.2.2.2.2.2.2.2.2.2.2.2.2.2.2.2.2.2.2.2.2.2.2.2.2.2.2.2.2.2.2.2.2.1, h.2.2.2.2.2.2.2.2.2.2.2.2.2.2.2.2.2.2.2.2.2.2.2.2.2.2.2.2.2.2.2.2.2.2.2.2.2.2.2.1, h.2.2.2.2.2.2.2.2.2.2.2.2.2.2.2.2.2.2.2.2.2.2.2.2.2.2.2.2.2.2.2.2.2.2.2.2.2.2.2.2.1, h.2.2.2.2.2.2.2.2.2.2.2.2.2.2.2.2.2.2.2.2.2.2.2.2.2.2.2.2.2.2.2.2.2.2.2.2.2.2.2.2.2.1, h.2.2.2.2.2.2.2.2.2.2.2.2.2.2.2.2.2.2.2.2.2.2.2.2.2.2.2.2.2.2.2.2.2.2.2.2.2.2.2.2.2.2.1, h.2.2.2.2.2.2.2.2.2.2.2.2.2.2.2.2.2.2.2.2.2.2.2.2.2.2.2.2.2.2.2.2.2.2.2.2.2.2.2.2.2.2.2.1, h.2.2.2.2.2.2.2.2.2.2.2.2.2.2.2.2.2.2.2.2.2.2.2.2.2.2.2.2.2.2.2.2.2.2.2.2.2.2.2.2.2.2.2.2.1, h.2.2.2.2.2.2.2.2.2.2.2.2.2.2.2.2.2.2.2.2.2.2.2.2.2.2.2.2.2.2.2.2.2.2.2.2.2.2.2.2.2.2.2.2.2.1, trivial⟩
theorem Facts.Cert (h : _root_.Facts) : Cert.Facts := …  -- left out, as it's much like another proof
theorem Facts.Main (h : _root_.Facts) : Main.Facts := …  -- left out, as it's much like another proof
section
theorem main : Facts → Claim (-325.603) ∧ ¬Claim (-320.953) := fun h =>
  ⟨le_trans h.Main.1 (W.lower h.Act h.Rad h.Ob h.Th h.Cert), not_le.2 (lt_of_le_of_lt (W.upper h.Rad h.Up) h.Main.2.1)⟩
end
```
